# Speed of a random walk in a random environment: bounds proved in Lean

## Problem

Each site of the square lattice is independently of one of two kinds, with equal probability, and keeps its kind for ever. From a site of the first kind, a walker steps east, west, north or south with probabilities 0.7, 0.1, 0.1 and 0.1. From a site of the second kind, the probabilities are 0.1, 0.3, 0.5 and 0.1. Let X(n) be how far east of its start the walker is after n steps. The number is the eastward speed: the limit of E[X(n)]/n, where the mean is over both the sites and the walk.

## Result

The exact value is between 0.1918609578345 and 0.1918609603255. The gap is 1.3e-8 of its size. This result is probabilistic: some of the numerical facts use random numbers, and the proof shows that the chance of a false bound passing is at most 10⁻⁹.

## The claim in Lean 4

```lean
import Mathlib

namespace Problem

noncomputable section

abbrev Site := ℤ × ℤ

def box (n : ℕ) : Finset Site := Finset.Icc (-(n : ℤ)) n ×ˢ Finset.Icc (-(n : ℤ)) n

def step : Fin 4 → Site := ![(1, 0), (-1, 0), (0, 1), (0, -1)]

/-- The probabilities of the steps from `x`, where `A` is the set of sites of the first kind. -/
def chance (A : Finset Site) (x : Site) : Fin 4 → ℝ :=
  if x ∈ A then ![7 / 10, 1 / 10, 1 / 10, 1 / 10] else ![1 / 10, 3 / 10, 5 / 10, 1 / 10]

/-- `east A n x` is the expected first coordinate after `n` steps from `x`. -/
def east (A : Finset Site) : ℕ → Site → ℝ
  | 0, x => x.1
  | n + 1, x => ∑ d, chance A x d * east A n (x + step d)

/-- A walk of `n` steps from the origin stays in `box n`. -/
def meanEast (n : ℕ) : ℝ := (∑ A ∈ (box n).powerset, east A n 0) / 2 ^ (box n).card

end

end Problem

noncomputable def value : ℝ :=
  Filter.limsup (fun n : ℕ => Problem.meanEast n / (n : ℝ)) Filter.atTop

def Lower (b : ℝ) : Prop := b ≤ value

def Upper (b : ℝ) : Prop := value ≤ b
```

## Numerical facts for the lower bound

The proof assumes some finite numerical facts, as the proposition `Facts`, with their definitions in the namespace `Numerics`. They were checked in ball arithmetic by a generated program, which isn't shown.

Some assertions are random. `Passes d` says that those hold for a draw `d` of independent uniform numbers, whose law is `Chance.law`. Of them, `Facts` says only that they hold with probability above 10⁻⁹.

## Proof for the lower bound

Comments that start with `-->` or `/->` are Lean's own output: what is new in the first goal and its hypotheses before the next tactic, apart from very long entries. In them, … is a subterm that hasn't changed since that goal or hypothesis was last shown.

```lean
section -- Lift

/-! A command that turns the inner functions of the translated program into definitions of their own,
and removes the wrappers around table reads. Each step comes with a proof. -/
namespace RW

def wr (T : ℕ → ℕ) (i x : ℕ) : ℕ := if x < i then T x else 0
theorem wr_lt {T : ℕ → ℕ} {i x : ℕ} (h : x < i) : wr T i x = T x := if_pos h

theorem ww_eq (T : ℕ → ℕ) (c : ℕ → ℕ → ℕ → Prop) (_ : ∀ x a b, Decidable (c x a b)) :
    (fun x a b => T (if c x a b then max x (x / 3) else x)) = fun x _ _ => T x := by
  funext x a b; /-> x a b : ℕ  ⊢ T (if c x a b then max x (x / 3) else x) = T x -/ rw [max_eq_left (Nat.div_le_self ..), ite_self]

theorem wr_eq (T : ℕ → ℕ) (i o0 o1 o2 j : ℕ) (p q r : Prop)
    (d : ∀ x a b : ℕ, Decidable (x < i ∨ max x o0 < i ∨ max x o1 < i ∨ max x o2 < i ∨ a = b ∧ p ∧ q ∧ r ∧ max x j < i)) :
    (fun x a b => @ite _ _ (d x a b) (T x) 0) = fun x _ _ => wr T i x := by
  funext x a b
  --> x a b : ℕ  ⊢ (if … then T x else 0) = wr T i x
  refine @if_congr _ _ _ (d x a b) _ _ _ _ _ ?_ rfl rfl
  --> ⊢ x < i ∨ max x o0 < i ∨ max x o1 < i ∨ max x o2 < i ∨ a = b ∧ p ∧ q ∧ r ∧ max x j < i ↔ x < i
  simp only [max_lt_iff]; /-> ⊢ x < i ∨ x < i ∧ o0 < i ∨ x < i ∧ o1 < i ∨ x < i ∧ o2 < i ∨ a = b ∧ p ∧ q ∧ r ∧ x < i ∧ j < i ↔ x < i -/ tauto

open Lean Meta Elab

structure Lifted where
  seen : Std.HashMap Expr Name := {}
  recs : NameSet := {}
  clean := false

def baseName (n : Name) : String := (n.getString!.splitOn "_").head!

/-- A proof that terms which differ by beta reductions are equal. The kernels may not find it unaided. -/
partial def diff (a b : Expr) : MetaM Expr := do
  if a.headBeta == b then return ← mkEqRefl b
  let app (f g x y) : MetaM Expr := return mkApp8 (.const ``congr [1, 1]) (← inferType x) (← inferType a) f g x y (← diff f g) (← diff x y)
  if a.isAppOfArity ``ite 5 then
    let f (k) := #[a.getArg! k, b.getArg! k]
    let d (k) := diff (a.getArg! k) (b.getArg! k)
    return mkAppN (.const ``if_congr [1]) (#[a.getArg! 0] ++ f 1 ++ f 2 ++ #[a.getArg! 3, a.getArg! 4, b.getArg! 3, b.getArg! 4,
      mkAppN (mkConst ``Iff.of_eq) ((f 1).push (← d 1)), ← d 3, ← d 4])
  match a, b with
  | .app f x, .app g y => app f g x y
  | .letE n t x f _, .letE _ _ y g _ => app (.lam n t f .default) (.lam n t g .default) x y
  | .lam n t f _, .lam _ _ g _ => withLocalDeclD n t fun x => do
    let p ← diff (f.instantiate1 x) (g.instantiate1 x)
    return mkApp5 (.const ``funext [1, 1]) t (.lam n t (← inferType (f.instantiate1 x)) .default) a b (.lam n t (p.abstract #[x]) .default)
  | _, _ => mkEqRefl b

def plug (b v : Expr) : Expr := let x := mkFVar ⟨`hole⟩; (b.instantiate1 x).replace fun e => if e == x then v else none

def close (a b p : Expr) : MetaM Expr := do
  let t ← mkEq a b
  let xs := (← sortFVarIds (collectFVars (collectFVars {} t) p).fvarIds).map Expr.fvar
  let name := `N ++ a.letName!.eraseMacroScopes ++ .mkSimple s!"p{p.hash}"
  unless (← getEnv).contains name do
    addDecl (.thmDecl { name, levelParams := [], type := ← mkForallFVars xs t, value := ← mkLambdaFVars xs p })
  return mkAppN (mkConst name) xs

partial def liftBody (all : Bool) (e : Expr) : StateRefT Lifted MetaM (Expr × Expr) := do
  let one := Level.succ .zero
  let trans (α a b c p q) := mkApp6 (.const ``Eq.trans [one]) α a b c p q
  let refl (α a) := mkApp2 (.const ``Eq.refl [one]) α a
  let under (n t b) := withLocalDeclD n t fun x => do
    let (b', p) ← liftBody all (Expr.instantiate1 b x)
    let β ← inferType b'
    let f := Expr.lam n t (b'.abstract #[x]) .default
    return (f, mkApp5 (.const ``funext [one, one]) t (.lam n t β .default) (.lam n t b .default) f (.lam n t (p.abstract #[x]) .default), β)
  match e with
  | .lam n t b _ => let (f, p, _) ← under n t b; return (f, p)
  | .letE n t v b _ =>
    let s := baseName n
    let subst (v' h) := do
      let b1 := b.instantiateBetaRevRange 0 1 #[v']
      let (e', p) ← liftBody all b1
      let β ← inferType e'
      let b0 := plug b v'
      let p := trans β b0 b1 e' (← diff b0 b1) p
      return (e', ← close e e' <| trans β e b0 e' (mkApp6 (.const ``congrArg [one, one]) t β v v' (.lam n t b .default) h) p)
    if s.startsWith "ww" || s.startsWith "wr" then
      let h ← lambdaTelescope v fun xs w => do
        if s.startsWith "ww" then
          return mkApp3 (mkConst ``ww_eq) w.appFn! (← mkLambdaFVars xs (w.appArg!.getArg! 1)) (← mkLambdaFVars xs (w.appArg!.getArg! 2))
        let c (k) := Nat.repeat Expr.appArg! k (w.getArg! 1)
        let l (e : Expr) := e.appFn!.appArg!
        let o (k) := (l (l (c k))).appArg!
        return mkAppN (mkConst ``wr_eq) #[(l w).appFn!, (l (c 0)).appArg!, o 1, o 2, o 3, (l (c 8)).appArg!, l (c 5), l (c 6), l (c 7), ← mkLambdaFVars xs (w.getArg! 2)]
      return ← subst (← inferType h).appArg! h
    let mut (v', h) ← liftBody (["team", "job", "block", "slow", "readout"].contains s) v
    let lift := (t.isForall || all) && !(← get).clean
    if lift then
      let xs := (← sortFVarIds (collectFVars {} v').fvarIds).map Expr.fvar
      let value ← mkLambdaFVars xs v'
      let type ← mkForallFVars xs t
      let name := Name.str `N (if n == `node_9 then "leaf" else if s == "try" then "attempt" else s)
      let name := if (← getEnv).contains name then name.appendAfter "'" else name
      let name := (← get).seen.getD value name
      unless (← get).seen.contains value do
        addDecl (.defnDecl { name, levelParams := [], type, value, hints := .regular (getMaxHeight (← getEnv) value + 1), safety := .safe })
        modifyEnv (addNoncomputable · name)
        addDecl (.thmDecl { name := name ++ `eq, levelParams := [], type := ← mkEq (mkConst name) value, value := refl type value })
        enableRealizationsForConst name
        modify fun st => { st with seen := st.seen.insert value name }
      let p ← xs.foldlM (mkCongrFun · ·) (mkConst (.str `N name.getString! ++ `eq))
      let c := mkAppN (mkConst name) xs
      h := trans t v v' c h (mkApp4 (.const ``Eq.symm [one]) t c v' p)
      v' := c
    if lift && !(["node", "four", "try", "none", "look", "miss", "sweep", "sieve"].contains s) then
      return ← subst v' h
    let (f, p, β) ← under n t b
    return (.letE n t v' f.bindingBody! true, mkApp8 (.const ``congr [one, one]) t β (.lam n t b .default) f v v' p h)
  | _ => return (e, refl (← inferType e) e)

partial def liftDef (c : Name) : StateRefT Lifted MetaM Unit := do
  if (← get).recs.contains c then return
  modify fun st => { st with recs := st.recs.insert c }
  let d ← getConstInfo c
  let (v, p) ← if ← isRecursiveDefinition c then do
      let some q ← getUnfoldEqnFor? c | failure
      forallTelescope (← getConstInfo q).type fun xs t => do
        let p ← xs.foldrM (fun x p => do
          let some (β, l, r) := (← inferType p).eq? | failure
          return mkAppN (.const ``funext [1, 1]) (#[← inferType x] ++ (← #[β, l, r, p].mapM (mkLambdaFVars #[x] ·)))) (mkAppN (mkConst q) xs)
        return (← mkLambdaFVars xs t.appArg!, p)
    else pure (d.value!, ← mkEqRefl (mkConst c))
  let v ← Core.transform v (post := fun e => pure (.done e.consumeMData))
  let mut (v, p) := (v, p)
  for k in v.getUsedConstants do  -- a table that occurs twice in the program
    let j := k.replacePrefix `Numerics.group `Numerics.sift
    if j != k && (← getEnv).contains (k ++ `same) then
      let t := (← getConstInfo k).type
      let f ← withLocalDeclD `x t fun x => mkLambdaFVars #[x] (v.replace fun e => if e.isConstOf k then x else none)
      let w := f.beta #[mkConst j]
      p := mkApp6 (.const ``Eq.trans [1]) d.type (mkConst c) v w p (mkApp6 (.const ``congrArg [1, 1]) t d.type (mkConst k) (mkConst j) f (mkConst (k ++ `same)))
      v := w
  let (v', h) ← liftBody (c == `Numerics.group || c == `Numerics.sift) v
  let value := mkApp6 (.const ``Eq.trans [1]) d.type (mkConst c) v v' p h
  addDecl (.thmDecl { name := if (← get).clean then c ++ `clean else .str `N c.getString! ++ `eq, levelParams := [], type := ← mkEq (mkConst c) v', value })
  modify fun st => { st with seen := st.seen.insert v' c }
  for k in v.getUsedConstants do
    if [`Numerics.group, `Numerics.sift].any (·.isPrefixOf k) && (← getConstInfo k).isDefinition then liftDef k

elab "clean_defs " ns:ident* : command => Command.liftTermElabM do
  (ns.forM fun (n : Ident) => liftDef (`Numerics ++ n.getId)).run' { clean := true }

elab "lift_defs " ns:ident* : command => Command.liftTermElabM do
  let (_, st) ← (ns.forM fun (n : Ident) => liftDef (`Numerics ++ n.getId)).run {}
  for (_, n) in st.seen do
    if n.getRoot == `N then setIrreducibleAttribute n

end RW

end

section -- Prog


theorem Numerics.group.M.H1.same : group.M.H1 = sift.M.H1 := by delta group.M.H1 sift.M.H1; /-> ⊢ (fun s hop => WellFounded.Nat.fix (fun x => x) fun j a => let x := if h : j = 0 then s else a (j - 1) ⋯; if h : x % 1024 = 0 then x else hop x) = fun s hop => WellFounded.Nat.fix (fun x => x) fun j a => let x := if h : j = 0 then s else a (j - 1) ⋯; if h : x % 1024 = 0 then x else hop x -/ rfl
clean_defs sift.D sift.M group.D group.M
theorem Numerics.group.D.same : group.D = sift.D := by
  repeat funext i
  --> i✝² : ℕ;  i✝¹ : ℕ → ℕ → ℕ;  i✝ : ℕ → ℕ;  i : ℕ  ⊢ D i✝² i✝¹ i✝ i = sift.D i✝² i✝¹ i✝ i
  induction i using Nat.strong_induction_on with | _ i ih
  --> ih : ∀ m < i, D i✝² i✝¹ i✝ m = sift.D i✝² i✝¹ i✝ m
  rw [group.D.clean, sift.D.clean]; simp -zeta +contextual only [RW.wr, ih]
theorem Numerics.group.M.same : group.M = sift.M := by
  repeat funext i
  --> i✝⁴ : Chance.Draw;  i✝³ : ℕ → ℕ → ℕ;  i✝² : ℕ → ℕ → ℕ → ℕ → ℕ;  i✝¹ i✝ i : ℕ
  --> ⊢ M i✝⁴ i✝³ i✝² i✝¹ i✝ i = sift.M i✝⁴ i✝³ i✝² i✝¹ i✝ i
  induction i using Nat.strong_induction_on with | _ i ih
  --> ih : ∀ m < i, M i✝⁴ i✝³ i✝² i✝¹ i✝ m = sift.M i✝⁴ i✝³ i✝² i✝¹ i✝ m
  rw [group.M.clean, sift.M.clean]; simp -zeta +contextual only [RW.wr, ih]; rfl
lift_defs dot shift farval same width bit ku UK farsum far size anc sift group

end

section -- Walk

/-! The annealed walk, which reveals the kind of a site with probability 0.6 at each visit,
and a stationary mean `ν` for what the walker has seen. -/
open Finset Filter Topology Problem
noncomputable section
namespace RW

/-- For each site, relative to the walker, a tally of the steps made from it. Modulo 4 it is the revealed kind. -/
abbrev Cfg := Site → ℕ
def lev (x : Site) : ℤ := x.1 + x.2
def mv (o : ℕ) : Site := if o < 2 then (0, 1) else if o < 4 then (1, 0) else if o < 6 then (-1, 0) else (0, -1)
def code (o : ℕ) : ℕ := if o = 0 then 2304 else if o = 1 then 2306 else if o = 2 then 2053 else
  if o = 3 then 2052 else if o = 4 then 2080 else if o = 5 then 2082 else 2048
def prob (i : ℕ) : ℕ := (if i < 8 then 0x1111321 else if i < 16 then 0x1017001 else 0x1031005) / 16 ^ (i % 8) % 16
def pw (t o : ℕ) : ℝ := prob (8 * (t % 4) + o) / 10
def sh (η : Cfg) (e : Site) : Cfg := fun x => η (x + e)
def put (η : Cfg) (c : ℕ) : Cfg := fun x => η x + if x = 0 then c else 0
def nxt (η : Cfg) (o : ℕ) : Cfg := sh (put η (code o)) (mv o)
def PP (F : ℕ → Cfg → ℝ) (η : Cfg) : ℝ := ∑ o ∈ range 7, pw (η 0) o * F o (nxt η o)
def sg (t : ℕ) : ℝ := if t % 4 = 0 then 0 else if t % 4 = 1 then 1 else -1
def ind (p : Prop) : ℝ := open Classical in if p then 1 else 0

@[simp] lemma ind_true : ind True = 1 := by simp [ind]
@[simp] lemma ind_false : ind False = 0 := by simp [ind]
lemma ind_pos {p} (h : p) : ind p = 1 := by simp [h]
lemma ind_neg {p} (h : ¬p) : ind p = 0 := by simp [h]
lemma ind_nonneg (p) : 0 ≤ ind p := by by_cases h : p <;> simp [h]
lemma abs_ind (p) : |ind p| ≤ 1 := by by_cases h : p <;> simp [h]
lemma ind_mono {p q : Prop} (h : p → q) : ind p ≤ ind q := by by_cases g : p <;> simp [g, h, ind_nonneg]
lemma abs_sg (t) : |sg t| ≤ 1 := by unfold sg; /-> ⊢ |if t % 4 = 0 then 0 else if t % 4 = 1 then 1 else -1| ≤ 1 -/ split_ifs <;> simp
@[simp] lemma sg_zero : sg 0 = 0 := by simp [sg]
@[simp] lemma lev_add (x y) : lev (x + y) = lev x + lev y := by simp [lev]; /-> ⊢ x.1 + y.1 + (x.2 + y.2) = x.1 + x.2 + (y.1 + y.2) -/ ring
@[simp] lemma lev_sub (x y) : lev (x - y) = lev x - lev y := by simp [lev]; /-> ⊢ x.1 - y.1 + (x.2 - y.2) = x.1 + x.2 - (y.1 + y.2) -/ ring
@[simp] lemma lev_zero : lev 0 = 0 := rfl
lemma lev_mv (o) : lev (mv o) = if o < 4 then 1 else -1 := by unfold lev mv; /-> ⊢ (if o < 2 then (0, 1) else if o < 4 then (1, 0) else if o < 6 then (-1, 0) else (0, -1)).1 + (if o < 2 then (0, 1) else if o < 4 then (1, 0) else if o < 6 then (-1, 0) else (0, -1)).2 = if o < 4 then 1 else -1 -/ split_ifs <;> omega
lemma pw_nonneg (t o) : 0 ≤ pw t o := by unfold pw; /-> ⊢ 0 ≤ ↑(prob (8 * (t % 4) + o)) / 10 -/ positivity
lemma mod4 (t : ℕ) : t % 4 = 0 ∨ t % 4 = 1 ∨ t % 4 = 2 ∨ t % 4 = 3 := by omega
lemma pw_star (t) {o} (h : o < 7) : pw t o = 0 ∨ t % 4 = 0 ∨ code o % 4 = 0 := by
  have : ∀ m < 4, ∀ o < 7, prob (8 * m + o) = 0 ∨ m = 0 ∨ code o % 4 = 0 := by decide
  simpa [pw] using this (t % 4) (by omega) o h

def A0 (f : Site → ℝ) : ℝ := 4 / 10 * f (1, 0) + 2 / 10 * f (-1, 0) + 3 / 10 * f (0, 1) + 1 / 10 * f (0, -1)
def A1 (f : Site → ℝ) : ℝ := 3 / 10 * f (1, 0) - 1 / 10 * f (-1, 0) - 2 / 10 * f (0, 1)

lemma sum_dir (t) (f g : Site → ℝ) : ∑ o ∈ range 7, pw t o * (f (mv o) + sg (t + code o) * g (mv o)) =
    A0 (fun e => f e + sg t * g e) + A1 (fun e => g e + sg t * f e) := by
  rcases mod4 t with h | h | h | h <;> simp [sum_range_succ, pw, sg, Nat.add_mod t, h, prob, code, mv, A0, A1] <;> ring

lemma sum_lev (t) (f : ℤ → ℝ) :
    ∑ o ∈ range 7, pw t o * f (lev (mv o)) = (7 + sg t) / 10 * f 1 + (3 - sg t) / 10 * f (-1) := by
  have := sum_dir t (f ∘ lev) 0
  --> this : ∑ o ∈ range 7, pw t o * ((f ∘ lev) (mv o) + sg (t + code o) * 0 (mv o)) = (A0 fun e => (f ∘ lev) e + sg t * 0 e) + A1 fun e => 0 e + sg t * (f ∘ lev) e
  simp [A0, A1, lev] at this ⊢
  --> this : ∑ x ∈ range 7, pw t x * f ((mv x).1 + (mv x).2) = 4 / 10 * f 1 + 2 / 10 * f (-1) + 3 / 10 * f 1 + 10⁻¹ * f (-1) + (3 / 10 * (sg t * f 1) - 10⁻¹ * (sg t * f (-1)) - 2 / 10 * (sg t * f 1))
  --> ⊢ ∑ o ∈ range 7, pw t o * f ((mv o).1 + (mv o).2) = (7 + sg t) / 10 * f 1 + (3 - sg t) / 10 * f (-1)
  linarith

lemma sum_pw (t) (c : ℝ) : ∑ o ∈ range 7, pw t o * c = c := by linarith [sum_lev t fun _ => c]

lemma PP_le {F η} (f : ℤ → ℝ) {c} (h : ∀ o, F o (nxt η o) ≤ f (lev (mv o)))
    (h1 : 8 * f 1 + 2 * f (-1) ≤ 10 * c) (h2 : 6 * f 1 + 4 * f (-1) ≤ 10 * c) : PP F η ≤ c := by
  refine (sum_le_sum fun o _ => mul_le_mul_of_nonneg_left (h o) (pw_nonneg ..)).trans ?_
  --> ⊢ ∑ i ∈ range 7, pw (η 0) i * f (lev (mv i)) ≤ c
  rw [sum_lev, sg]; /-> ⊢ (7 + if η 0 % 4 = 0 then 0 else if η 0 % 4 = 1 then 1 else -1) / 10 * f 1 + (3 - if η 0 % 4 = 0 then 0 else if η 0 % 4 = 1 then 1 else -1) / 10 * f (-1) ≤ c -/ split_ifs <;> linarith

lemma abs_PP (F η) : |PP F η| ≤ PP (fun o η => |F o η|) η :=
  (abs_sum_le_sum_abs ..).trans (by simp [PP, abs_of_nonneg (pw_nonneg ..)])

lemma PP_bound {F η c} (h : ∀ o η, |F o η| ≤ c) : |PP F η| ≤ c :=
  (abs_PP ..).trans (PP_le (fun _ => c) (fun _ => h ..) (by linarith) (by linarith))

def P : Module.End ℝ (Cfg → ℝ) where
  toFun F := PP fun _ => F
  map_add' F G := by ext; /-> x✝ : Cfg  ⊢ PP (fun x => F + G) x✝ = ((PP fun x => F) + PP fun x => G) x✝ -/ simp [PP, mul_add, sum_add_distrib]
  map_smul' c F := by ext; /-> x✝ : Cfg  ⊢ PP (fun x => c • F) x✝ = ((RingHom.id ℝ) c • PP fun x => F) x✝ -/ simp [PP, mul_sum, mul_left_comm]

def Bdd (f : Cfg → ℝ) : Prop := ∃ B, ∀ x, |f x| ≤ B
namespace Bdd
variable {f g : Cfg → ℝ}
lemma const (c) : Bdd fun _ => c := ⟨_, fun _ => le_rfl⟩
lemma add : Bdd f → Bdd g → Bdd fun x => f x + g x
  | ⟨_, a⟩, ⟨_, b⟩ => ⟨_, fun x => (abs_add_le ..).trans (add_le_add (a x) (b x))⟩
lemma sub : Bdd f → Bdd g → Bdd fun x => f x - g x
  | ⟨_, a⟩, ⟨_, b⟩ => ⟨_, fun x => (abs_sub ..).trans (add_le_add (a x) (b x))⟩
lemma mul : Bdd f → Bdd g → Bdd fun x => f x * g x
  | ⟨_, a⟩, ⟨_, b⟩ => ⟨_, fun x => norm_mul_le_of_le (a₁ := f x) (a x) (b x)⟩
protected lemma abs (h : Bdd f) : Bdd fun x => |f x| := by simpa [Bdd] using h
lemma div {c} (h : Bdd f) : Bdd fun x => f x / c := h.mul (const _)
lemma comp (h : Bdd f) (k : Cfg → Cfg) : Bdd fun x => f (k x) := h.imp fun _ h _ => h _
lemma sum {ι} {s : Finset ι} {f : ι → Cfg → ℝ} (h : ∀ i, Bdd (f i)) : Bdd fun x => ∑ i ∈ s, f i x := by
  induction s using Finset.cons_induction <;> simp [const, add, *]
lemma prod {ι} {s : Finset ι} {f : ι → Cfg → ℝ} (h : ∀ i, Bdd (f i)) : Bdd fun x => ∏ i ∈ s, f i x := by
  induction s using Finset.cons_induction <;> simp [const, mul, *]
protected lemma ind (p : Cfg → Prop) : Bdd fun x => ind (p x) := ⟨1, fun _ => abs_ind _⟩
protected lemma sg (p : Cfg → ℕ) : Bdd fun x => sg (p x) := ⟨1, fun _ => abs_sg _⟩
protected lemma pw (o) : Bdd fun x => pw (x 0) o := ⟨(16 : ℕ) / 10, fun _ => by
  --> ⊢ |(fun x => pw (x 0) o) x✝| ≤ ↑16 / 10
  rw [abs_of_nonneg (pw_nonneg ..), RW.pw]; gcongr; /-> ⊢ prob (8 * (x✝ 0 % 4) + o) ≤ 16 -/ exact (Nat.mod_lt _ (by simp)).le⟩
protected lemma PP {F : ℕ → Cfg → ℝ} (h : ∀ o, Bdd (F o)) : Bdd (PP F) := sum fun o => (Bdd.pw o).mul ((h o).comp _)
protected lemma P (h : Bdd f) : Bdd (P f) := .PP fun _ => h
end Bdd

syntax "bdd_atom" : tactic
macro_rules | `(tactic| bdd_atom) => `(tactic| first
  | apply Bdd.const | apply Bdd.add | apply Bdd.sub | apply Bdd.mul | apply Bdd.div | apply Bdd.ind | apply Bdd.sg
  | apply Bdd.abs | apply Bdd.pw | apply Bdd.P | (apply Bdd.sum; intro) | (apply Bdd.prod; intro) | (apply Bdd.PP; intro)
  | (apply_assumption -exfalso -symm; done) | (apply Bdd.comp; apply_assumption -exfalso -symm; done))
macro "bdd" : tactic => `(tactic| ((repeat' with_reducible bdd_atom); done))

lemma P_succ (n F η) : (P ^ (n + 1)) F η = PP (fun _ => (P ^ n) F) η := by rw [pow_succ']; /-> ⊢ (P * P ^ n) F η = PP (fun x => (P ^ n) F) η -/ rfl

lemma P_bound {F : Cfg → ℝ} {c} (h : ∀ η, |F η| ≤ c) (n : ℕ) : ∀ η, |(P ^ n) F η| ≤ c := by
  induction n with
  --> ⊢ ∀ (η : Cfg), |(P ^ 0) F η| ≤ c
  | zero => exact h
  --> ih : ∀ (η : Cfg), |(P ^ n) F η| ≤ c  ⊢ ∀ (η : Cfg), |(P ^ (n + 1)) F η| ≤ c
  | succ n ih => intro η; rw [P_succ]; /-> η : Cfg  ⊢ |PP (fun x => (P ^ n) F) η| ≤ c -/ exact PP_bound fun _ => ih

def flp (S : Finset Site) (x : Site) : Finset Site := if x ∈ S then S.erase x else insert x S
/-- The product of the revealed signs on `S`, when the walker is at `x`. -/
def mon (S : Finset Site) (x : Site) (η : Cfg) : ℝ := ∏ s ∈ S, sg (η (s - x))
protected lemma Bdd.mon (S x) : Bdd (mon S x) := by unfold RW.mon; /-> ⊢ Bdd fun η => ∏ s ∈ S, sg (η (s - x)) -/ bdd
macro_rules | `(tactic| bdd_atom) => `(tactic| apply Bdd.mon)

lemma split_prod (S : Finset Site) (x : Site) (f : Site → ℝ) : ∃ a b, ∀ g : Site → ℝ, (∀ s ≠ x, g s = f s) →
    ∏ s ∈ S, g s = a + g x * b ∧ ∏ s ∈ flp S x, g s = b + g x * a := by
  by_cases h : x ∈ S
  --> h : x ∈ S
  · refine ⟨0, ∏ s ∈ S.erase x, f s, fun g e => ?_⟩
    --> g : Site → ℝ;  e : ∀ (s : Site), s ≠ x → g s = f s
    --> ⊢ ∏ s ∈ S, g s = 0 + g x * ∏ s ∈ S.erase x, f s ∧ ∏ s ∈ flp S x, g s = ∏ s ∈ S.erase x, f s + g x * 0
    simp [flp, h, ← mul_prod_erase _ _ h, prod_congr rfl fun s (m : s ∈ S.erase x) => e s (ne_of_mem_erase m)]
  --> h : x ∉ S
  · refine ⟨∏ s ∈ S, f s, 0, fun g e => ?_⟩
    --> g : Site → ℝ;  e : ∀ (s : Site), s ≠ x → g s = f s
    --> ⊢ ∏ s ∈ S, g s = ∏ s ∈ S, f s + g x * 0 ∧ ∏ s ∈ flp S x, g s = 0 + g x * ∏ s ∈ S, f s
    simp [flp, h, prod_congr rfl fun s (m : s ∈ S) => e s (by grind)]

lemma P_mon (L : (Cfg → ℝ) →ₗ[ℝ] ℝ) (S x) :
    L (P (mon S x)) = A0 (fun e => L (mon S (x - e))) + A1 fun e => L (mon (flp S (x - e)) (x - e)) := by
  simp only [A0, A1, ← smul_eq_mul, ← map_smul, ← map_add, ← map_sub]
  --> ⊢ L (P (mon S x)) = L ((4 / 10) • mon S (x - (1, 0)) + (2 / 10) • mon S (x - (-1, 0)) + (3 / 10) • mon S (x - (0, 1)) + (1 / 10) • mon S (x - (0, -1)) + ((3 / 10) • mon (flp S (x - (1, 0))) (x - (1, 0)) - (1 / 10) • mon (flp S (x - (-1, 0))) (x - (-1, 0)) - (2 / 10) • mon (flp S (x - (0, 1))) (x - (0, 1))))
  congr 1; ext η
  --> η : Cfg  ⊢ P (mon S x) η = … η
  change PP (fun _ => mon S x) η = A0 (fun e => mon S (x - e) η) + A1 fun e => mon (flp S (x - e)) (x - e) η
  --> ⊢ PP (fun x_1 => mon S x) η = (A0 fun e => mon S (x - e) η) + A1 fun e => mon (flp S (x - e)) (x - e) η
  choose a b h using fun e => split_prod S (x - e) fun s => sg (η (s - (x - e)))
  --> a b : Site → ℝ
  --> h : ∀ (e : Site) (g : Site → ℝ), (∀ (s : Site), s ≠ x - e → g s = sg (η (s - (x - e)))) → ∏ s ∈ S, g s = a e + g (x - e) * b e ∧ ∏ s ∈ flp S (x - e), g s = b e + g (x - e) * a e
  simp only [mon, (h _ _ fun _ _ => rfl).1, (h _ _ fun _ _ => rfl).2, sub_self, ← sum_dir]
  --> ⊢ PP (fun x_1 => mon S x) η = ∑ o ∈ range 7, pw (η 0) o * (a (mv o) + sg (η 0 + code o) * b (mv o))
  refine sum_congr rfl fun o _ => congrArg (pw _ _ * ·) ?_
  --> o : ℕ;  x✝ : o ∈ range 7
  --> ⊢ (fun x_1 => mon S x) o (nxt η o) = a (mv o) + sg (η 0 + code o) * b (mv o)
  simpa [mon, nxt, sh, put, sub_add] using
    (h (mv o) (fun s => sg (put η (code o) (s - (x - mv o)))) fun s g => by simp [put, sub_eq_zero, g]).1

def Kq (A : Finset Site) : Module.End ℝ (Site → ℝ) where
  toFun f x := ∑ d, chance A x d * f (x + step d)
  map_add' F G := by ext; /-> x✝ : Site  ⊢ ∑ d, chance A x✝ d * (F + G) (x✝ + step d) = ((fun x => ∑ d, chance A x d * F (x + step d)) + fun x => ∑ d, chance A x d * G (x + step d)) x✝ -/ simp [mul_add, sum_add_distrib]
  map_smul' c F := by ext; /-> x✝ : Site  ⊢ ∑ d, chance A x✝ d * (c • F) (x✝ + step d) = ((RingHom.id ℝ) c • fun x => ∑ d, chance A x d * F (x + step d)) x✝ -/ simp [mul_sum, mul_left_comm]
def kind (A : Finset Site) (x : Site) : ℝ := if x ∈ A then 1 else -1
def wal (A S : Finset Site) (x y : Site) : ℝ := ∏ s ∈ S, kind A (y + (s - x))

lemma Kq_apply (A f x) : Kq A f x = A0 (fun e => f (x + e)) + A1 fun e => kind A x * f (x + e) := by
  by_cases h : x ∈ A <;> simp [Kq, chance, kind, h, Fin.sum_univ_four, step, A0, A1] <;> ring

lemma Kq_wal (L : (Site → ℝ) →ₗ[ℝ] ℝ) (A S x) :
    L (Kq A (wal A S x)) = A0 (fun e => L (wal A S (x - e))) + A1 fun e => L (wal A (flp S (x - e)) (x - e)) := by
  simp only [A0, A1, ← smul_eq_mul, ← map_smul, ← map_add, ← map_sub]
  --> ⊢ L ((Kq A) (wal A S x)) = L ((4 / 10) • wal A S (x - (1, 0)) + (2 / 10) • wal A S (x - (-1, 0)) + (3 / 10) • wal A S (x - (0, 1)) + (1 / 10) • wal A S (x - (0, -1)) + ((3 / 10) • wal A (flp S (x - (1, 0))) (x - (1, 0)) - (1 / 10) • wal A (flp S (x - (-1, 0))) (x - (-1, 0)) - (2 / 10) • wal A (flp S (x - (0, 1))) (x - (0, 1))))
  congr 1; ext y
  --> y : Site  ⊢ (Kq A) (wal A S x) y = … y
  have h (e) : wal A S x (y + e) = wal A S (x - e) y := prod_congr rfl fun _ _ => congrArg _ (by abel)
  have g (x) : kind A y * wal A S x y = wal A (flp S x) x y := by
    obtain ⟨a, b, h⟩ := split_prod S x fun s => kind A (y + (s - x))
    --> a b : ℝ
    --> h : ∀ (g : Site → ℝ), (∀ (s : Site), s ≠ x → g s = kind A (y + (s - x))) → ∏ s ∈ S, g s = a + g x * b ∧ ∏ s ∈ flp S x, g s = b + g x * a
    simp only [wal, h _ fun _ _ => rfl]
    --> ⊢ kind A y * (a + kind A (y + (x - x)) * b) = b + kind A (y + (x - x)) * a
    by_cases h : y ∈ A <;> simp [kind, h, add_comm]
  simp [Kq_apply, h, g, A0, A1]

lemma annealed (N n : ℕ) (S x) (h : ∀ s ∈ insert x S, max (s.1 - x.1).natAbs (s.2 - x.2).natAbs + n ≤ N) :
    ∑ A ∈ (Problem.box N).powerset, (Kq A ^ n) (wal A S x) 0 = 2 ^ (Problem.box N).card * (P ^ n) (mon S x) 0 := by
  induction n generalizing S x with
  | zero =>
    --> h : ∀ s ∈ insert x S, max (s.1 - x.1).natAbs (s.2 - x.2).natAbs + 0 ≤ N
    --> ⊢ ∑ A ∈ (Problem.box N).powerset, (Kq A ^ 0) (wal A S x) 0 = 2 ^ #(Problem.box N) * (P ^ 0) (mon S x) 0
    rcases S.eq_empty_or_nonempty with rfl | ⟨s, m⟩
    --> h : ∀ s ∈ insert x ∅, max (s.1 - x.1).natAbs (s.2 - x.2).natAbs + 0 ≤ N
    --> ⊢ ∑ A ∈ (Problem.box N).powerset, (Kq A ^ 0) (wal A ∅ x) 0 = 2 ^ #(Problem.box N) * (P ^ 0) (mon ∅ x) 0
    · simp [wal, mon]
    --> s : Site;  m : s ∈ S
    have b : s - x ∈ Problem.box N := by have := h s (by simp [m]); simp [Problem.box, Prod.le_def]; /-> this : max (s.1 - x.1).natAbs (s.2 - x.2).natAbs + 0 ≤ N  ⊢ (x.1 ≤ s.1 + ↑N ∧ s.1 ≤ ↑N + x.1) ∧ x.2 ≤ s.2 + ↑N ∧ s.2 ≤ ↑N + x.2 -/ omega
    rw [← insert_erase b, sum_powerset_insert (by simp), ← sum_add_distrib, sum_eq_zero]
    --> ⊢ 0 = 2 ^ #(insert (s - x) ((Problem.box N).erase (s - x))) * (P ^ 0) (mon S x) 0
    · simp [mon, ne_empty_of_mem m]
    --> ⊢ ∀ x_1 ∈ ((Problem.box N).erase (s - x)).powerset, (Kq x_1 ^ 0) (wal x_1 S x) 0 + (Kq (insert (s - x) x_1) ^ 0) (wal (insert (s - x) x_1) S x) 0 = 0
    intro A a
    --> A : Finset Site;  a : A ∈ ((Problem.box N).erase (s - x)).powerset
    --> ⊢ (Kq A ^ 0) (wal A S x) 0 + (Kq (insert (s - x) A) ^ 0) (wal (insert (s - x) A) S x) 0 = 0
    have a : s - x ∉ A := fun c => by simpa using mem_powerset.1 a c
    have e : ∀ t ∈ S.erase s, kind (insert (s - x) A) (t - x) = kind A (t - x) := fun t c => by
      --> t : Site;  c : t ∈ S.erase s  ⊢ kind (insert (s - x) A) (t - x) = kind A (t - x)
      simp [kind, ne_of_mem_erase c]
    simp [wal, ← mul_prod_erase _ _ m, prod_congr rfl e]
    --> ⊢ kind A (s - x) * ∏ x_1 ∈ S.erase s, kind A (x_1 - x) + kind (insert (s - x) A) (s - x) * ∏ x_1 ∈ S.erase s, kind A (x_1 - x) = 0
    simp [kind, a]
  | succ n ih =>
    --> ih : ∀ (S : Finset Site) (x : Site), (∀ s ∈ insert x S, max (s.1 - x.1).natAbs (s.2 - x.2).natAbs + n ≤ N) → ∑ A ∈ (Problem.box N).powerset, (Kq A ^ n) (wal A S x) 0 = 2 ^ #(Problem.box N) * (P ^ n) (mon S x) 0
    --> h : ∀ s ∈ insert x S, max (s.1 - x.1).natAbs (s.2 - x.2).natAbs + (n + 1) ≤ N
    --> ⊢ ∑ A ∈ (Problem.box N).powerset, (Kq A ^ (n + 1)) (wal A S x) 0 = 2 ^ #(Problem.box N) * (P ^ (n + 1)) (mon S x) 0
    have a := P_mon (.proj 0 ∘ₗ (P ^ n)) S x
    --> a : (LinearMap.proj 0 ∘ₗ P ^ n) (P (mon S x)) = (A0 fun e => (LinearMap.proj 0 ∘ₗ P ^ n) (mon S (x - e))) + A1 fun e => (LinearMap.proj 0 ∘ₗ P ^ n) (mon (flp S (x - e)) (x - e))
    have b (A) := Kq_wal (.proj 0 ∘ₗ (Kq A ^ n)) A S x
    --> b : ∀ (A : Finset Site), (LinearMap.proj 0 ∘ₗ Kq A ^ n) ((Kq A) (wal A S x)) = (A0 fun e => (LinearMap.proj 0 ∘ₗ Kq A ^ n) (wal A S (x - e))) + A1 fun e => (LinearMap.proj 0 ∘ₗ Kq A ^ n) (wal A (flp S (x - e)) (x - e))
    have c (e : Site) (g : e.1.natAbs ≤ 1 ∧ e.2.natAbs ≤ 1) (T) (t : T = S ∨ T = flp S (x - e)) :=
      ih T (x - e) fun s m => by
        --> e : Site;  g : e.1.natAbs ≤ 1 ∧ e.2.natAbs ≤ 1;  T : Finset Site;  t : T = S ∨ T = flp S (x - e)
        --> s : Site;  m : s ∈ insert (x - e) T  ⊢ max (s.1 - (x - e).1).natAbs (s.2 - (x - e).2).natAbs + n ≤ N
        obtain rfl | m : s = x - e ∨ s ∈ insert x S := by unfold flp at t; /-> t : T = S ∨ T = if x - e ∈ S then S.erase (x - e) else insert (x - e) S -/ grind
        --> ⊢ max ((x - e).1 - (x - e).1).natAbs ((x - e).2 - (x - e).2).natAbs + n ≤ N
        · have := h x (by simp); /-> this : max (x.1 - x.1).natAbs (x.2 - x.2).natAbs + (n + 1) ≤ N -/ omega
        · have := h s m; simp only [Prod.fst_sub, Prod.snd_sub]; /-> this : max (s.1 - x.1).natAbs (s.2 - x.2).natAbs + (n + 1) ≤ N  ⊢ max (s.1 - (x.1 - e.1)).natAbs (s.2 - (x.2 - e.2)).natAbs + n ≤ N -/ omega
    --> c : ∀ (e : Site), e.1.natAbs ≤ 1 ∧ e.2.natAbs ≤ 1 → ∀ (T : Finset Site), T = S ∨ T = flp S (x - e) → ∑ A ∈ (Problem.box N).powerset, (Kq A ^ n) (wal A T (x - e)) 0 = 2 ^ #(Problem.box N) * (P ^ n) (mon T (x - e)) 0
    simp only [LinearMap.comp_apply, LinearMap.proj_apply] at a b
    --> a : (P ^ n) (P (mon S x)) 0 = (A0 fun e => (P ^ n) (mon S (x - e)) 0) + A1 fun e => (P ^ n) (mon (flp S (x - e)) (x - e)) 0
    --> b : ∀ (A : Finset Site), (Kq A ^ n) ((Kq A) (wal A S x)) 0 = (A0 fun e => (Kq A ^ n) (wal A S (x - e)) 0) + A1 fun e => (Kq A ^ n) (wal A (flp S (x - e)) (x - e)) 0
    simp [pow_succ, a, b, A0, A1, sum_add_distrib, ← mul_sum, c]
    ring

def ces (n : ℕ) : (Cfg → ℝ) →ₗ[ℝ] ℝ := (n : ℝ)⁻¹ • ∑ k ∈ range n, .proj 0 ∘ₗ (P ^ k)
lemma ces_apply (n F) : ces n F = (∑ k ∈ range n, (P ^ k) F 0) / n := by simp [ces, inv_mul_eq_div]
def drift : Cfg → ℝ := (1 / 5 : ℝ) • mon ∅ 0 + (2 / 5 : ℝ) • mon {0} 0

lemma meanEast_eq (n : ℕ) : meanEast n / n = ces n drift := by
  have h (A n x) : east A n x = x.1 + ∑ k ∈ range n, (1 / 5 * (Kq A ^ k) (wal A ∅ 0) x + 2 / 5 * (Kq A ^ k) (wal A {0} 0) x) := by
    induction n generalizing x with
    --> ⊢ east A 0 x = ↑x.1 + ∑ k ∈ range 0, (1 / 5 * (Kq A ^ k) (wal A ∅ 0) x + 2 / 5 * (Kq A ^ k) (wal A {0} 0) x)
    | zero => simp [east]
    | succ n ih =>
      --> ih : ∀ (x : Site), east A n x = ↑x.1 + ∑ k ∈ range n, (1 / 5 * (Kq A ^ k) (wal A ∅ 0) x + 2 / 5 * (Kq A ^ k) (wal A {0} 0) x)
      --> ⊢ east A (n + 1) x = ↑x.1 + ∑ k ∈ range (n + 1), …
      change Kq A (east A n) x = _
      --> ⊢ (Kq A) (east A n) x = …
      simp [sum_range_succ', pow_succ', Kq_apply, ih, A0, A1, sum_add_distrib, ← mul_sum, wal]
      ring
  simp only [meanEast, h, ces_apply, Prod.fst_zero, Int.cast_zero, zero_add]
  --> ⊢ (∑ x ∈ (Problem.box n).powerset, ∑ k ∈ range n, (1 / 5 * (Kq x ^ k) (wal x ∅ 0) 0 + 2 / 5 * (Kq x ^ k) (wal x {0} 0) 0)) / 2 ^ #(Problem.box n) / ↑n = (∑ k ∈ range n, (P ^ k) drift 0) / ↑n
  rw [sum_comm, sum_div]
  --> ⊢ (∑ i ∈ range n, (∑ x ∈ (Problem.box n).powerset, (1 / 5 * (Kq x ^ i) (wal x ∅ 0) 0 + 2 / 5 * (Kq x ^ i) (wal x {0} 0) 0)) / 2 ^ #(Problem.box n)) / ↑n = …
  refine congrArg (· / _) (sum_congr rfl fun k m => ?_)
  --> k : ℕ;  m : k ∈ range n
  --> ⊢ (∑ x ∈ (Problem.box n).powerset, (1 / 5 * (Kq x ^ k) (wal x ∅ 0) 0 + 2 / 5 * (Kq x ^ k) (wal x {0} 0) 0)) / 2 ^ #(Problem.box n) = (P ^ k) drift 0
  have m := (mem_range.1 m).le
  --> m : k ≤ n
  rw [sum_add_distrib, ← mul_sum, ← mul_sum, annealed _ _ _ _ (by simpa), annealed _ _ _ _ (by simpa)]
  --> ⊢ (1 / 5 * (2 ^ #(Problem.box n) * (P ^ k) (mon ∅ 0) 0) + 2 / 5 * (2 ^ #(Problem.box n) * (P ^ k) (mon {0} 0) 0)) / 2 ^ #(Problem.box n) = (P ^ k) drift 0
  simp [drift]; /-> ⊢ (5⁻¹ * … + …) / 2 ^ #(Problem.box n) = 5⁻¹ * (P ^ k) (mon ∅ 0) 0 + 2 / 5 * (P ^ k) (mon {0} 0) 0 -/ field_simp

lemma ces_bdd {F} (h : Bdd F) : ∃ B, ∀ n, ces n F ∈ Set.Icc (-B) B := h.imp fun B h n => abs_le.1 <| by
  --> ⊢ |(ces n) F| ≤ B
  rw [ces_apply, abs_div]
  --> ⊢ |∑ k ∈ range n, (P ^ k) F 0| / |↑n| ≤ B
  refine div_le_of_le_mul₀ (abs_nonneg _) ((abs_nonneg _).trans (h 0)) ((abs_sum_le_sum_abs ..).trans ?_)
  --> ⊢ ∑ i ∈ range n, |(P ^ i) F 0| ≤ B * |↑n|
  simpa [mul_comm] using sum_le_sum fun k (_ : k ∈ range n) => P_bound h k 0

lemma exists_nu : ∃ (ν : (Cfg → ℝ) →ₗ[ℝ] ℝ) (U : Ultrafilter ℕ), ↑U ≤ (atTop : Filter ℕ) ∧ ν drift = value ∧
    ∀ F, Bdd F → Tendsto (ces · F) U (𝓝 (ν F)) := by
  have d : Bdd drift := .add (.mul (.const _) (.mon ..)) (.mul (.const _) (.mon ..))
  obtain ⟨B, b⟩ := ces_bdd d
  --> B : ℝ;  b : ∀ (n : ℕ), (ces n) drift ∈ Set.Icc (-B) B
  obtain ⟨s, t, u⟩ := exists_seq_tendsto_limsup (f := atTop) (u := (ces · drift))
    (isCoboundedUnder_le_of_le _ fun n => (b n).1) (isBoundedUnder_of ⟨B, fun n => (b n).2⟩)
  --> s : ℕ → ℕ
  --> t : Tendsto ((fun x => (ces x) drift) ∘ s) atTop (𝓝 (limsup (fun x => (ces x) drift) atTop))
  --> u : Tendsto s atTop atTop
  let U := (Ultrafilter.of atTop).map s
  let V : Submodule ℝ (Cfg → ℝ) := ⟨⟨⟨{F | Bdd F}, Bdd.add⟩, Bdd.const 0⟩, fun c _ => (Bdd.const c).mul⟩
  have e (F : V) : ∃ x, Tendsto (ces · F) U (𝓝 x) := by
    obtain ⟨B, b⟩ := ces_bdd F.2
    --> b✝ : ∀ (n : ℕ), (ces n) drift ∈ Set.Icc (-B✝) B✝;  b : ∀ (n : ℕ), (ces n) ↑F ∈ Set.Icc (-B) B
    obtain ⟨x, -, h⟩ := isCompact_Icc.ultrafilter_le_nhds (U.map (ces · F)) (tendsto_principal.2 (.of_forall b))
    --> x : ℝ;  h : ↑(Ultrafilter.map (fun x => (ces x) ↑F) U) ≤ 𝓝 x
    exact ⟨x, h⟩
  choose f e using e
  --> f : ↥V → ℝ;  e : ∀ (F : ↥V), Tendsto (fun x => (ces x) ↑F) (↑U) (𝓝 (f F))
  obtain ⟨ν, h⟩ := LinearMap.exists_extend (p := V) ⟨⟨f, fun a b => tendsto_nhds_unique (e _) (by simpa using (e a).add (e b))⟩,
    fun c a => tendsto_nhds_unique (e _) (by simpa using (e a).const_mul c)⟩
  --> ν : (Cfg → ℝ) →ₗ[ℝ] ℝ;  h : ν ∘ₗ V.subtype = { toFun := f, map_add' := ⋯, map_smul' := ⋯ }
  have g (F) (b : Bdd F) : Tendsto (ces · F) U (𝓝 (ν F)) := by
    rw [show ν F = f ⟨F, b⟩ from LinearMap.congr_fun h ⟨F, b⟩]; /-> ⊢ Tendsto (fun x => (ces x) F) (↑U) (𝓝 (f ⟨F, b⟩)) -/ exact e ⟨F, b⟩
  refine ⟨ν, U, u.mono_left (Ultrafilter.of_le _), tendsto_nhds_unique (g _ d) ?_, g⟩
  --> ⊢ Tendsto (fun x => (ces x) drift) (↑U) (𝓝 value)
  simp only [value, meanEast_eq]
  --> ⊢ Tendsto (fun x => (ces x) drift) (↑U) (𝓝 (limsup (fun x => (ces x) drift) atTop))
  exact t.mono_left (Ultrafilter.of_le _)

def ν : (Cfg → ℝ) →ₗ[ℝ] ℝ := exists_nu.choose
variable {F G : Cfg → ℝ}

lemma nu_add : ν (fun η => F η + G η) = ν F + ν G := map_add ν F G
lemma nu_sub : ν (fun η => F η - G η) = ν F - ν G := map_sub ν F G
lemma nu_mul (c : ℝ) : ν (fun η => c * F η) = c * ν F := map_smul ν c F
lemma nu_sum {ι} (s : Finset ι) (F : ι → Cfg → ℝ) : ν (fun η => ∑ i ∈ s, F i η) = ∑ i ∈ s, ν (F i) := by
  rw [← map_sum, sum_fn]

lemma nu_le_of_pow (b : Bdd F) {c} (h : ∀ n : ℕ, (P ^ n) F 0 ≤ c) : ν F ≤ c := by
  obtain ⟨U, u, -, t⟩ := exists_nu.choose_spec
  --> U : Ultrafilter ℕ;  u : ↑U ≤ atTop
  --> t : ∀ (F : Cfg → ℝ), Bdd F → Tendsto (fun x => (ces x) F) (↑U) (𝓝 (exists_nu.choose F))
  refine le_of_tendsto (t F b) (u ((eventually_gt_atTop 0).mono fun n g => ?_))
  --> n : ℕ;  g : 0 < n  ⊢ (ces n) F ≤ c
  rw [ces_apply, div_le_iff₀' (by positivity)]
  --> ⊢ ∑ k ∈ range n, (P ^ k) F 0 ≤ ↑n * c
  simpa using sum_le_sum fun k (_ : k ∈ range n) => h k

lemma nu_le (b : Bdd F) {c} (h : ∀ η, F η ≤ c) : ν F ≤ c := nu_le_of_pow b fun n => by
  --> ⊢ (P ^ n) F 0 ≤ c
  generalize (0 : Cfg) = η
  --> η : Cfg  ⊢ (P ^ n) F η ≤ c
  induction n generalizing η with
  --> ⊢ (P ^ 0) F η ≤ c
  | zero => exact h η
  --> ih : ∀ (η : Cfg), (P ^ n) F η ≤ c  ⊢ (P ^ (n + 1)) F η ≤ c
  | succ n ih => rw [P_succ]; /-> ⊢ PP (fun x => (P ^ n) F) η ≤ c -/ exact PP_le (fun _ => c) (fun _ => ih _) (by linarith) (by linarith)

lemma nu_const (c) : ν (fun _ => c) = c := by
  have h (c) := nu_le (.const c) fun _ => le_rfl
  --> h : ∀ (c : ℝ), (ν fun x => c) ≤ c
  linarith [h c, h (-1 * c), nu_mul (F := fun _ => c) (-1)]

lemma nu_mono (h : ∀ η, F η ≤ G η) (a : Bdd F := by bdd) (b : Bdd G := by bdd) : ν F ≤ ν G := by
  rw [← sub_nonpos, ← nu_sub]; /-> ⊢ (ν fun η => F η - G η) ≤ 0 -/ exact nu_le (a.sub b) (by simpa)

lemma nu_abs (h : ∀ η, |F η| ≤ G η) (b : Bdd G := by bdd) : |ν F| ≤ ν G := by
  have a : Bdd F := b.imp fun _ g η => (h η).trans (le_of_abs_le (g η))
  refine abs_le.2 ⟨?_, nu_mono fun η => le_of_abs_le (h η)⟩
  --> ⊢ -ν G ≤ ν F
  rw [← neg_one_mul, ← nu_mul]; /-> ⊢ (ν fun η => -1 * G η) ≤ ν F -/ exact nu_mono fun η => by linarith [(abs_le.1 (h η)).1]

lemma nu_P (b : Bdd F) : ν (P F) = ν F := by
  obtain ⟨U, u, -, t⟩ := exists_nu.choose_spec
  --> U : Ultrafilter ℕ;  u : ↑U ≤ atTop
  --> t : ∀ (F : Cfg → ℝ), Bdd F → Tendsto (fun x => (ces x) F) (↑U) (𝓝 (exists_nu.choose F))
  refine sub_eq_zero.1 (tendsto_nhds_unique ((t _ b.P).sub (t F b)) (.mono_left ?_ u))
  --> ⊢ Tendsto (fun x => (ces x) (P F) - (ces x) F) atTop (𝓝 0)
  obtain ⟨B, b⟩ := b
  --> B : ℝ;  b : ∀ (x : Cfg), |F x| ≤ B
  refine squeeze_zero_norm (fun n => ?_) (tendsto_const_div_atTop_nhds_zero_nat (B + B))
  --> n : ℕ  ⊢ ‖(ces n) (P F) - (ces n) F‖ ≤ (B + B) / ↑n
  simp only [ces_apply, ← sub_div, ← sum_sub_distrib, ← Module.End.mul_apply, ← pow_succ]
  --> ⊢ ‖(∑ x ∈ range n, ((P ^ (x + 1)) F 0 - (P ^ x) F 0)) / ↑n‖ ≤ (B + B) / ↑n
  rw [sum_range_sub fun k => (P ^ k) F 0, norm_div, Real.norm_natCast]
  --> ⊢ ‖(P ^ n) F 0 - (P ^ 0) F 0‖ / ↑n ≤ (B + B) / ↑n
  gcongr
  --> ⊢ ‖(P ^ n) F 0 - (P ^ 0) F 0‖ ≤ B + B
  exact norm_sub_le_of_le (P_bound b ..) (P_bound b ..)

lemma value_eq : value = 1 / 5 + 2 / 5 * ν fun η => sg (η 0) := by
  obtain ⟨U, -, h : ν drift = value, -⟩ := exists_nu.choose_spec
  --> U : Ultrafilter ℕ;  h : ν drift = value
  rw [← h, drift]; unfold mon; /-> ⊢ ν (((1 / 5) • fun η => ∏ s ∈ ∅, sg (η (s - 0))) + (2 / 5) • fun η => ∏ s ∈ {0}, sg (η (s - 0))) = 1 / 5 + 2 / 5 * ν fun η => sg (η 0) -/ simp [nu_const]

attribute [irreducible] ν

/-- No site at level `d` or above has been left yet. -/
def Clear (d : ℤ) (η : Cfg) : Prop := ∀ x, d ≤ lev x → η x = 0
lemma Clear.mono {a b η} (h : Clear a η) (g : a ≤ b) : Clear b η := fun x l => h x (g.trans l)
lemma code_ge (o) : 2048 ≤ code o ∧ code o < 4096 := by unfold code; /-> ⊢ (2048 ≤ if o = 0 then 2304 else if o = 1 then 2306 else if o = 2 then 2053 else if o = 3 then 2052 else if o = 4 then 2080 else if o = 5 then 2082 else 2048) ∧ (if o = 0 then 2304 else if o = 1 then 2306 else if o = 2 then 2053 else if o = 3 then 2052 else if o = 4 then 2080 else if o = 5 then 2082 else 2048) < 4096 -/ split_ifs <;> simp

lemma clear_nxt (d η o) : Clear d (nxt η o) ↔ Clear (d + lev (mv o)) η ∧ 1 ≤ d + lev (mv o) := by
  have c := code_ge o
  --> c : 2048 ≤ code o ∧ code o < 4096
  constructor
  --> ⊢ Clear d (nxt η o) → Clear (d + lev (mv o)) η ∧ 1 ≤ d + lev (mv o)
  · intro h
    --> h : Clear d (nxt η o)
    have g (x) := h (x - mv o)
    --> g : ∀ (x : Site), d ≤ lev (x - mv o) → nxt η o (x - mv o) = 0
    simp only [nxt, sh, put, sub_add_cancel, lev_sub] at g
    --> g : ∀ (x : Site), d ≤ lev x - lev (mv o) → (η x + if x = 0 then code o else 0) = 0
    refine ⟨fun x l => by have := g x; omega, ?_⟩
    --> ⊢ 1 ≤ d + lev (mv o)
    have := g 0; simp at this; /-> this : d ≤ -lev (mv o) → η 0 = 0 ∧ code o = 0 -/ omega
  --> ⊢ Clear (d + lev (mv o)) η ∧ 1 ≤ d + lev (mv o) → Clear d (nxt η o)
  · rintro ⟨h, g⟩ x l
    --> h : Clear (d + lev (mv o)) η;  g : 1 ≤ d + lev (mv o);  x : Site;  l : d ≤ lev x  ⊢ nxt η o x = 0
    have : x + mv o ≠ 0 := fun e => by have := congrArg lev e; simp at this; /-> e : x + mv o = 0;  this : lev x + lev (mv o) = 0  ⊢ False -/ omega
    simp [nxt, sh, put, this, h (x + mv o) (by simpa)]

lemma nu_unclear (d : ℤ) : ν (fun η => ind ¬Clear d η) ≤ 63 * (4 / 5) ^ d := nu_le_of_pow (by bdd) fun n => by
  --> ⊢ (P ^ n) (fun η => ind ¬Clear d η) 0 ≤ 63 * (4 / 5) ^ d
  have h (η) (k : ℤ) (c : Clear k η) (l : 1 ≤ k) :
      (P ^ n) (fun η => ind ¬Clear d η) η ≤ (63 + ((5 / 4) ^ k - 63) * (49 / 50) ^ n) * (4 / 5) ^ d := by
    induction n generalizing η k with
    | zero =>
      --> ⊢ (P ^ 0) (fun η => ind ¬Clear d η) η ≤ (63 + ((5 / 4) ^ k - 63) * (49 / 50) ^ 0) * (4 / 5) ^ d
      rcases le_total k d with g | g
      --> g : k ≤ d
      · simp [c.mono g]; /-> ⊢ 0 ≤ (5 / 4) ^ k * (4 / 5) ^ d -/ positivity
      --> g : d ≤ k
      refine (le_of_abs_le (abs_ind _)).trans ?_
      --> ⊢ 1 ≤ (63 + ((5 / 4) ^ k - 63) * (49 / 50) ^ 0) * (4 / 5) ^ d
      calc (1 : ℝ) = (63 + ((5 / 4) ^ d - 63) * (49 / 50) ^ 0) * (4 / 5) ^ d := by simp [← mul_zpow]
        _ ≤ _ := by gcongr; /-> ⊢ 1 ≤ 5 / 4 -/ norm_num
    | succ n ih =>
      --> ih : ∀ (η : Cfg) (k : ℤ), Clear k η → 1 ≤ k → (P ^ n) (fun η => ind ¬Clear d η) η ≤ (63 + ((5 / 4) ^ k - 63) * (49 / 50) ^ n) * (4 / 5) ^ d
      --> ⊢ (P ^ (n + 1)) (fun η => ind ¬Clear d η) η ≤ (63 + ((5 / 4) ^ k - 63) * (49 / 50) ^ (n + 1)) * (4 / 5) ^ d
      have a : (0 : ℝ) < (49 / 50) ^ n * (4 / 5) ^ d := by positivity
      have b := mul_pos a (show (0 : ℝ) < (5 / 4) ^ k by positivity)
      --> b : 0 < (49 / 50) ^ n * (4 / 5) ^ d * (5 / 4) ^ k
      rw [P_succ]
      --> ⊢ PP (fun x => (P ^ n) fun η => ind ¬Clear d η) η ≤ …
      refine PP_le (fun s => (63 + ((5 / 4) ^ (k - s) + 5 / 4 - 63) * (49 / 50) ^ n) * (4 / 5) ^ d) (fun o => ?_) ?_ ?_
      --> o : ℕ
      --> ⊢ (P ^ n) (fun η => ind ¬Clear d η) (nxt η o) ≤ (63 + ((5 / 4) ^ (k - lev (mv o)) + 5 / 4 - 63) * (49 / 50) ^ n) * (4 / 5) ^ d
      · refine (ih _ (max (k - lev (mv o)) 1) ((clear_nxt ..).2 ⟨c.mono (by omega), by omega⟩) (by simp)).trans ?_
        --> ⊢ (63 + ((5 / 4) ^ max (k - lev (mv o)) 1 - 63) * (49 / 50) ^ n) * (4 / 5) ^ d ≤ …
        gcongr
        --> ⊢ (5 / 4) ^ max (k - lev (mv o)) 1 ≤ (5 / 4) ^ (k - lev (mv o)) + 5 / 4
        rw [max_def]; /-> ⊢ ((5 / 4) ^ if k - lev (mv o) ≤ 1 then 1 else k - lev (mv o)) ≤ (5 / 4) ^ (k - lev (mv o)) + 5 / 4 -/ split <;> simp <;> positivity
      --> ⊢ 8 * ((63 + ((5 / 4) ^ (k - 1) + 5 / 4 - 63) * (49 / 50) ^ n) * (4 / 5) ^ d) + 2 * ((63 + ((5 / 4) ^ (k - -1) + 5 / 4 - 63) * (49 / 50) ^ n) * (4 / 5) ^ d) ≤ 10 * (… * (4 / 5) ^ d)
      all_goals rw [zpow_sub₀ (by simp), zpow_sub₀ (by simp), pow_succ]; norm_num; linarith
  refine (h 0 1 (fun _ _ => rfl) le_rfl).trans ?_
  --> ⊢ (63 + ((5 / 4) ^ 1 - 63) * (49 / 50) ^ n) * (4 / 5) ^ d ≤ 63 * (4 / 5) ^ d
  gcongr
  --> ⊢ 63 + ((5 / 4) ^ 1 - 63) * (49 / 50) ^ n ≤ 63
  simp; /-> ⊢ (5 / 4 - 63) * (49 / 50) ^ n ≤ 0 -/ linarith [show (0 : ℝ) < (49 / 50) ^ n by positivity]

end RW

end
end

section -- Renew

/-! Expected rewards along the walk, and two renewal identities for `ν`. -/
open Finset Filter Topology Problem
set_option maxHeartbeats 200000
noncomputable section
namespace RW

def rho (l : ℤ) : ℝ := (5 / 6) ^ l
lemma rho_pos (l) : 0 < rho l := by unfold rho; /-> ⊢ 0 < (5 / 6) ^ l -/ positivity
lemma rho_add (a b) : rho (a + b) = rho a * rho b := zpow_add₀ (by simp) ..

lemma PP_rho {F η c l} (g : 0 ≤ c) (h : ∀ o, F o (nxt η o) ≤ c * rho (l + lev (mv o))) : PP F η ≤ c * (49 / 50) * rho l := by
  have := mul_nonneg g (rho_pos l).le
  --> this : 0 ≤ c * rho l
  refine PP_le (fun s => c * rho (l + s)) h ?_ ?_ <;> simp only [rho_add] <;> norm_num [rho] at this ⊢ <;> linarith

lemma geo (c : ℝ) : Tendsto (fun n : ℕ => c * (49 / 50) ^ n) atTop (𝓝 0) := by
  simpa using (tendsto_pow_atTop_nhds_zero_of_lt_one (r := (49 / 50 : ℝ)) (by norm_num) (by norm_num)).const_mul c

def Sm {S} (l : S → ℤ) (c : ℝ) (W : S → Cfg → ℝ) : Prop := ∀ u η, |W u η| ≤ c * rho (l u)
section
variable {S : Type} {l : S → ℤ} {c : ℝ} {W : S → Cfg → ℝ}
lemma Sm.nonneg (h : Sm l c W) (u : S) : 0 ≤ c := nonneg_of_mul_nonneg_left ((abs_nonneg _).trans (h u 0)) (rho_pos _)
lemma Sm.bdd (h : Sm l c W) (u) : Bdd (W u) := ⟨_, h u⟩
lemma abs_ind_mul {p} {x c : ℝ} (h : |x| ≤ c) : |ind p * x| ≤ c := by
  by_cases g : p <;> simp [g, h, (abs_nonneg _).trans h]

lemma Sm.fix (h : Sm l c W) (p : S → Prop) (s : S → ℕ → S) (hs : ∀ u o, p u → l (s u o) = l u + lev (mv o)) :
    ∃ V, (∃ c, Sm l c V) ∧ ∀ u η, V u η = W u η + ind (p u) * PP (fun o => V (s u o)) η := by
  let H (n : ℕ) : S → Cfg → ℝ := n.rec W fun _ V u η => ind (p u) * PP (fun o => V (s u o)) η
  have b (n : ℕ) : Sm l (c * (49 / 50) ^ n) (H n) := by
    induction n with
    --> ⊢ Sm l (c * (49 / 50) ^ 0) (H 0)
    | zero => simpa
    | succ n ih =>
      --> ih : Sm l (c * (49 / 50) ^ n) (H n)  ⊢ Sm l (c * (49 / 50) ^ (n + 1)) (H (n + 1))
      intro u η
      --> u : S;  η : Cfg  ⊢ |H (n + 1) u η| ≤ c * (49 / 50) ^ (n + 1) * rho (l u)
      have := h.nonneg u; have := rho_pos (l u)
      --> this✝ : 0 ≤ c;  this : 0 < rho (l u)
      by_cases g : p u
      --> g : p u
      · rw [pow_succ, ← mul_assoc]
        --> ⊢ |H (n + 1) u η| ≤ c * (49 / 50) ^ n * (49 / 50) * rho (l u)
        exact abs_ind_mul ((abs_PP ..).trans (PP_rho (ih.nonneg u) fun o => hs u o g ▸ ih ..))
      --> g : ¬p u
      · simp [H, g]; /-> ⊢ 0 ≤ c * (49 / 50) ^ (n + 1) * rho (l u) -/ positivity
  have t (u) := ((hasSum_geometric_of_lt_one (r := 49 / 50) (by norm_num) (by norm_num)).mul_left c).mul_right (rho (l u))
  --> t : ∀ (u : S), HasSum (fun i => c * (49 / 50) ^ i * rho (l u)) (c * (1 - 49 / 50)⁻¹ * rho (l u))
  have m (u η) : Summable (H · u η) := (t u).summable.of_norm_bounded (b · u η)
  refine ⟨fun u η => ∑' n, H n u η, ⟨_, fun u η => tsum_of_norm_bounded (f := (H · u η)) (t u) (b · u η)⟩, fun u η => ?_⟩
  --> u : S;  η : Cfg
  --> ⊢ (fun u η => ∑' (n : ℕ), H n u η) u η = W u η + ind (p u) * PP (fun o => (fun u η => ∑' (n : ℕ), H n u η) (s u o)) η
  exact (m u η).tsum_eq_zero_add.trans (congrArg _ ((hasSum_sum fun o _ => (m ..).hasSum.mul_left _).mul_left _).tsum_eq)

/-- The maximum principle. -/
lemma Sm.cmp (h : Sm l c W) (B : S → ℝ) (I : S → Cfg → Prop) (hB : ∀ u η, I u η → 0 ≤ B u) (s : S → ℕ → S)
    (w : S → Cfg → ℕ → ℝ) (g : ∀ u η, I u η → W u η ≤ B u ∨
      (∀ o < 7, w u η o = 0 ∨ w u η o = pw (η 0) o ∧ l (s u o) = l u + lev (mv o) ∧ I (s u o) (nxt η o)) ∧
      W u η - B u ≤ ∑ o ∈ range 7, w u η o * (W (s u o) (nxt η o) - B (s u o))) (u η) (i : I u η) : W u η ≤ B u := by
  refine sub_nonpos.1 (ge_of_tendsto' (zero_mul (rho (l u)) ▸ (geo c).mul_const _) fun n => ?_)
  --> n : ℕ  ⊢ W u η - B u ≤ c * (49 / 50) ^ n * rho (l u)
  have := h.nonneg u
  --> this : 0 ≤ c
  have z (n k) : 0 ≤ c * (49 / 50) ^ (n : ℕ) * rho k := mul_nonneg (by positivity) (rho_pos _).le
  induction n generalizing u η with
  --> ⊢ W u η - B u ≤ c * (49 / 50) ^ 0 * rho (l u)
  | zero => linarith [hB u η i, le_of_abs_le (h u η)]
  | succ n ih =>
    --> ih : ∀ (u : S) (η : Cfg), I u η → W u η - B u ≤ c * (49 / 50) ^ n * rho (l u)
    --> ⊢ W u η - B u ≤ c * (49 / 50) ^ (n + 1) * rho (l u)
    rcases g u η i with a | ⟨a, b⟩
    --> a : W u η ≤ B u
    · linarith [z (n + 1) (l u)]
    --> a : ∀ o < 7, w u η o = 0 ∨ w u η o = pw (η 0) o ∧ l (s u o) = l u + lev (mv o) ∧ I (s u o) (nxt η o)
    --> b : W u η - B u ≤ ∑ o ∈ range 7, w u η o * (W (s u o) (nxt η o) - B (s u o))
    rw [pow_succ, ← mul_assoc]
    --> ⊢ W u η - B u ≤ c * (49 / 50) ^ n * (49 / 50) * rho (l u)
    refine b.trans ((sum_le_sum fun o m => ?_).trans
      (PP_rho (η := η) (F := fun o _ => c * (49 / 50) ^ n * rho (l u + lev (mv o))) (by positivity) fun _ => le_rfl))
    --> o : ℕ;  m : o ∈ range 7
    --> ⊢ w u η o * (W (s u o) (nxt η o) - B (s u o)) ≤ pw (η 0) o * (fun o x => c * (49 / 50) ^ n * rho (l u + lev (mv o))) o (nxt η o)
    rcases a o (mem_range.1 m) with e | ⟨e, f, j⟩ <;> rw [e]
    --> e : w u η o = 0  ⊢ 0 * (W (s u o) (nxt η o) - B (s u o)) ≤ …
    · simpa using mul_nonneg (pw_nonneg ..) (z ..)
    --> e : w u η o = pw (η 0) o;  f : l (s u o) = l u + lev (mv o);  j : I (s u o) (nxt η o)
    --> ⊢ pw (η 0) o * (W (s u o) (nxt η o) - B (s u o)) ≤ …
    · exact mul_le_mul_of_nonneg_left ((ih _ _ j).trans (by rw [f])) (pw_nonneg ..)
end

/-- `W u` is the expected sum of `H` along the walk from `u`. -/
def Wk (H W : Site → Cfg → ℝ) : Prop := (∃ c, Sm lev c W) ∧ ∀ u η, W u η = H u η + PP (fun o => W (u + mv o)) η
lemma Wk.zero : Wk 0 0 := ⟨⟨0, by simp [Sm]⟩, by simp [PP]⟩
variable {K G H : Cfg → ℝ} {W W' J J' : Site → Cfg → ℝ}

lemma Bdd.sm (h : Bdd K) : ∃ c, Sm lev c fun u η => ind (u = 0) * K η := h.imp fun c h u η => by
  --> ⊢ |(fun u η => ind (u = 0) * K η) u η| ≤ c * rho (lev u)
  by_cases g : u = 0
  --> g : u = 0
  · simp [g, rho, h]
  --> g : ¬u = 0
  · simp [g, rho_pos, (abs_nonneg _).trans (h 0)]

lemma exists_wk (K) : ∃ W, (∀ u, Bdd (W u)) ∧ (Bdd K → Wk (fun u η => ind (u = 0) * K η) W) := by
  by_cases h : Bdd K
  swap; /-> h : ¬Bdd K -/ exact ⟨0, fun _ => .const 0, by simp [h]⟩
  --> h : Bdd K
  obtain ⟨W, a, b⟩ := h.sm.choose_spec.fix (fun _ => True) (· + mv ·) (by simp)
  --> W : Site → Cfg → ℝ;  a : ∃ c, Sm lev c W
  --> b : ∀ (u : Site) (η : Cfg), W u η = ind (u = 0) * K η + ind True * PP (fun o => W (u + mv o)) η
  exact ⟨W, a.choose_spec.bdd, fun _ => ⟨a, by simpa using b⟩⟩
def wk (K : Cfg → ℝ) := (exists_wk K).choose
lemma wk_bdd (K u) : Bdd (wk K u) := (exists_wk K).choose_spec.1 u
lemma wk_spec (K) (b : Bdd K := by bdd) : Wk (fun u η => ind (u = 0) * K η) (wk K) := (exists_wk K).choose_spec.2 b
macro_rules | `(tactic| bdd_atom) => `(tactic| apply wk_bdd)

lemma wk_sum (s : Finset ℕ) (c : ℕ → ℝ) (x : ℕ → Site) {K : ℕ → Cfg → ℝ} (b : ∀ i, Bdd (K i)) :
    Wk (fun u η => ∑ i ∈ s, c i * (ind (u + x i = 0) * K i η)) fun u η => ∑ i ∈ s, c i * wk (K i) (u + x i) η := by
  choose d h using fun i => (wk_spec _ (b i)).1
  --> d : ℕ → ℝ;  h : ∀ (i : ℕ), Sm lev (d i) (wk (K i))
  refine ⟨⟨∑ i ∈ s, |c i| * (d i * rho (lev (x i))), fun u η => ?_⟩, fun u η => ?_⟩
  --> u : Site;  η : Cfg
  --> ⊢ |(fun u η => ∑ i ∈ s, c i * wk (K i) (u + x i) η) u η| ≤ (∑ i ∈ s, |c i| * (d i * rho (lev (x i)))) * rho (lev u)
  · grw [abs_sum_le_sum_abs, sum_mul]; refine sum_le_sum fun i _ => ?_
    --> i : ℕ;  x✝ : i ∈ s  ⊢ |c i * wk (K i) (u + x i) η| ≤ |c i| * (d i * rho (lev (x i))) * rho (lev u)
    grw [abs_mul, h i _ η, lev_add, rho_add]; /-> ⊢ |c i| * (d i * (rho (lev u) * rho (lev (x i)))) ≤ |c i| * (d i * rho (lev (x i))) * rho (lev u) -/ linarith
  --> u : Site;  η : Cfg
  --> ⊢ (fun u η => ∑ i ∈ s, c i * wk (K i) (u + x i) η) u η = … u η + PP (fun o => (fun u η => ∑ i ∈ s, c i * wk (K i) (u + x i) η) (u + mv o)) η
  simp only [PP, mul_sum]; rw [sum_comm, ← sum_add_distrib]; refine sum_congr rfl fun i _ => ?_
  --> i : ℕ;  x✝ : i ∈ s
  --> ⊢ c i * wk (K i) (u + x i) η = c i * (ind (u + x i = 0) * K i η) + ∑ x_1 ∈ range 7, pw (η 0) x_1 * (c i * wk (K i) (u + mv x_1 + x i) (nxt η x_1))
  rw [(wk_spec _ (b i)).2]; /-> ⊢ c i * ((fun u η => ind (u = 0) * K i η) (u + x i) η + PP (fun o => wk (K i) (u + x i + mv o)) η) = … -/ simp only [PP, mul_add, mul_sum, add_right_comm u, mul_left_comm]

lemma Wk.cmp (a : Wk J W) (b : Wk J' W') (I : Site → Cfg → Prop) (h : ∀ u η, I u η →
    J u η + PP (fun o η => ind (¬I (u + mv o) η) * (W (u + mv o) η - W' (u + mv o) η)) η ≤ J' u η) {u η} (i : I u η) : W u η ≤ W' u η := by
  obtain ⟨⟨c, x⟩, a⟩ := a; obtain ⟨⟨d, y⟩, b⟩ := b
  --> a : ∀ (u : Site) (η : Cfg), W u η = J u η + PP (fun o => W (u + mv o)) η;  c : ℝ;  x : Sm lev c W
  --> b : ∀ (u : Site) (η : Cfg), W' u η = J' u η + PP (fun o => W' (u + mv o)) η;  d : ℝ;  y : Sm lev d W'
  have s : Sm lev (c + d) fun u η => W u η - W' u η := fun u η => by grw [abs_sub, x u η, y u η, add_mul]
  refine sub_nonpos.1 (s.cmp 0 I (by simp) (· + mv ·) (fun u η o => pw (η 0) o * ind (I (u + mv o) (nxt η o)))
    (fun u η i => .inr ⟨fun o _ => by unfold ind; split <;> simp [‹_›], ?_⟩) u η i)
  --> i✝ : I u✝ η✝
  --> ⊢ W u η - W' u η - 0 u ≤ ∑ o ∈ range 7, pw (η 0) o * ind (I (u + mv o) (nxt η o)) * (W (u + mv o) (nxt η o) - W' (u + mv o) (nxt η o) - 0 (u + mv o))
  have e (p) : ind (¬p) = 1 - ind p := by by_cases h : p <;> simp [h]
  replace h := h u η i
  --> h : J u η + PP (fun o η => (ind ¬I (u + mv o) η) * (W (u + mv o) η - W' (u + mv o) η)) η ≤ J' u η
  rw [a, b]; simp [PP, e, sub_mul, mul_sub, mul_assoc] at h ⊢; linarith

lemma wk_nonneg (b : Bdd K) (h : ∀ η, 0 ≤ K η) (u η) : 0 ≤ wk K u η :=
  Wk.zero.cmp (wk_spec K) (fun _ _ => True) (by simp [PP, mul_nonneg, ind_nonneg, h]) trivial

lemma wk_le (h : Bdd K) {s} (z : 0 ≤ s) (k : ∀ η, K η ≤ s) (u η) : wk K u η ≤ s * (5 * (2 / 3) ^ (lev u).toNat) := by
  obtain ⟨⟨c, b⟩, h⟩ := wk_spec K
  --> h : ∀ (u : Site) (η : Cfg), wk K u η = (fun u η => ind (u = 0) * K η) u η + PP (fun o => wk K (u + mv o)) η
  --> c : ℝ;  b : Sm lev c (wk K)
  let f (l : ℤ) : ℝ := 5 * (2 / 3) ^ l.toNat
  refine b.cmp (fun u => s * f (lev u)) (fun _ _ => True) (fun _ _ _ => by positivity) (· + mv ·) (fun _ η => pw (η 0))
    (fun u η _ => .inr ⟨by simp, ?_⟩) u η trivial
  --> x✝ : True
  --> ⊢ wk K u η - s * f (lev u) ≤ ∑ o ∈ range 7, pw (η 0) o * (wk K (u + mv o) (nxt η o) - s * f (lev (u + mv o)))
  have a : ind (u = 0) * K η ≤ ind (lev u = 0) * s :=
    (mul_le_mul_of_nonneg_left (k η) (ind_nonneg _)).trans (mul_le_mul_of_nonneg_right (ind_mono (congrArg lev)) z)
  have e (l) : ind (l = 0) + (7 + sg (η 0)) / 10 * f (l + 1) + (3 - sg (η 0)) / 10 * f (l + -1) ≤ f l := by
    have := (abs_le.1 (abs_sg (η 0))).1
    --> this : -1 ≤ sg (η 0)
    obtain g | rfl | g : l ≠ 0 ∧ (l + 1).toNat = 0 ∧ (l + -1).toNat = 0 ∧ l.toNat = 0 ∨ l = 0 ∨
      l ≠ 0 ∧ (l + 1).toNat = (l + -1).toNat + 2 ∧ l.toNat = (l + -1).toNat + 1 := by omega
    · simp [f, g]; /-> ⊢ (7 + sg (η 0)) / 10 * 5 + (3 - sg (η 0)) / 10 * 5 ≤ 5 -/ linarith
    --> ⊢ ind (0 = 0) + (7 + sg (η 0)) / 10 * f (0 + 1) + (3 - sg (η 0)) / 10 * f (0 + -1) ≤ f 0
    · simp [f]; /-> ⊢ 1 + (7 + sg (η 0)) / 10 * (5 * (2 / 3)) + (3 - sg (η 0)) / 10 * 5 ≤ 5 -/ linarith
    · simp [f, g, pow_add]; /-> ⊢ (7 + sg (η 0)) / 10 * (5 * ((2 / 3) ^ (l + -1).toNat * (2 / 3) ^ 2)) + (3 - sg (η 0)) / 10 * (5 * (2 / 3) ^ (l + -1).toNat) ≤ 5 * ((2 / 3) ^ (l + -1).toNat * (2 / 3)) -/ nlinarith [show (0 : ℝ) < (2 / 3) ^ (l + -1).toNat by positivity]
  simp only [mul_sub, sum_sub_distrib, h u η, PP, lev_add, sum_lev _ fun x => s * f (lev u + x)]
  --> ⊢ ind (u = 0) * K η + ∑ x ∈ range 7, pw (η 0) x * wk K (u + mv x) (nxt η x) - s * f (lev u) ≤ ∑ x ∈ range 7, pw (η 0) x * wk K (u + mv x) (nxt η x) - ((7 + sg (η 0)) / 10 * (s * f (lev u + 1)) + (3 - sg (η 0)) / 10 * (s * f (lev u + -1)))
  nlinarith [e (lev u)]

lemma nxt_rev {η : Cfg} {o} (l : o < 7) (h : pw (η 0) o ≠ 0) (x) :
    nxt η o (x - mv o) % 4 ≠ 0 ↔ η x % 4 ≠ 0 ∨ x = 0 ∧ code o % 4 ≠ 0 := by
  have := (pw_star (η 0) l).resolve_left h
  --> this : η 0 % 4 = 0 ∨ code o % 4 = 0
  by_cases g : x = 0 <;> simp [nxt, sh, put, g]; /-> g : x = 0  ⊢ ¬(η 0 + code o) % 4 = 0 ↔ ¬η 0 % 4 = 0 ∨ ¬code o % 4 = 0 -/ omega

/-- A revealed site keeps its kind. -/
lemma Wk.keep (a : Wk J W) (b : Wk J' W') (x u) (η : Cfg) (z : η (x - u) % 4 ≠ 0)
    (h : ∀ v (ξ : Cfg), ξ (x - v) % 4 = η (x - u) % 4 → J v ξ ≤ J' v ξ) : W u η ≤ W' u η := by
  refine a.cmp b (fun v ξ => ξ (x - v) % 4 = η (x - u) % 4) (fun v ξ i => ?_) rfl
  --> v : Site;  ξ : Cfg;  i : ξ (x - v) % 4 = η (x - u) % 4
  --> ⊢ J v ξ + PP (fun o η_1 => (ind ¬η_1 (x - (v + mv o)) % 4 = η (x - u) % 4) * (W (v + mv o) η_1 - W' (v + mv o) η_1)) ξ ≤ J' v ξ
  rw [PP, sum_eq_zero fun o m => ?_, add_zero]; /-> ⊢ J v ξ ≤ J' v ξ -/ exact h v ξ i
  --> o : ℕ;  m : o ∈ range 7
  --> ⊢ pw (ξ 0) o * ((ind ¬nxt ξ o (x - (v + mv o)) % 4 = η (x - u) % 4) * (W (v + mv o) (nxt ξ o) - W' (v + mv o) (nxt ξ o))) = 0
  obtain g | g := pw_star (ξ 0) (mem_range.1 m); /-> g : pw (ξ 0) o = 0 -/ simp [g]
  --> g : ξ 0 % 4 = 0 ∨ code o % 4 = 0
  rw [ind_neg]; /-> ⊢ pw (ξ 0) o * (0 * (W (v + mv o) (nxt ξ o) - W' (v + mv o) (nxt ξ o))) = 0 -/ simp
  --> ⊢ ¬¬nxt ξ o (x - (v + mv o)) % 4 = η (x - u) % 4
  simp only [nxt, sh, put, ← sub_sub, sub_add_cancel]; split <;> rename_i e; rw [e] at i ⊢; omega; /-> e : ¬x - v = 0  ⊢ ¬¬(ξ (x - v) + 0) % 4 = η (x - u) % 4 -/ omega

def Rv (W : Site → Cfg → ℝ) (u : Site) : Cfg → ℝ := PP fun o η => ind (code o % 4 ≠ 0) * W (u + mv o) η
lemma Rv_bdd (b : ∀ u, Bdd (W u)) (u) : Bdd (Rv W u) := by unfold Rv; /-> ⊢ Bdd (PP fun o η => ind (code o % 4 ≠ 0) * W (u + mv o) η) -/ bdd
macro_rules | `(tactic| bdd_atom) => `(tactic| (apply Rv_bdd; intro))
def Un (X : Finset Site) (u : Site) (η : Cfg) : Prop := ∀ x ∈ X, η (x - u) % 4 = 0
lemma un_nxt {η : Cfg} {o} (l : o ∈ range 7) (h : pw (η 0) o ≠ 0) (X u) :
    Un X (u + mv o) (nxt η o) ↔ Un X u η ∧ (u ∈ X → code o % 4 = 0) := by
  have := (nxt_rev (mem_range.1 l) h <| · - u)
  --> this : ∀ (x : Site), nxt η o (x - u - mv o) % 4 ≠ 0 ↔ η (x - u) % 4 ≠ 0 ∨ x - u = 0 ∧ code o % 4 ≠ 0
  simp only [Un, ← sub_sub, sub_eq_zero] at this ⊢
  --> this : ∀ (x : Site), nxt η o (x - u - mv o) % 4 ≠ 0 ↔ η (x - u) % 4 ≠ 0 ∨ x = u ∧ code o % 4 ≠ 0
  --> ⊢ (∀ x ∈ X, nxt η o (x - u - mv o) % 4 = 0) ↔ (∀ x ∈ X, η (x - u) % 4 = 0) ∧ (u ∈ X → code o % 4 = 0)
  simp only [fun x => not_not.symm.trans (this x).not, not_or, not_and, not_not, imp_and, forall_and]
  --> ⊢ ((∀ x ∈ X, η (x - u) % 4 = 0) ∧ ∀ x ∈ X, x = u → code o % 4 = 0) ↔ …
  exact and_congr_right' ⟨fun h m => h u m rfl, fun h _ m e => h (e ▸ m)⟩

/-- Splitting by which site of `X` will be revealed first. -/
lemma Wk.split (a : Wk J W) (s : Finset ℕ) (x : ℕ → Site) (z : ∀ u η, 0 ≤ Rv W u η) (h : ∀ u η, Un (s.image x) u η → J u η ≤ 0)
    {u η} (i : Un (s.image x) u η) : W u η ≤ ∑ i ∈ s, wk (fun η => ind (Un (s.image x) (x i) η) * Rv W (x i) η) (u + -x i) η := by
  have b := a.1.choose_spec.bdd
  --> b : ∀ (u : Site), Bdd (W u)
  generalize e : s.image x = X at *
  --> X : Finset Site;  e : image x s = X;  h : ∀ (u : Site) (η : Cfg), Un X u η → J u η ≤ 0;  i : Un X u η
  --> ⊢ W u η ≤ ∑ i ∈ s, wk (fun η => ind (Un X (x i) η) * Rv W (x i) η) (u + -x i) η
  replace b (i) : Bdd fun η => ind (Un X (x i) η) * Rv W (x i) η := by bdd
  replace z (i η) := mul_nonneg (ind_nonneg (Un X (x i) η)) (z (x i) η)
  --> z : ∀ (i : ℕ) (η : Cfg), 0 ≤ ind (Un X (x i) η) * Rv W (x i) η
  have w := wk_sum s 1 (-x ·) b
  --> w : Wk (fun u η => ∑ i ∈ s, 1 i * (ind (u + -x i = 0) * (ind (Un X (x i) η) * Rv W (x i) η))) fun u η => ∑ i ∈ s, 1 i * wk (fun η => ind (Un X (x i) η) * Rv W (x i) η) (u + -x i) η
  simp only [Pi.one_apply, one_mul] at w
  --> w : Wk (fun u η => ∑ x_1 ∈ s, ind (u + -x x_1 = 0) * (ind (Un X (x x_1) η) * Rv W (x x_1) η)) fun u η => ∑ x_1 ∈ s, wk (fun η => ind (Un X (x x_1) η) * Rv W (x x_1) η) (u + -x x_1) η
  refine a.cmp w (Un X) (fun u η i => add_le_of_nonpos_of_le (h u η i) (le_trans (b := ind (u ∈ X) * Rv W u η) ?_ ?_)) i
  --> i✝ : Un X u✝ η✝
  --> ⊢ PP (fun o η => (ind ¬Un X (u + mv o) η) * (W (u + mv o) η - ∑ x_1 ∈ s, wk (fun η => ind (Un X (x x_1) η) * Rv W (x x_1) η) (u + mv o + -x x_1) η)) η ≤ ind (u ∈ X) * Rv W u η
  · rw [Rv, PP, PP, mul_sum]; refine sum_le_sum fun o m => ?_
    --> o : ℕ;  m : o ∈ range 7
    --> ⊢ pw (η 0) o * ((ind ¬Un X (u + mv o) (nxt η o)) * (W (u + mv o) (nxt η o) - ∑ x_1 ∈ s, wk … (u + mv o + -x x_1) (nxt η o))) ≤ ind (u ∈ X) * (pw (η 0) o * (ind (code o % 4 ≠ 0) * W (u + mv o) (nxt η o)))
    by_cases g : pw (η 0) o = 0; /-> g : pw (η 0) o = 0 -/ simp [g]
    --> g : ¬pw (η 0) o = 0
    by_cases x : u ∈ X <;> by_cases y : code o % 4 = 0 <;> simp [un_nxt m g, i, x, y, mul_sub]
    --> e : image x✝ s = X;  b : ∀ (i : ℕ), Bdd fun η => ind (Un X (x✝ i) η) * Rv W (x✝ i) η
    --> z : ∀ (i : ℕ) (η : Cfg), 0 ≤ ind (Un X (x✝ i) η) * Rv W (x✝ i) η
    --> w : Wk (fun u η => ∑ x ∈ s, ind (u + -x✝ x = 0) * (ind (Un X (x✝ x) η) * Rv W (x✝ x) η)) fun u η => ∑ x ∈ s, wk (fun η => ind (Un X (x✝ x) η) * Rv W (x✝ x) η) (u + -x✝ x) η
    --> x : u ∈ X;  y : ¬code o % 4 = 0
    --> ⊢ 0 ≤ pw (η 0) o * ∑ x ∈ s, wk (fun η => ind (Un X (x✝ x) η) * Rv W (x✝ x) η) (u + mv o + -x✝ x) (nxt η o)
    exact mul_nonneg (pw_nonneg ..) (sum_nonneg fun i _ => wk_nonneg (b i) (z i) ..)
  --> i✝ : Un X u✝ η✝
  --> ⊢ ind (u ∈ X) * Rv W u η ≤ ∑ x_1 ∈ s, ind (u + -x x_1 = 0) * (ind (Un X (x x_1) η) * Rv W (x x_1) η)
  replace z (i) (_ : i ∈ s) := mul_nonneg (ind_nonneg (u + -x i = 0)) (z i η)
  --> z : ∀ i ∈ s, 0 ≤ ind (u + -x i = 0) * (ind (Un X (x i) η) * Rv W (x i) η)
  by_cases m : u ∈ X
  --> m : u ∈ X
  · obtain ⟨j, l, rfl⟩ := mem_image.1 (e ▸ m); /-> i✝ : Un X u η✝;  j : ℕ;  l : j ∈ s;  i : Un X (x j) η;  z : ∀ i ∈ s, 0 ≤ ind (x j + -x i = 0) * (ind (Un X (x i) η) * Rv W (x i) η);  m : x j ∈ X  ⊢ ind (x j ∈ X) * Rv W (x j) η ≤ ∑ x_1 ∈ s, ind (x j + -x x_1 = 0) * (ind (Un X (x x_1) η) * Rv W (x x_1) η) -/ exact le_trans (by simp [i, m]) (single_le_sum z l)
  --> m : u ∉ X
  · simpa [m] using sum_nonneg z

lemma Rv_zero (W u) {η : Cfg} (h : η 0 % 4 ≠ 0) : Rv W u η = 0 := by
  unfold Rv PP; refine sum_eq_zero fun o m => ?_
  --> o : ℕ;  m : o ∈ range 7
  --> ⊢ pw (η 0) o * (fun o η => ind (code o % 4 ≠ 0) * W (u + mv o) η) o (nxt η o) = 0
  rcases pw_star (η 0) (mem_range.1 m) with g | g | g <;> simp_all

lemma nu_ind_mul {p : Cfg → Prop} {c} (h : ∀ η, |K η| ≤ c) : |ν fun η => ind (p η) * K η| ≤ c * ν fun η => ind (p η) := by
  rw [← nu_mul]; /-> ⊢ |ν fun η => ind (p η) * K η| ≤ ν fun η => c * ind (p η) -/ exact nu_abs fun η => by by_cases g : p η <;> simp [g, h]

lemma rev_step (X u) (K : Cfg → ℝ) : P (fun η => ind (¬Un X u η) * K η) = fun η => ∑ o ∈ range 7,
    (ind (¬Un X (u - mv o) η) + ind (u - mv o ∈ X) * ind (Un X (u - mv o) η) * ind (code o % 4 ≠ 0)) *
      (pw (η 0) o * K (nxt η o)) := by
  ext η; dsimp only [P, PP, LinearMap.coe_mk, AddHom.coe_mk]; refine sum_congr rfl fun o m => ?_
  --> η : Cfg;  o : ℕ;  m : o ∈ range 7  ⊢ pw (η 0) o * ((ind ¬Un X u (nxt η o)) * K (nxt η o)) = …
  by_cases g : pw (η 0) o = 0
  --> g : pw (η 0) o = 0
  · simp [g]
  --> g : ¬pw (η 0) o = 0
  obtain ⟨u, rfl⟩ := add_right_surjective (mv o) u
  --> ⊢ pw (η 0) o * ((ind ¬Un X ((fun x => x + mv o) u) (nxt η o)) * K (nxt η o)) = ((ind ¬Un X ((fun x => x + mv o) u - mv o) η) + ind ((fun x => x + mv o) u - mv o ∈ X) * ind (Un X ((fun x => x + mv o) u - mv o) η) * ind (code o % 4 ≠ 0)) * (pw (η 0) o * K (nxt η o))
  rw [mul_left_comm]; refine congrArg (· * _) ?_
  --> ⊢ (ind ¬Un X ((fun x => x + mv o) u) (nxt η o)) = (ind ¬Un X ((fun x => x + mv o) u - mv o) η) + ind ((fun x => x + mv o) u - mv o ∈ X) * ind (Un X ((fun x => x + mv o) u - mv o) η) * ind (code o % 4 ≠ 0)
  by_cases a : u ∈ X <;> by_cases b : code o % 4 = 0 <;> by_cases c : Un X u η <;> simp [un_nxt m g, a, b, c]

def Sup (n : ℕ) (H : Site → Cfg → ℝ) : Prop := ∀ u ∉ Problem.box n, H u = 0
def Ph (H : Site → Cfg → ℝ) (u : Site) : Cfg → ℝ := PP fun o => H (u + mv o)
lemma Sup.mv {n} (h : Sup n W) {u} (g : u ∉ Problem.box (n + 1)) (o) : W (u + mv o) = 0 := h _ <| by
  --> ⊢ u + RW.mv o ∉ Problem.box n
  unfold RW.mv; /-> ⊢ (u + if o < 2 then (0, 1) else if o < 4 then (1, 0) else if o < 6 then (-1, 0) else (0, -1)) ∉ Problem.box n -/ split_ifs <;> simp [Problem.box, Prod.le_def] at g ⊢ <;> omega
def Psi (X : Finset Site) (H : Site → Cfg → ℝ) : ℝ := ∑' u, ν fun η => ind (¬Un X u η) * H u η
def Theta (X : Finset Site) (W : Site → Cfg → ℝ) : ℝ := ∑ u ∈ X, ν fun η => ind (Un X u η) * Rv W u η

lemma Psi_step {n} (h : Sup n W) (b : ∀ u, Bdd (W u)) (X) : Psi X W = Psi X (Ph W) + Theta X W := by
  let f (o u) := ν fun η => (ind (¬Un X u η) + ind (u ∈ X) * ind (Un X u η) * ind (code o % 4 ≠ 0)) *
    (pw (η 0) o * W (u + mv o) (nxt η o))
  have s (o) : Summable (f o) := summable_of_ne_finset_zero (s := Problem.box (n + 1)) fun u g => by simp [f, h.mv g, nu_const]
  have t : Summable fun u => ν fun η => ind (¬Un X u η) * Ph W u η :=
    summable_of_ne_finset_zero (s := Problem.box (n + 1)) fun u g => by simp [Ph, PP, h.mv g, nu_const]
  have r : HasSum (fun u => ind (u ∈ X) * ν fun η => ind (Un X u η) * Rv W u η) _ :=
    hasSum_sum_of_ne_finset_zero (s := X) fun u g => by simp [g]
  --> r : HasSum (fun u => ind (u ∈ X) * ν fun η => ind (Un X u η) * Rv W u η) (∑ b ∈ X, ind (b ∈ X) * ν fun η => ind (Un X b η) * Rv W b η)
  refine (tsum_congr fun u => ?_).trans ((hasSum_sum (s := range 7) fun o _ => (Equiv.subRight (mv o)).hasSum_iff.2 (s o).hasSum).tsum_eq.trans ?_)
  --> u : Site  ⊢ (ν fun η => (ind ¬Un X u η) * W u η) = ∑ i ∈ range 7, (f i ∘ ⇑(Equiv.subRight (mv i))) u
  · rw [← nu_P (by bdd), rev_step, nu_sum]; /-> ⊢ (∑ i ∈ range 7, ν fun η => ((ind ¬Un X (u - mv i) η) + ind (u - mv i ∈ X) * ind (Un X (u - mv i) η) * ind (code i % 4 ≠ 0)) * (pw (η 0) i * W u (nxt η i))) = … -/ simp [f]
  --> ⊢ ∑ i ∈ range 7, ∑' (b : Site), f i b = Psi X (Ph W) + Theta X W
  rw [← Summable.tsum_finsetSum fun o _ => s o]
  --> ⊢ ∑' (b : Site), ∑ i ∈ range 7, f i b = Psi X (Ph W) + Theta X W
  refine (tsum_congr fun u => ?_).trans ((t.hasSum.add r).tsum_eq.trans (congrArg _ (sum_congr rfl fun u m => by simp [m])))
  --> u : Site
  --> ⊢ ∑ i ∈ range 7, f i u = (ν fun η => (ind ¬Un X u η) * Ph W u η) + ind (u ∈ X) * ν fun η => ind (Un X u η) * Rv W u η
  simp only [f, ← nu_sum, ← nu_mul, ← nu_add, Ph, Rv, PP, mul_sum, ← sum_add_distrib]
  --> ⊢ (ν fun η => ∑ i ∈ range 7, ((ind ¬Un X u η) + ind (u ∈ X) * ind (Un X u η) * ind (code i % 4 ≠ 0)) * (pw (η 0) i * W (u + mv i) (nxt η i))) = ν fun η => ∑ x ∈ range 7, ((ind ¬Un X u η) * (pw (η 0) x * W (u + mv x) (nxt η x)) + ind (u ∈ X) * (ind (Un X u η) * (pw (η 0) x * (ind (code x % 4 ≠ 0) * W (u + mv x) (nxt η x)))))
  exact congrArg ν (funext fun η => sum_congr rfl fun o _ => by ring)

lemma nu_rev (X u) : ν (fun η => ind (¬Un X u η)) ≤ ∑ x ∈ X, 63 * rho (lev (x - u)) := by
  grw [nu_mono (G := fun η => ∑ x ∈ X, ind (η (x - u) % 4 ≠ 0)) fun η => by
    --> η : Cfg  ⊢ (ind ¬Un X u η) ≤ ∑ x ∈ X, ind (η (x - u) % 4 ≠ 0)
    by_cases h : Un X u η <;> simp [h, sum_nonneg, ind_nonneg]
    --> h : ¬Un X u η  ⊢ 1 ≤ ∑ x ∈ X, ind ¬η (x - u) % 4 = 0
    obtain ⟨x, m, h⟩ := not_forall₂.1 h; exact le_trans (by simp [h]) (single_le_sum (fun _ _ => ind_nonneg _) m), nu_sum]
  --> ⊢ (∑ i ∈ X, ν fun η => ind (η (i - u) % 4 ≠ 0)) ≤ ∑ x ∈ X, 63 * rho (lev (x - u))
  refine sum_le_sum fun x _ => ?_
  --> x : Site;  x✝ : x ∈ X  ⊢ (ν fun η => ind (η (x - u) % 4 ≠ 0)) ≤ 63 * rho (lev (x - u))
  rcases le_total 0 (lev (x - u)) with g | g
  --> g : 0 ≤ lev (x - u)
  · refine (nu_mono fun η => ind_mono fun (r : η (x - u) % 4 ≠ 0) (c : Clear _ η) => r (by rw [c _ le_rfl])).trans ((nu_unclear (lev (x - u))).trans ?_)
    --> ⊢ 63 * (4 / 5) ^ lev (x - u) ≤ 63 * rho (lev (x - u))
    gcongr; /-> ⊢ (4 / 5) ^ lev (x - u) ≤ rho (lev (x - u)) -/ exact zpow_le_zpow_left₀ g (by norm_num) (by norm_num)
  --> g : lev (x - u) ≤ 0
  · have : 1 ≤ rho (lev (x - u)) := one_le_zpow_of_nonpos₀ (by simp) (by norm_num) g
    exact nu_le (by bdd) fun η => (le_of_abs_le (abs_ind _)).trans (by linarith)

/-- Splitting by which site of `X` was revealed first. -/
theorem renew (b : Bdd K) (X) : ν (fun η => ind (¬Un X 0 η) * K η) = Theta X (wk K) := by
  obtain ⟨⟨d, w⟩, h⟩ := wk_spec K
  --> h : ∀ (u : Site) (η : Cfg), wk K u η = (fun u η => ind (u = 0) * K η) u η + PP (fun o => wk K (u + mv o)) η
  --> d : ℝ;  w : Sm lev d (wk K)
  generalize wk K = W at *
  --> W : Site → Cfg → ℝ
  --> h : ∀ (u : Site) (η : Cfg), W u η = (fun u η => ind (u = 0) * K η) u η + PP (fun o => W (u + mv o)) η
  --> w : Sm lev d W  ⊢ (ν fun η => (ind ¬Un X 0 η) * K η) = Theta X W
  obtain ⟨c, b⟩ := b.sm
  --> c : ℝ;  b : Sm lev c fun u η => ind (u = 0) * K η
  set E := ν (fun η => ind (¬Un X 0 η) * K η) - Theta X W with hE
  have p {c n W} (h : Sm lev (c * (49 / 50) ^ (n : ℕ)) W) : Sm lev (c * (49 / 50) ^ (n + 1)) (Ph W) := fun u η => by
    --> h✝ : ∀ (u : Site) (η : Cfg), W✝ u η = (fun u η => ind (u = 0) * K η) u η + PP (fun o => W✝ (u + mv o)) η
    --> w : Sm lev d W✝;  b : Sm lev c✝ fun u η => ind (u = 0) * K η
    --> hE : E = (ν fun η => (ind ¬Un X 0 η) * K η) - Theta X W✝;  n : ℕ;  h : Sm lev (c * (49 / 50) ^ n) W
    --> u : Site;  η : Cfg  ⊢ |Ph W u η| ≤ c * (49 / 50) ^ (n + 1) * rho (lev u)
    rw [pow_succ, ← mul_assoc]; /-> ⊢ |Ph W u η| ≤ c * (49 / 50) ^ n * (49 / 50) * rho (lev u) -/ exact (abs_PP ..).trans (PP_rho (h.nonneg 0) fun o => lev_add .. ▸ h ..)
  have i (n : ℕ) : ∃ H V, Sup n H ∧ Sm lev (c * (49 / 50) ^ n) H ∧ Sm lev (d * (49 / 50) ^ n) V ∧ V = H + Ph V ∧ E = Psi X H - Theta X V := by
    induction n with
    | zero =>
      --> ⊢ ∃ H V, Sup 0 H ∧ Sm lev (c * (49 / 50) ^ 0) H ∧ Sm lev (d * (49 / 50) ^ 0) V ∧ …
      refine ⟨fun u η => ind (u = 0) * K η, W, fun u g => ?_, by simpa, by simpa, funext₂ h, ?_⟩
      --> u : Site;  g : u ∉ Problem.box 0  ⊢ (fun u η => ind (u = 0) * K η) u = 0
      · ext; /-> x✝ : Cfg  ⊢ (fun u η => ind (u = 0) * K η) u x✝ = 0 x✝ -/ simp [show u ≠ 0 by rintro rfl; /-> g : 0 ∉ Problem.box 0  ⊢ False -/ exact g (by decide)]
      --> ⊢ E = (Psi X fun u η => ind (u = 0) * K η) - Theta X W
      · rw [Psi, tsum_eq_single 0 fun u g => by simp [g, nu_const]]; /-> ⊢ E = (ν fun η => (ind ¬Un X 0 η) * (ind (0 = 0) * K η)) - Theta X W -/ simp [E]
    | succ n ih =>
      --> ih : ∃ H V, Sup n H ∧ Sm lev (c * (49 / 50) ^ n) H ∧ Sm lev (d * (49 / 50) ^ n) V ∧ V = H + Ph V ∧ E = Psi X H - Theta X V
      --> ⊢ ∃ H V, Sup (n + 1) H ∧ Sm lev (c * (49 / 50) ^ (n + 1)) H ∧ Sm lev (d * (49 / 50) ^ (n + 1)) V ∧ …
      obtain ⟨H, V, s, a, v, e, f⟩ := ih
      --> H V : Site → Cfg → ℝ;  s : Sup n H;  a : Sm lev (c * (49 / 50) ^ n) H
      --> v : Sm lev (d * (49 / 50) ^ n) V;  e : V = H + Ph V;  f : E = Psi X H - Theta X V
      refine ⟨_, _, fun u g => by ext; simp [Ph, PP, s.mv g], p a, p v, (congrArg Ph e).trans ?_, ?_⟩
      --> ⊢ Ph (H + Ph V) = Ph H + Ph (Ph V)
      · ext; /-> x✝¹ : Site;  x✝ : Cfg  ⊢ Ph (H + Ph V) x✝¹ x✝ = (Ph H + Ph (Ph V)) x✝¹ x✝ -/ simp [Ph, PP, mul_add, sum_add_distrib]
      --> ⊢ E = Psi X (Ph H) - Theta X (Ph V)
      · rw [f, Psi_step s a.bdd, congrArg (Theta X) e]
        --> ⊢ Psi X (Ph H) + Theta X H - Theta X (H + Ph V) = Psi X (Ph H) - Theta X (Ph V)
        simp only [Theta, Rv, PP, Pi.add_apply, mul_add, sum_add_distrib, nu_add]; ring
  have t (k) := tendsto_pow_const_mul_const_pow_of_lt_one k (r := 49 / 50) (by norm_num) (by norm_num)
  --> t : ∀ (k : ℕ), Tendsto (fun n => ↑n ^ k * (49 / 50) ^ n) atTop (𝓝 0)
  have t := (((((t 2).add (t 1)).const_mul 4).add (t 0)).mul_const (63 * c * ∑ x ∈ X, rho (lev x))).add
    (geo (∑ u ∈ X, d * (49 / 50) * rho (lev u) * ν fun η => ind (Un X u η)))
  --> t : Tendsto (fun x => (4 * (↑x ^ 2 * (49 / 50) ^ x + ↑x ^ 1 * (49 / 50) ^ x) + ↑x ^ 0 * (49 / 50) ^ x) * (63 * c * ∑ x ∈ X, rho (lev x)) + (∑ u ∈ X, d * (49 / 50) * rho (lev u) * ν fun η => ind (Un X u η)) * (49 / 50) ^ x) atTop (𝓝 ((4 * (0 + 0) + 0) * (63 * c * ∑ x ∈ X, rho (lev x)) + 0))
  simp only [add_zero, mul_zero, zero_mul] at t
  --> t : Tendsto … atTop (𝓝 0)
  refine sub_eq_zero.1 (abs_nonpos_iff.1 (ge_of_tendsto' t fun n => ?_))
  --> n : ℕ
  --> ⊢ |(ν fun η => (ind ¬Un X 0 η) * K η) - Theta X W| ≤ (4 * (↑n ^ 2 * (49 / 50) ^ n + ↑n ^ 1 * (49 / 50) ^ n) + ↑n ^ 0 * (49 / 50) ^ n) * (63 * c * ∑ x ∈ X, rho (lev x)) + (∑ u ∈ X, d * (49 / 50) * rho (lev u) * ν fun η => ind (Un X u η)) * (49 / 50) ^ n
  obtain ⟨H, V, s, a, v, -, f⟩ := i n
  --> H V : Site → Cfg → ℝ;  s : Sup n H;  a : Sm lev (c * (49 / 50) ^ n) H
  --> v : Sm lev (d * (49 / 50) ^ n) V;  f : E = Psi X H - Theta X V
  rw [← hE, f]
  --> ⊢ |Psi X H - Theta X V| ≤ …
  refine (abs_sub ..).trans (add_le_add ?_ ?_)
  --> ⊢ |Psi X H| ≤ …
  · rw [Psi, tsum_eq_sum (s := Problem.box n) fun u g => by simp [s u g, nu_const]]
    --> ⊢ |∑ b ∈ Problem.box n, ν fun η => (ind ¬Un X b η) * H b η| ≤ …
    refine (abs_sum_le_sum_abs ..).trans ((sum_le_card_nsmul _ _ (c * (49 / 50) ^ n * 63 * ∑ x ∈ X, rho (lev x)) fun u _ => ?_).trans_eq ?_)
    --> u : Site;  x✝ : u ∈ Problem.box n
    --> ⊢ |ν fun η => (ind ¬Un X u η) * H u η| ≤ c * (49 / 50) ^ n * 63 * ∑ x ∈ X, rho (lev x)
    · refine (nu_ind_mul (a u)).trans ((mul_le_mul_of_nonneg_left (nu_rev X u) ((abs_nonneg _).trans (a u 0))).trans_eq ?_)
      --> ⊢ c * (49 / 50) ^ n * rho (lev u) * ∑ x ∈ X, 63 * rho (lev (x - u)) = …
      simp only [mul_sum]; refine sum_congr rfl fun x _ => ?_
      --> x : Site;  x✝ : x ∈ X
      --> ⊢ c * (49 / 50) ^ n * rho (lev u) * (63 * rho (lev (x - u))) = c * (49 / 50) ^ n * 63 * rho (lev x)
      rw [show lev x = lev u + lev (x - u) by simp, rho_add]; /-> ⊢ … = c * (49 / 50) ^ n * 63 * (rho (lev u) * rho (lev (x - u))) -/ ring
    --> ⊢ #(Problem.box n) • (c * (49 / 50) ^ n * 63 * ∑ x ∈ X, rho (lev x)) = …
    · rw [Problem.box, card_product, Int.card_Icc, show (n + 1 - -n : ℤ).toNat = 2 * n + 1 by omega]; simp; /-> ⊢ (2 * ↑n + 1) * (2 * ↑n + 1) * … = (4 * (↑n ^ 2 * (49 / 50) ^ n + ↑n * (49 / 50) ^ n) + (49 / 50) ^ n) * (63 * c * ∑ x ∈ X, rho (lev x)) -/ ring
  --> ⊢ |Theta X V| ≤ (∑ u ∈ X, d * (49 / 50) * rho (lev u) * ν fun η => ind (Un X u η)) * (49 / 50) ^ n
  · rw [sum_mul]
    --> ⊢ |Theta X V| ≤ ∑ i ∈ X, (d * (49 / 50) * rho (lev i) * ν fun η => ind (Un X i η)) * (49 / 50) ^ n
    refine (abs_sum_le_sum_abs ..).trans (sum_le_sum fun u _ => (nu_ind_mul fun η => (abs_PP ..).trans
      (PP_rho (l := lev u) (v.nonneg 0) fun o => abs_ind_mul (lev_add .. ▸ v ..))).trans_eq (by ring))

lemma Rv_ind (W u) (η : Cfg) : ind (η 0 % 4 = 0) * Rv W u η = Rv W u η := by by_cases h : η 0 % 4 = 0 <;> simp [h, Rv_zero]
lemma renew1 (b : Bdd K) (x) : ν (fun η => ind (η x % 4 ≠ 0) * K η) = ν (Rv (wk K) x) := by
  simpa only [Theta, Un, sum_singleton, mem_singleton, forall_eq, sub_zero, sub_self, Rv_ind] using renew b {x}

def μ (F : Cfg → ℝ) : ℝ := ν fun η => ind (Clear 0 η) * F η
def dnk (k o : ℕ) : ℕ := if o < 4 then k - 1 else k + 1
/-- `E k` is the expected sum of `G` until the walk has risen by `k` levels, plus `H` at that time. -/
def IsEx (G H : Cfg → ℝ) (E : ℕ → Cfg → ℝ) : Prop :=
  (∃ c, Sm (fun k : ℕ => -k) c E) ∧ E 0 = H ∧ ∀ k ≠ 0, ∀ η, E k η = G η + PP (fun o => E (dnk k o)) η
lemma rho_neg (k : ℕ) : rho (-k) = (6 / 5) ^ k := by simp [rho, ← inv_pow]

lemma exists_ex (G H) : ∃ E, Bdd G → Bdd H → IsEx G H E := by
  by_cases b : Bdd G ∧ Bdd H
  swap; /-> b : ¬(Bdd G ∧ Bdd H) -/ exact ⟨0, by tauto⟩
  --> b : Bdd G ∧ Bdd H
  obtain ⟨⟨a, g⟩, b, h⟩ := b
  --> a : ℝ;  g : ∀ (x : Cfg), |G x| ≤ a;  b : ℝ;  h : ∀ (x : Cfg), |H x| ≤ b
  have s : Sm (fun k : ℕ => -k) (max a b) fun k => if k = 0 then H else G := fun k η => by
    --> k : ℕ;  η : Cfg  ⊢ |(fun k => if k = 0 then H else G) k η| ≤ max a b * rho ((fun k => -↑k) k)
    refine le_trans ?_ (le_mul_of_one_le_right (le_max_of_le_left ((abs_nonneg _).trans (g 0))) ((one_le_pow₀ (by norm_num)).trans (rho_neg k).ge))
    --> ⊢ |(fun k => if k = 0 then H else G) k η| ≤ max a b
    dsimp only; /-> ⊢ |(if k = 0 then H else G) η| ≤ max a b -/ split <;> simp [g, h]
  obtain ⟨E, s, e⟩ := s.fix (· ≠ 0) dnk fun k o _ => by rw [lev_mv, dnk]; /-> k o : ℕ;  x✝ : k ≠ 0  ⊢ -↑(if o < 4 then k - 1 else k + 1) = -↑k + if o < 4 then 1 else -1 -/ split <;> omega
  --> E : ℕ → Cfg → ℝ;  s : ∃ c, Sm (fun k => -↑k) c E
  --> e : ∀ (u : ℕ) (η : Cfg), E u η = (if u = 0 then H else G) η + ind (u ≠ 0) * PP (fun o => E (dnk u o)) η
  exact ⟨E, fun _ _ => ⟨s, funext fun η => by simpa using e 0 η, fun k z η => by simpa [z] using e k η⟩⟩

theorem IsEx.renew {E} (h : IsEx G H E) (g : Bdd G) : μ (E 1) = ν G + μ H := by
  obtain ⟨⟨c, s⟩, rfl, e⟩ := h
  --> c : ℝ;  s : Sm (fun k => -↑k) c E
  --> e : ∀ (k : ℕ), k ≠ 0 → ∀ (η : Cfg), E k η = G η + PP (fun o => E (dnk k o)) η
  --> ⊢ μ (E 1) = ν G + μ (E 0)
  have b := s.bdd
  --> b : ∀ (u : ℕ), Bdd (E u)
  let Z (η) := ind (Clear 0 η) * E 1 η - (G η + ind (Clear 0 η) * E 0 η)
  obtain ⟨B, z⟩ : Bdd Z := by unfold Z; /-> ⊢ Bdd fun η => ind (Clear 0 η) * E 1 η - (G η + ind (Clear 0 η) * E 0 η) -/ bdd
  rw [μ, μ, ← nu_add, ← sub_eq_zero, ← nu_sub]
  --> ⊢ (ν fun η => ind (Clear 0 η) * E 1 η - (G η + ind (Clear 0 η) * E 0 η)) = 0
  have t := (tendsto_pow_atTop_nhds_zero_of_lt_one (r := (6 / 5 * (4 / 5) : ℝ)) (by norm_num) (by norm_num)).const_mul ((3 * c + B) * 63)
  --> t : Tendsto (fun x => (3 * c + B) * 63 * (6 / 5 * (4 / 5)) ^ x) atTop (𝓝 ((3 * c + B) * 63 * 0))
  refine abs_nonpos_iff.1 (ge_of_tendsto (mul_zero ((3 * c + B) * 63) ▸ t) ((eventually_ge_atTop 1).mono fun D l => ?_))
  --> D : ℕ;  l : 1 ≤ D  ⊢ |ν …| ≤ (3 * c + B) * 63 * (6 / 5 * (4 / 5)) ^ D
  let dp (η) := sInf {k : ℕ | Clear k η}
  let f (η) := ind (dp η ≤ D + 1) * E (dp η) η
  have c0 := s.nonneg 0
  --> c0 : 0 ≤ c
  have B0 := (abs_nonneg _).trans (z 0)
  --> B0 : 0 ≤ B
  have a (η) : |f η| ≤ c * (6 / 5) ^ (D + 1) := by
    by_cases h : dp η ≤ D + 1
    --> h : dp η ≤ D + 1
    · refine abs_ind_mul ((s ..).trans ?_); rw [rho_neg]; gcongr; /-> ⊢ 1 ≤ 6 / 5 -/ norm_num
    --> h : ¬dp η ≤ D + 1
    · simp [f, h]; /-> ⊢ 0 ≤ c * (6 / 5) ^ (D + 1) -/ positivity
  have : ν Z = ν fun η => Z η + (f η - P f η) := by rw [nu_add, nu_sub (F := f), nu_P ⟨_, a⟩]; /-> ⊢ ν Z = ν Z + (ν f - ν f) -/ simp
  rw [this]
  --> ⊢ |ν fun η => Z η + (f η - P f η)| ≤ (3 * c + B) * 63 * (6 / 5 * (4 / 5)) ^ D
  refine (nu_abs (G := fun η => (3 * c + B) * (6 / 5) ^ D * ind ¬Clear D η) fun η => ?_).trans ?_
  swap
  --> ⊢ (ν fun η => (3 * c + B) * (6 / 5) ^ D * ind ¬Clear (↑D) η) ≤ (3 * c + B) * 63 * (6 / 5 * (4 / 5)) ^ D
  · rw [nu_mul]; grw [nu_unclear]; rw [zpow_natCast, mul_pow]; /-> ⊢ (3 * c + B) * (6 / 5) ^ D * (63 * (4 / 5) ^ D) ≤ (3 * c + B) * 63 * ((6 / 5) ^ D * (4 / 5) ^ D) -/ linarith
  --> η : Cfg  ⊢ |Z η + (f η - P f η)| ≤ (3 * c + B) * (6 / 5) ^ D * ind ¬Clear (↑D) η
  by_cases h : Clear D η
  swap
  --> h : ¬Clear (↑D) η
  · grw [abs_add_le, abs_sub (f η), z, a, show |P f η| ≤ _ from PP_bound fun _ => a]
    --> ⊢ B + (c * (6 / 5) ^ (D + 1) + c * (6 / 5) ^ (D + 1)) ≤ (3 * c + B) * (6 / 5) ^ D * ind ¬Clear (↑D) η
    rw [ind_pos h, pow_succ]; /-> ⊢ B + (c * ((6 / 5) ^ D * (6 / 5)) + c * ((6 / 5) ^ D * (6 / 5))) ≤ (3 * c + B) * (6 / 5) ^ D * 1 -/ nlinarith [one_le_pow₀ (n := D) (show (1 : ℝ) ≤ 6 / 5 by norm_num)]
  --> h : Clear (↑D) η
  have i {η} {D : ℕ} (h : Clear D η) (k : ℤ) (z : 0 ≤ k) : Clear k η ↔ dp η ≤ k := by
    lift k to ℕ using z
    --> z : ∀ (x : Cfg), |Z x| ≤ B;  k : ℕ  ⊢ Clear (↑k) η ↔ ↑(dp η) ≤ ↑k
    exact ⟨fun h => Int.ofNat_le.2 (Nat.sInf_le h), Clear.mono (Nat.sInf_mem (s := {k : ℕ | Clear k η}) ⟨D, h⟩)⟩
  have d := (i h D (by simp)).1 h
  --> d : ↑(dp η) ≤ ↑D
  have n (o) : f (nxt η o) = E (dnk (max (dp η) 1) o) (nxt η o) := by
    have v := lev_mv o
    --> v : lev (mv o) = if o < 4 then 1 else -1
    have j (k : ℕ) : Clear k (nxt η o) ↔ dnk (max (dp η) 1) o ≤ k := by
      rw [clear_nxt, dnk]; have := i h (k + lev (mv o)); /-> this : 0 ≤ ↑k + lev (mv o) → (Clear (↑k + lev (mv o)) η ↔ ↑(dp η) ≤ ↑k + lev (mv o))  ⊢ Clear (↑k + lev (mv o)) η ∧ 1 ≤ ↑k + lev (mv o) ↔ (if o < 4 then max (dp η) 1 - 1 else max (dp η) 1 + 1) ≤ k -/ grind
    have : dp (nxt η o) = dnk (max (dp η) 1) o := (congrArg sInf (Set.ext j)).trans csInf_Ici
    simp only [f, this]; /-> ⊢ ind (dnk (max (dp η) 1) o ≤ D + 1) * E (dnk (max (dp η) 1) o) (nxt η o) = E (dnk (max (dp η) 1) o) (nxt η o) -/ rw [ind_pos (by grind [dnk]), one_mul]
  have p : E (max (dp η) 1) η = G η + P f η := by rw [e _ (by simp)]; simp only [P, PP, ← n]; /-> ⊢ G η + ∑ x ∈ range 7, pw (η 0) x * f (nxt η x) = G η + { toFun := fun F => PP fun x => F, map_add' := P._proof_1, map_smul' := P._proof_2 } f η -/ rfl
  have q : dp η ≤ D + 1 := by omega
  rcases (dp η).eq_zero_or_pos with y | y
  --> y : dp η = 0
  · simp [y] at p; /-> p : E 1 η = G η + P f η -/ simp [Z, f, h, i h, y, p]
  --> y : dp η > 0
  · rw [max_eq_left (b := 1) y] at p; /-> p : E (dp η) η = G η + P f η -/ simp [Z, f, h, i h, y.ne', q, p]

def μ1 : ℝ := μ fun _ => 1

theorem μ1_eq : μ1 = 3 / 10 + value / 2 := by
  have h : IsEx (fun η => 2 / 5 + 1 / 5 * sg (η 0)) 0 fun k _ => k := by
    refine ⟨⟨5, fun k _ => ?_⟩, by ext; simp, fun k z η => ?_⟩
    --> k : ℕ;  x✝ : Cfg  ⊢ |(fun k x => ↑k) k x✝| ≤ 5 * rho ((fun k => -↑k) k)
    · have := one_add_mul_le_pow (a := (1 / 5 : ℝ)) (by norm_num) k
      --> this : 1 + ↑k * (1 / 5) ≤ (1 + 1 / 5) ^ k
      norm_num [rho_neg] at *; /-> this : 1 + ↑k * (1 / 5) ≤ (6 / 5) ^ k  ⊢ ↑k ≤ 5 * (6 / 5) ^ k -/ linarith
    --> k : ℕ;  z : k ≠ 0;  η : Cfg
    --> ⊢ (fun k x => ↑k) k η = (fun η => 2 / 5 + 1 / 5 * sg (η 0)) η + PP (fun o => (fun k x => ↑k) (dnk k o)) η
    have this (o) : (dnk k o : ℝ) = k - lev (mv o) := by
      exact_mod_cast (by rw [lev_mv, dnk]; split <;> omega : (dnk k o : ℤ) = k - lev (mv o))
    simp [PP, this, sum_lev _ fun s => k - s]; /-> ⊢ ↑k = 2 / 5 + 5⁻¹ * sg (η 0) + ((7 + sg (η 0)) / 10 * (↑k - 1) + (3 - sg (η 0)) / 10 * (↑k + 1)) -/ ring
  --> h : IsEx (fun η => 2 / 5 + 1 / 5 * sg (η 0)) 0 fun k x => ↑k
  have := h.renew (by bdd)
  --> this : (μ fun x => ↑1) = (ν fun η => 2 / 5 + 1 / 5 * sg (η 0)) + μ 0
  simp [μ, nu_const, nu_add, nu_mul] at this
  --> this : (ν fun η => ind (Clear 0 η)) = 2 / 5 + 5⁻¹ * ν fun η => sg (η 0)
  simp [μ1, μ, this, value_eq]; /-> ⊢ (2 / 5 + 5⁻¹ * ν fun η => sg (η 0)) = 3 / 10 + (5⁻¹ + 2 / 5 * ν fun η => sg (η 0)) / 2 -/ ring

lemma μ1_pos : 0 < μ1 := by
  have := nu_abs fun η => abs_sg (η 0)
  --> this : |ν fun η => sg (η 0)| ≤ ν fun η => 1
  rw [nu_const, abs_le] at this
  --> this : (-1 ≤ ν fun η => sg (η 0)) ∧ (ν fun η => sg (η 0)) ≤ 1
  rw [μ1_eq, value_eq]; /-> ⊢ 0 < 3 / 10 + (1 / 5 + 2 / 5 * ν fun η => sg (η 0)) / 2 -/ linarith

end RW

end
end

section -- Prob

/-! Upper bounds on expectations over the draw, for functions that need not be known to be measurable. -/
open Finset MeasureTheory ProbabilityTheory Chance ENNReal
noncomputable section
namespace RW

structure Mean (α : Type) where
  of : (α → ℝ) → ℝ
  add f g : of (fun x => f x + g x) = of f + of g
  mul c f : of (fun x => c * f x) = c * of f
  const c : of (fun _ => c) = c
  mono {f g} : (∀ x, f x ≤ g x) → of f ≤ of g

namespace Mean
variable {α β : Type} (m : Mean α)
lemma sum {ι} (s : Finset ι) (f : ι → α → ℝ) : m.of (fun x => ∑ i ∈ s, f i x) = ∑ i ∈ s, m.of (f i) := by
  induction s using Finset.cons_induction <;> simp [m.const, m.add, *]
lemma sub (f g : α → ℝ) : m.of (fun x => f x - g x) = m.of f - m.of g := by
  rw [eq_sub_iff_add_eq, ← m.add]; /-> ⊢ (m.of fun x => f x - g x + g x) = m.of f -/ simp
lemma le {f c} (h : ∀ x, f x ≤ c) : m.of f ≤ c := (m.mono h).trans (m.const c).le
lemma ge {f c} (h : ∀ x, c ≤ f x) : c ≤ m.of f := (m.const c).ge.trans (m.mono h)
def bind (n : Mean β) (k : α → β → β) : Mean β where
  of f := m.of fun a => n.of fun b => f (k a b)
  add := by simp [Mean.add]
  mul := by simp [Mean.mul]
  const := by simp [Mean.const]
  mono h := m.mono fun _ => n.mono fun _ => h _
end Mean

def avg (n : ℕ) : Mean ℕ where
  of f := (∑ k ∈ range (max n 1), f k) / (max n 1 : ℕ)
  add := by simp [sum_add_distrib, _root_.add_div]
  mul := by simp [← mul_sum, mul_div]
  const c := by simp only [sum_const, card_range, nsmul_eq_mul]; /-> ⊢ ↑(max n 1) * c / ↑(max n 1) = c -/ field_simp
  mono h := by gcongr; /-> k : ℕ;  a✝ : k ∈ range (max n 1)  ⊢ f✝ k ≤ g✝ k -/ apply h

lemma avg_def (n f) : (avg n).of f = (∑ k ∈ range (max n 1), f k) / (max n 1 : ℕ) := rfl
attribute [irreducible] avg
lemma avg_eq {n} (h : 0 < n) (f) : (avg n).of f = (∑ k ∈ range n, f k) / n := by rw [avg_def, max_eq_left (b := 1) h]

lemma sum_range_mul (n m : ℕ) (f : ℕ → ℕ → ℝ) :
    ∑ r ∈ range (n * m), f (r % n) (r / n) = ∑ u ∈ range n, ∑ v ∈ range m, f u v := by
  induction m with
  | zero => simp
  | succ m ih =>
    simp only [Nat.mul_succ, sum_range_add, ih, sum_add_distrib]
    refine congrArg _ (sum_congr rfl fun u h => ?_)
    have h := mem_range.1 h
    simp [Nat.mul_add_div h.pos, Nat.mod_eq_of_lt h, Nat.div_eq_of_lt h]

lemma avg_mul {n m} (a : 0 < n) (b : 0 < m) (f : ℕ → ℕ → ℝ) :
    (avg (n * m)).of (fun r => f (r % n) (r / n)) = (avg n).of fun u => (avg m).of (f u) := by
  simp only [avg_eq, a, b, Nat.mul_pos, sum_range_mul, ← sum_div]; push_cast; /-> ⊢ (∑ u ∈ range n, ∑ v ∈ range m, f u v) / (↑n * ↑m) = (∑ u ∈ range n, ∑ v ∈ range m, f u v) / ↑m / ↑n -/ ring

lemma avg_comm {α} (m : Mean α) (n) (f : α → ℕ → ℝ) : m.of (fun a => (avg n).of (f a)) = (avg n).of fun k => m.of (f · k) := by
  simp only [avg_def, _root_.div_eq_inv_mul, m.mul, m.sum]

def FE (N : ℕ → ℕ) : ℕ → Mean (ℕ → ℕ)
  | 0 => ⟨(· 0), by simp, by simp, by simp, fun h => h _⟩
  | n + 1 => (avg (N n)).bind (FE N n) fun k ω => Function.update ω n k

lemma FE_prod (N n) (f : ℕ → ℕ → ℝ) : (FE N n).of (fun ω => ∏ j ∈ range n, f j (ω j)) = ∏ j ∈ range n, (avg (N j)).of (f j) := by
  induction n with
  --> ⊢ ((FE N 0).of fun ω => ∏ j ∈ range 0, f j (ω j)) = ∏ j ∈ range 0, (avg (N j)).of (f j)
  | zero => rfl
  | succ n ih =>
    --> ih : ((FE N n).of fun ω => ∏ j ∈ range n, f j (ω j)) = ∏ j ∈ range n, (avg (N j)).of (f j)
    --> ⊢ ((FE N (n + 1)).of fun ω => ∏ j ∈ range (n + 1), f j (ω j)) = ∏ j ∈ range (n + 1), (avg (N j)).of (f j)
    have e (ω k) : ∏ j ∈ range n, f j (Function.update ω n k j) = ∏ j ∈ range n, f j (ω j) :=
      prod_congr rfl fun j h => by simp [(mem_range.1 h).ne]
    simp only [FE, Mean.bind, prod_range_succ_comm, e, Function.update_self, Mean.mul, ih]
    --> ⊢ ((avg (N n)).of fun a => f n a * ∏ j ∈ range n, (avg (N j)).of (f j)) = (avg (N n)).of (f n) * ∏ j ∈ range n, (avg (N j)).of (f j)
    simp only [mul_comm _ (∏ _ ∈ _, _), Mean.mul]

abbrev sig (S : ℕ → Prop) : MeasurableSpace Draw := ⨆ j ∈ {j | S j}, .comap (uniform · j) inferInstance
lemma sig_le (S) : sig S ≤ MeasurableSpace.pi := iSup₂_le fun j _ => (measurable_uniform j).comap_le

/-- `f` is below a function of the numbers with indices in `S` whose mean is at most `c`. -/
def Ex (S : ℕ → Prop) (f : Draw → ℝ) (c : ℝ) : Prop :=
  0 ≤ c ∧ ∃ g, Measurable[sig S] g ∧ (∀ d, .ofReal (f d) ≤ g d) ∧ ∫⁻ d, g d ∂law ≤ .ofReal c

variable {S T : ℕ → Prop} {f g : Draw → ℝ} {c e : ℝ}
lemma Ex.const (z : 0 ≤ c) (h : ∀ d, f d ≤ c) : Ex S f c :=
  ⟨z, _, measurable_const, fun d => ofReal_le_ofReal (h d), by simp⟩
lemma Ex.mono (h : Ex S f c) (a : ∀ j, S j → T j) (b : ∀ d, g d ≤ f d) (l : c ≤ e) : Ex T g e :=
  ⟨h.1.trans l, h.2.imp fun _ h => ⟨h.1.mono (biSup_mono a) le_rfl, fun d => (ofReal_le_ofReal (b d)).trans (h.2.1 d),
    h.2.2.trans (ofReal_le_ofReal l)⟩⟩
lemma Ex.sub (h : Ex S f c) (a : ∀ j, S j → T j) : Ex T f c := h.mono a (fun _ => le_rfl) le_rfl

lemma Ex.draw' (j n : ℕ) {f : ℕ → Draw → ℝ} {c : ℕ → ℝ} (s : ¬S j) (p : 0 < n) (h : ∀ k < n, Ex S (f k) (c k)) :
    Ex (fun i => i = j ∨ S i) (fun d => f (randint d j n) d) ((avg n).of c) := by
  choose! z g m l i using h
  --> z : ∀ k < n, 0 ≤ c k;  g : ℕ → Draw → ℝ≥0∞;  m : ∀ k < n, Measurable (g k)
  --> l : ∀ k < n, ∀ (d : Draw), ENNReal.ofReal (f k d) ≤ g k d
  --> i : ∀ k < n, ∫⁻ (d : Draw), g k d ∂law ≤ ENNReal.ofReal (c k)
  have r : Measurable[sig (· = j)] (randint · j n) := … (left out)
    (measurable_iff_comap_le.2 (le_iSup₂_of_le j rfl le_rfl))
  let δ (k) := Set.indicator {d | randint d j n = k} (1 : Draw → ℝ≥0∞)
  have a (k) : Measurable[sig (· = j)] (δ k) := measurable_const.indicator (r (measurableSet_singleton k))
  simp only [← mem_range] at z m l i
  --> z : ∀ k ∈ range n, 0 ≤ c k;  m : ∀ k ∈ range n, Measurable (g k)
  --> l : ∀ k ∈ range n, ∀ (d : Draw), ENNReal.ofReal (f k d) ≤ g k d
  --> i : ∀ k ∈ range n, ∫⁻ (d : Draw), g k d ∂law ≤ ENNReal.ofReal (c k)
  rw [avg_eq p]
  --> ⊢ Ex (fun i => i = j ∨ S i) (fun d => f (randint d j n) d) ((∑ k ∈ range n, c k) / ↑n)
  refine ⟨div_nonneg (sum_nonneg z) (by simp), fun d => ∑ k ∈ range n, δ k d * g k d, Finset.measurable_sum _ fun k h =>
    ((a k).mono (biSup_mono fun _ => .inl) le_rfl).mul ((m k h).mono (biSup_mono fun _ => .inr) le_rfl), fun d => ?_, ?_⟩
  --> d : Draw
  --> ⊢ ENNReal.ofReal ((fun d => f (randint d j n) d) d) ≤ (fun d => ∑ k ∈ range n, δ k d * g k d) d
  · simp [δ, Set.indicator, randint_lt _ _ p, l]
  --> ⊢ ∫⁻ (d : Draw), (fun d => ∑ k ∈ range n, δ k d * g k d) d ∂law ≤ ENNReal.ofReal ((∑ k ∈ range n, c k) / ↑n)
  rw [lintegral_finsetSum _ fun k h => by exact ((a k).mono (sig_le _) le_rfl).mul ((m k h).mono (sig_le _) le_rfl),
    ← one_div_mul_eq_div, ofReal_mul (by simp), ofReal_sum_of_nonneg z, mul_sum]
  --> ⊢ ∑ b ∈ range n, ∫⁻ (a : Draw), δ b a * g b a ∂law ≤ ∑ i ∈ range n, ENNReal.ofReal (1 / ↑n) * ENNReal.ofReal (c i)
  refine sum_le_sum fun k h => ?_
  --> k : ℕ;  h : k ∈ range n
  --> ⊢ ∫⁻ (a : Draw), δ k a * g k a ∂law ≤ ENNReal.ofReal (1 / ↑n) * ENNReal.ofReal (c k)
  rw [lintegral_mul_eq_lintegral_mul_lintegral_of_independent_measurableSpace (sig_le _) (sig_le _)
    (indep_iSup_of_disjoint (fun j => (measurable_uniform j).comap_le) indep_uniform (by simpa)) (a k) (m k h),
    lintegral_indicator_one (by exact measurable_randint j n (measurableSet_singleton k)),
    ← law_randint j (mem_range.1 h), ofReal_measureReal]
  --> ⊢ law {d | randint d j n = k} * ∫⁻ (ω : Draw), g k ω ∂law ≤ law {d | randint d j n = k} * ENNReal.ofReal (c k)
  gcongr; /-> ⊢ ∫⁻ (ω : Draw), g k ω ∂law ≤ ENNReal.ofReal (c k) -/ exact i k h

lemma Ex.draw (j n : ℕ) {f : ℕ → Draw → ℝ} {c : ℕ → ℝ} (s : ¬S j) (h : ∀ k, Ex S (f k) (c k)) :
    Ex (fun i => i = j ∨ S i) (fun d => f (randint d j n) d) ((avg n).of c) := by
  have := Ex.draw' j (max n 1) s (by simp) fun k _ => h k
  --> this : Ex (fun i => i = j ∨ S i) (fun d => f (randint d j (max n 1)) d) ((avg (max n 1)).of c)
  cases n <;> simpa [randint, avg_def, Nat.mod_one] using this

lemma Ex.fe (N : ℕ → ℕ) (n : ℕ) {f : (ℕ → ℕ) → Draw → ℝ} {c} (s : ∀ j, S j → j < 2000) (h : ∀ ω, Ex S (f ω) (c ω)) :
    Ex (fun j => S j ∨ 2000 ≤ j ∧ j < 2000 + n)
      (fun d => f (fun j => if j < n then randint d (2000 + j) (max (N j) 1) else 0) d) ((FE N n).of c) := by
  induction n generalizing f c with
  --> ⊢ Ex (fun j => S j ∨ 2000 ≤ j ∧ j < 2000 + 0) (fun d => f (fun j => if j < 0 then randint d (2000 + j) (max (N j) 1) else 0) d) ((FE N 0).of c)
  | zero => exact (h 0).sub fun _ => .inl
  | succ n ih =>
    --> ih : ∀ {f : (ℕ → ℕ) → Draw → ℝ} {c : (ℕ → ℕ) → ℝ}, (∀ (ω : ℕ → ℕ), Ex S (f ω) (c ω)) → Ex (fun j => S j ∨ 2000 ≤ j ∧ j < 2000 + n) (fun d => f (fun j => if j < n then randint d (2000 + j) (max (N j) 1) else 0) d) ((FE N n).of c)
    --> ⊢ Ex (fun j => S j ∨ 2000 ≤ j ∧ j < 2000 + (n + 1)) (fun d => f (fun j => if j < n + 1 then randint d (2000 + j) (max (N j) 1) else 0) d) ((FE N (n + 1)).of c)
    refine (Ex.draw (2000 + n) (max (N n) 1) (by grind) fun k => ih fun ω => h (Function.update ω n k)).mono
      (by grind) (fun d => le_of_eq ?_) (by simp [FE, Mean.bind, avg_def])
    --> d : Draw
    --> ⊢ … = f (Function.update (fun j => if j < n then randint d (2000 + j) (max (N j) 1) else 0) n (randint d (2000 + n) (max (N n) 1))) d
    congr 1; ext j; /-> j : ℕ  ⊢ (if j < n + 1 then randint d (2000 + j) (max (N j) 1) else 0) = Function.update … n … j -/ grind

def digit (d : Draw) (t : ℕ) : ℕ := randint d (t / 6) 16777216000000000000 / 1600 ^ (t % 6) % 1600
def runs {σ : Type} (step : σ → ℕ → ℕ → σ) (N : σ → ℕ) (s : σ) (d : Draw) : ℕ → σ
  | 0 => s
  | t + 1 => step (runs step N s d t) (digit d t) (randint d (8000 + t) (N (runs step N s d t)))
def TT {σ : Type} (step : σ → ℕ → ℕ → σ) (N : σ → ℕ) (V : σ → ℝ) (s : σ) : ℝ := (avg 1600).of fun u => (avg (N s)).of fun v => V (step s u v)

lemma Ex.runs {σ : Type} (step : σ → ℕ → ℕ → σ) (N V s) (n : ℕ) (l : n < 1000) (f : σ → Draw → ℝ) (a : ∀ j, j < 1000 ∨ 8000 ≤ j → S j)
    (b : ∀ s, Ex (fun j => S j ∧ n ≤ j ∧ (j < 8000 ∨ 8000 + 6 * n ≤ j)) (f s) (V s)) :
    Ex S (fun d => f (runs step N s d (6 * n)) d) ((TT step N)^[6 * n] V s) := by
  induction n generalizing f V with
  --> l : 0 < 1000;  b : ∀ (s : σ), Ex (fun j => S j ∧ 0 ≤ j ∧ (j < 8000 ∨ 8000 + 6 * 0 ≤ j)) (f s) (V s)
  --> ⊢ Ex S (fun d => f (RW.runs step N s d (6 * 0)) d) ((TT step N)^[6 * 0] V s)
  | zero => exact (b s).sub fun _ h => h.1
  | succ n ih =>
    --> ih : ∀ (V : σ → ℝ), n < 1000 → ∀ (f : σ → Draw → ℝ), (∀ (s : σ), Ex (fun j => S j ∧ n ≤ j ∧ (j < 8000 ∨ 8000 + 6 * n ≤ j)) (f s) (V s)) → Ex S (fun d => f (RW.runs step N s d (6 * n)) d) ((TT step N)^[6 * n] V s)
    --> l : n + 1 < 1000
    --> b : ∀ (s : σ), Ex (fun j => S j ∧ n + 1 ≤ j ∧ (j < 8000 ∨ 8000 + 6 * (n + 1) ≤ j)) (f s) (V s)
    --> ⊢ Ex S (fun d => f (RW.runs step N s d (6 * (n + 1))) d) ((TT step N)^[6 * (n + 1)] V s)
    let it (d) (k : ℕ) : ℕ → ℕ → σ → σ :=
      k.rec (fun _ _ s => s) fun _ g t r s => g (t + 1) (r / 1600) (step s (r % 1600) (randint d (8000 + t) (N s)))
    have g (k t) (e : t + k = 6 * (n + 1)) (s) : ∃ e, (avg (1600 ^ k)).of e ≤ (TT step N)^[k] V s ∧
        ∀ r, Ex (fun j => S j ∧ n + 1 ≤ j ∧ (j < 8000 ∨ 8000 + t ≤ j)) (fun d => f (it d k t r s) d) (e r) := by
      induction k generalizing t s with
      --> e : t + 0 = 6 * (n + 1)
      --> ⊢ ∃ e, (avg (1600 ^ 0)).of e ≤ (TT step N)^[0] V s ∧ ∀ (r : ℕ), Ex … (fun d => f (it d 0 t r s) d) (e r)
      | zero => exact ⟨_, (Mean.const ..).le, fun _ => (b s).sub fun _ h => ⟨h.1, by omega⟩⟩
      | succ k ih =>
        --> ih : ∀ (t : ℕ), t + k = 6 * (n + 1) → ∀ (s : σ), ∃ e, (avg (1600 ^ k)).of e ≤ (TT step N)^[k] V s ∧ ∀ (r : ℕ), Ex (fun j => S j ∧ n + 1 ≤ j ∧ (j < 8000 ∨ 8000 + t ≤ j)) (fun d => f (it d k t r s) d) (e r)
        --> e : t + (k + 1) = 6 * (n + 1)
        --> ⊢ ∃ e, (avg (1600 ^ (k + 1))).of e ≤ (TT step N)^[k + 1] V s ∧ ∀ (r : ℕ), Ex … (fun d => f (it d (k + 1) t r s) d) (e r)
        choose p q w using fun u v => ih (t + 1) (by omega) (step s u v)
        --> p : ℕ → ℕ → ℕ → ℝ;  q : ∀ (u v : ℕ), (avg (1600 ^ k)).of (p u v) ≤ (TT step N)^[k] V (step s u v)
        --> w : ∀ (u v r : ℕ), Ex (fun j => S j ∧ n + 1 ≤ j ∧ (j < 8000 ∨ 8000 + (t + 1) ≤ j)) (fun d => f (it d k (t + 1) r (step s u v)) d) (p u v r)
        refine ⟨_, ?_, fun r => (Ex.draw (8000 + t) (N s) (by omega) fun v => w (r % 1600) v (r / 1600)).sub
          fun j h => ⟨h.elim (fun _ => a j (by omega)) (·.1), by omega⟩⟩
        --> ⊢ ((avg (1600 ^ (k + 1))).of fun r => (avg (N s)).of fun v => p (r % 1600) v (r / 1600)) ≤ (TT step N)^[k + 1] V s
        rw [pow_succ', avg_mul (by simp) (by simp) fun u r => (avg (N s)).of (p u · r), Function.iterate_succ_apply']
        --> ⊢ ((avg 1600).of fun u => (avg (1600 ^ k)).of fun r => (avg (N s)).of fun x => p u x r) ≤ TT step N ((TT step N)^[k] V) s
        exact Mean.mono _ fun u => (avg_comm ..).trans_le (Mean.mono _ (q u))
    refine (ih _ (by omega) (fun s d => f (it d 6 (6 * n) (randint d n (1600 ^ 6)) s) d) fun s => ?_).mono
      (fun _ => id) (fun d => ?_) (congrFun (Function.iterate_add_apply _ (6 * n) 6 V) s).ge
    --> ih : ∀ (V : σ → ℝ), n < 1000 → ∀ (f : σ → Draw → ℝ), … → Ex S (fun d => f (RW.runs step N s✝ d (6 * n)) d) ((TT step N)^[6 * n] V s✝)
    --> ⊢ Ex (fun j => S j ∧ n ≤ j ∧ (j < 8000 ∨ 8000 + 6 * n ≤ j)) (fun d => f (it d 6 (6 * n) (randint d n (1600 ^ 6)) s) d) ((TT step N)^[6] V s)
    · obtain ⟨e, p, q⟩ := g 6 (6 * n) rfl s
      --> e : ℕ → ℝ;  p : (avg (1600 ^ 6)).of e ≤ (TT step N)^[6] V s
      --> q : ∀ (r : ℕ), Ex (fun j => S j ∧ n + 1 ≤ j ∧ (j < 8000 ∨ 8000 + 6 * n ≤ j)) (fun d => f (it d 6 (6 * n) r s) d) (e r)
      exact (Ex.draw n (1600 ^ 6) (by omega) q).mono
        (fun j h => ⟨h.elim (fun _ => a j (by omega)) (·.1), by omega⟩) (fun _ => le_rfl) p
    --> d : Draw  ⊢ … ≤ f (it d 6 (6 * n) (randint d n (1600 ^ 6)) (RW.runs step N s d (6 * n))) d
    · simp [Nat.mul_succ 6, RW.runs, show ∀ t r s, it d 6 t r s = step (step (step (step (step (step s _ _) _ _) _ _) _ _) _ _) _ _ from fun _ _ _ => rfl,
        digit, Nat.mul_add_div, Nat.div_div_eq_div_mul]

def UE (f : Draw → ℝ) (x : ℝ) : Prop :=
  (∀ d, 0 ≤ f d) ∧ ∃ g, Measurable g ∧ (∀ d, .ofReal (f d) ≤ g d) ∧ ∫⁻ d, g d ∂law ≤ .ofReal (.exp (-x))

lemma Ex.ue (h : Ex S f (1 - c)) (z : ∀ d, 0 ≤ f d) : UE f c :=
  ⟨z, h.2.imp fun _ h => ⟨h.1.mono (sig_le _) le_rfl, h.2.1, h.2.2.trans (ofReal_le_ofReal (Real.one_sub_le_exp_neg _))⟩⟩
lemma UE.const (z : 0 ≤ e) (h : e ≤ .exp (-c)) : UE (fun _ => e) c :=
  ⟨fun _ => z, _, measurable_const, fun _ => ofReal_le_ofReal h, by simp⟩
lemma UE.mono (h : UE f c) (z : ∀ d, 0 ≤ g d) (b : ∀ d, g d ≤ f d) (l : e ≤ c) : UE g e :=
  ⟨z, h.2.imp fun _ h => ⟨h.1, fun d => (ofReal_le_ofReal (b d)).trans (h.2.1 d), h.2.2.trans (by gcongr)⟩⟩
lemma UE.le (h : UE f c) (l : e ≤ c) : UE f e := h.mono h.1 (fun _ => le_rfl) l

lemma UE.prod {n} {f : ℕ → Draw → ℝ} {c : ℕ → ℝ} (h : ∀ k < n, UE (f k) (c k)) :
    UE (fun d => ∏ k ∈ range n, f k (part d k)) (∑ k ∈ range n, c k) := by
  choose z g m l i using fun k : Fin n => h k k.2
  --> z : ∀ (k : Fin n) (d : Draw), 0 ≤ f (↑k) d;  g : Fin n → Draw → ℝ≥0∞
  --> m : ∀ (k : Fin n), Measurable (g k);  l : ∀ (k : Fin n) (d : Draw), ENNReal.ofReal (f (↑k) d) ≤ g k d
  --> i : ∀ (k : Fin n), ∫⁻ (d : Draw), g k d ∂law ≤ ENNReal.ofReal (Real.exp (-c ↑k))
  simp only [prod_range, sum_range]
  --> ⊢ UE (fun d => ∏ i, f (↑i) (part d ↑i)) (∑ i, c ↑i)
  refine ⟨fun d => prod_nonneg fun _ _ => z .., fun d => ∏ k, g k (part d k), by fun_prop, fun d => ?_, ?_⟩
  --> d : Draw  ⊢ ENNReal.ofReal ((fun d => ∏ i, f (↑i) (part d ↑i)) d) ≤ (fun d => ∏ k, g k (part d ↑k)) d
  · rw [ofReal_prod_of_nonneg fun _ _ => z ..]; /-> ⊢ ∏ i, ENNReal.ofReal (f (↑i) (part d ↑i)) ≤ (fun d => ∏ k, g k (part d ↑k)) d -/ exact prod_le_prod' fun _ _ => l ..
  --> ⊢ ∫⁻ (d : Draw), (fun d => ∏ k, g k (part d ↑k)) d ∂law ≤ ENNReal.ofReal (Real.exp (-∑ i, c ↑i))
  rw [lintegral_prod_eq_prod_lintegral_of_indepFun _ (fun k d => g k (part d k))
    ((indep_part.precomp Fin.val_injective).comp g m) (by fun_prop), ← sum_neg_distrib, Real.exp_sum,
    ofReal_prod_of_nonneg fun _ _ => Real.exp_nonneg _]
  --> ⊢ ∏ i, ∫⁻ (ω : Draw), g i (part ω ↑i) ∂law ≤ ∏ i, ENNReal.ofReal (Real.exp (-c ↑i))
  gcongr with k
  --> k : Fin n;  a✝ : k ∈ univ  ⊢ ∫⁻ (ω : Draw), g k (part ω ↑k) ∂law ≤ ENNReal.ofReal (Real.exp (-c ↑k))
  exact ((law_part _).lintegral_comp (m k)).trans_le (i k)

/-- The numbers of the trial `t`. -/
def lane (d : Draw) (t : ℕ) : Draw := fun k => d (if k.1 = [] ∧ k.2 < 16384 then ([], 16384 * t + k.2) else (0 :: t :: k.1, k.2))
lemma randint_lane {j} (l : j < 16384) (d t n) : randint d (16384 * t + j) n = randint (lane d t) j n := by simp [randint, uniform, lane, l]

lemma UE.lanes (h : UE f c) (n : ℕ) : UE (fun d => ∏ t ∈ range n, f (lane d t)) (n * c) := by
  obtain ⟨-, g, m, l, i⟩ := UE.prod (n := n) fun _ _ => h
  --> g : Draw → ℝ≥0∞;  m : Measurable g
  --> l : ∀ (d : Draw), ENNReal.ofReal ((fun d => ∏ k ∈ range n, f (part d k)) d) ≤ g d
  --> i : ∫⁻ (d : Draw), g d ∂law ≤ ENNReal.ofReal (Real.exp (-∑ k ∈ range n, c))
  let k (x : List ℕ × ℕ) := if x.1.length = 1 ∧ x.2 < 16384 then ([], 16384 * x.1.headD 0 + x.2) else (0 :: x.1, x.2)
  have p : MeasurePreserving (fun d x => d (k x)) law law := ⟨by fun_prop, Measure.map_infinitePi_infinitePi_of_inj (f := k) <| by
    --> ⊢ Function.Injective k
    rintro ⟨_ | ⟨_, _ | _⟩, _⟩ ⟨_ | ⟨_, _ | _⟩, _⟩ <;> simp [k] <;> split_ifs <;> simp; /-> h✝¹ : snd✝¹ < 16384;  h✝ : snd✝ < 16384  ⊢ 16384 * head✝¹ + snd✝¹ = 16384 * head✝ + snd✝ → head✝¹ = head✝ ∧ snd✝¹ = snd✝ -/ omega⟩
  refine ⟨fun _ => prod_nonneg fun _ _ => h.1 _, _, m.comp p.1, fun d => le_trans (le_of_eq ?_) (l _), (p.lintegral_comp m).trans_le (by simpa using i)⟩
  --> d : Draw
  --> ⊢ ENNReal.ofReal (… d) = ENNReal.ofReal ((fun d => ∏ k ∈ range n, f (part d k)) ((fun d x => d (k x)) d))
  refine congrArg _ (prod_congr rfl fun _ _ => congrArg f (funext fun x => ?_)); /-> x✝ : x✝¹ ∈ range n;  x : List ℕ × ℕ  ⊢ lane d x✝¹ x = part ((fun d x => d (k x)) d) x✝¹ x -/ simp [lane, part, k]

lemma UE.two (a : UE f c) (b : UE g e) : UE (fun d => g (part d 1) * f (part d 0)) (e + c) := by
  simpa [prod_range_succ_comm, sum_range_succ_comm] using
    UE.prod (n := 2) (f := fun k => if k = 0 then f else g) (c := fun k => if k = 0 then c else e) fun k _ => by split <;> assumption

lemma uniform_le (x : ℝ≥0∞) : law {d | .ofReal (uniform d 0) ≤ x} ≤ x := by
  obtain rfl | h := eq_or_ne x ⊤; /-> ⊢ law {d | ENNReal.ofReal (uniform d 0) ≤ ∞} ≤ ∞ -/ simp
  --> h : x ≠ ∞
  simp only [ofReal_le_iff_le_toReal h]
  --> ⊢ law {d | uniform d 0 ≤ x.toReal} ≤ x
  refine ((law_uniform 0).measure_preimage (s := .Iic x.toReal) nullMeasurableSet_Iic).trans_le ?_
  --> ⊢ (ℙ.restrict (Set.Icc 0 1)) (Set.Iic x.toReal) ≤ x
  rw [Measure.restrict_apply measurableSet_Iic]
  --> ⊢ ℙ (Set.Iic x.toReal ∩ Set.Icc 0 1) ≤ x
  exact (measure_mono (t := .Icc 0 x.toReal) fun _ h => ⟨h.2.1, h.1⟩).trans (by simp [h])

lemma random_markov {g : Draw → ℝ≥0∞} (m : Measurable g) : law {d | .ofReal (uniform (part d 1) 0) ≤ g (part d 0)} ≤ ∫⁻ d, g d ∂law := by
  have i := (indepFun_iff_map_prod_eq_prod_map_map (law_part 0).aemeasurable (law_part 1).aemeasurable).1 (indep_part.indepFun zero_ne_one)
  --> i : Measure.map (fun ω => (part ω 0, part ω 1)) law = (Measure.map (fun x => part x 0) law).prod (Measure.map (fun x => part x 1) law)
  have u := measurable_uniform 0
  --> u : Measurable fun x => uniform x 0
  have s : MeasurableSet {x : Draw × Draw | .ofReal (uniform x.2 0) ≤ g x.1} := measurableSet_le (by fun_prop) (by fun_prop)
  refine (Measure.map_apply ((law_part 0).1.prodMk (law_part 1).1) s).ge.trans ?_
  --> ⊢ (Measure.map (fun a => (part a 0, part a 1)) law) {x | ENNReal.ofReal (uniform x.2 0) ≤ g x.1} ≤ ∫⁻ (d : Draw), g d ∂law
  rw [i, (law_part 0).2, (law_part 1).2, Measure.prod_apply s]
  --> ⊢ ∫⁻ (x : Draw), law (Prod.mk x ⁻¹' {x | ENNReal.ofReal (uniform x.2 0) ≤ g x.1}) ∂law ≤ ∫⁻ (d : Draw), g d ∂law
  exact lintegral_mono fun d => uniform_le (g d)

lemma UE.markov (h : UE f c) (p : 1 / 10 ^ 9 < law.real {d | 1000000000 * .exp (-e) * uniform (part d 1) 0 ≤ 0.95 * f (part (part d 0) 0) ∨
    1000000000 * .exp (-e) * uniform (part d 1) 0 ≤ 0.05 * f (part (part d 0) 1)}) : c ≤ e := by
  contrapose! p
  --> p : e < c
  --> ⊢ law.real {d | 1000000000 * Real.exp (-e) * uniform (part d 1) 0 ≤ 0.95 * f (part (part d 0) 0) ∨ 1000000000 * Real.exp (-e) * uniform (part d 1) 0 ≤ 5e-2 * f (part (part d 0) 1)} ≤ 1 / 10 ^ 9
  obtain ⟨-, g, m, l, i⟩ := h.le p.le
  --> g : Draw → ℝ≥0∞;  m : Measurable g;  l : ∀ (d : Draw), ENNReal.ofReal (f d) ≤ g d
  --> i : ∫⁻ (d : Draw), g d ∂law ≤ ENNReal.ofReal (Real.exp (-e))
  have z := Real.exp_pos (-e); generalize Real.exp (-e) = t at *
  --> t : ℝ;  i : ∫⁻ (d : Draw), g d ∂law ≤ ENNReal.ofReal t;  z : 0 < t
  --> ⊢ law.real {d | 1000000000 * t * uniform (part d 1) 0 ≤ 0.95 * f (part (part d 0) 0) ∨ 1000000000 * t * uniform (part d 1) 0 ≤ 5e-2 * f (part (part d 0) 1)} ≤ 1 / 10 ^ 9
  have k {u a : ℝ} {d} (p : 0 ≤ a) (h : 1000000000 * t * u ≤ a * f d) : .ofReal u ≤ .ofReal (a / (1000000000 * t)) * g d := by
    grw [← l, ← ofReal_mul (by positivity)]; gcongr; field_simp; /-> ⊢ u * 1000000000 * t ≤ a * f d -/ linarith
  refine toReal_le_of_le_ofReal (by simp) (le_trans (measure_mono ?_) ((random_markov
    (g := fun d => .ofReal (0.95 / (1000000000 * t)) * g (part d 0) + .ofReal (0.05 / (1000000000 * t)) * g (part d 1)) (by fun_prop)).trans ?_))
  --> ⊢ … ⊆ {d | ENNReal.ofReal (uniform (part d 1) 0) ≤ ENNReal.ofReal (0.95 / (1000000000 * t)) * g (part (part d 0) 0) + ENNReal.ofReal (5e-2 / (1000000000 * t)) * g (part (part d 0) 1)}
  · rintro d (h | h); /-> d : Draw;  h : 1000000000 * t * uniform (part d 1) 0 ≤ 0.95 * f (part (part d 0) 0)  ⊢ d ∈ {d | ENNReal.ofReal (uniform (part d 1) 0) ≤ ENNReal.ofReal (0.95 / (1000000000 * t)) * g (part (part d 0) 0) + ENNReal.ofReal (5e-2 / (1000000000 * t)) * g (part (part d 0) 1)} -/ exacts [le_add_right (k (by norm_num) h), le_add_left (k (by norm_num) h)]
  --> ⊢ ∫⁻ (d : Draw), ENNReal.ofReal (0.95 / (1000000000 * t)) * g (part d 0) + ENNReal.ofReal (5e-2 / (1000000000 * t)) * g (part d 1) ∂law ≤ ENNReal.ofReal (1 / 10 ^ 9)
  rw [lintegral_add_left (by fun_prop)]; simp only [lintegral_const_mul' _ _ ofReal_ne_top, (law_part _).lintegral_comp m]
  --> ⊢ … * ∫⁻ (b : Draw), g b ∂law + … * ∫⁻ (b : Draw), g b ∂law ≤ ENNReal.ofReal (1 / 10 ^ 9)
  grw [i]
  --> ⊢ … * ENNReal.ofReal t + … * ENNReal.ofReal t ≤ ENNReal.ofReal (1 / 10 ^ 9)
  rw [← add_mul, ← ofReal_add (by positivity) (by positivity), ← ofReal_mul' z.le]
  --> ⊢ ENNReal.ofReal ((0.95 / (1000000000 * t) + 5e-2 / (1000000000 * t)) * t) ≤ ENNReal.ofReal (1 / 10 ^ 9)
  exact ofReal_le_ofReal (by field_simp; /-> ⊢ (0.95 + 5e-2) * 10 ^ 9 ≤ 1000000000 -/ norm_num)

end RW

end
end

section -- Auto



/-! The steering automaton. -/
open Finset Problem Numerics
set_option maxHeartbeats 200000
noncomputable section
namespace RW

/-- The `n`-th assertion of the program. -/
macro "fact% " n:num : term => do
  `(And.left $(← n.getNat.foldM (fun _ _ t => `(And.right $t)) (← `((Fact.out : Facts)))))

run_cmd [``BS, ``ND, ``HD, ``AN, ``PT, ``PV, ``tier, ``reach, ``SIDE, ``width, ``ku, ``UK, ``far, ``farsum, ``sift, ``group].forM Lean.setIrreducibleAttribute
@[simp] lemma CODE_eq : CODE = code := rfl
@[simp] lemma P2_eq (n) : P2 n = 2 ^ n := rfl

def vec (l y : ℤ) : Site := (l - y, y)
def pt (q : ℕ) : Site := vec ((q % 65536 / 256 : ℕ) - 106) ((q % 256 : ℕ) - 106)
def ps (p : ℕ) : Site := vec (p / 64 : ℕ) (p % 64 : ℕ)
/-- Proves linear facts about sites. -/
macro "sites" : tactic => `(tactic| (simp only [pt, ps, vec, lev, wide, keyz, Prod.ext_iff, Prod.fst_add, Prod.snd_add,
  Prod.fst_sub, Prod.snd_sub, Prod.fst_neg, Prod.snd_neg, Prod.fst_zero, Prod.snd_zero, true_and, and_true] <;> omega))

abbrev Gh (q : ℕ) : Prop := q / 65536 = 3
def cd (q o : ℕ) : ℕ := if Gh q then 0 else code o
def out (q m u : ℕ) : ℕ := let t := TH (32 * q + 8 * m + u % 8); if u % 1600 < 8 * min (t / 256) 200 then t % 16 else t / 16 % 16
def rt (q m o : ℕ) : ℝ := rate q m o / width q m o
/-- The row of rates for the kind `t`; `h` marks the states at which an unrevealed site may be taken. -/
def row (h : ℕ → ℕ) (q t : ℕ) : ℕ := if q / 65536 = 1 ∧ t = 0 ∧ h q ≠ 0 then 3 else min t 2
abbrev Rw (q m : ℕ) : Prop := q ≤ 262144 ∧ (m < 3 ∨ m = 3 ∧ q / 65536 = 1)
lemma row_ok {q} (l : q ≤ 262144) (h t) : Rw q (row h q t) := by unfold row Rw; /-> ⊢ q ≤ 262144 ∧ ((if q / 65536 = 1 ∧ t = 0 ∧ h q ≠ 0 then 3 else min t 2) < 3 ∨ (if q / 65536 = 1 ∧ t = 0 ∧ h q ≠ 0 then 3 else min t 2) = 3 ∧ q / 65536 = 1) -/ split <;> omega
lemma row_mod (h q t) : row h q t % 3 = min t 2 := by unfold row; /-> ⊢ (if q / 65536 = 1 ∧ t = 0 ∧ h q ≠ 0 then 3 else min t 2) % 3 = min t 2 -/ split <;> omega
lemma pw_row (h q t o) : (160 * PROB (8 * (row h q (t % 4) % 3) + o) / 1600 : ℝ) = pw t o := by
  have : PROB (16 + o) = prob (24 + o) := by unfold PROB prob; /-> ⊢ (if 16 + o < 8 then 17896225 else if 16 + o < 16 then 16871425 else 16977925) / 16 ^ ((16 + o) % 8) % 16 = (if 24 + o < 8 then 17896225 else if 24 + o < 16 then 16871425 else 16977925) / 16 ^ ((24 + o) % 8) % 16 -/ congr 2 <;> grind
  rw [row_mod, pw, show PROB _ = prob (8 * (t % 4) + o) by rcases mod4 t with h | h | h | h <;> rw [h]; exacts [rfl, rfl, rfl, this]]; /-> ⊢ 160 * ↑(prob (8 * (t % 4) + o)) / 1600 = ↑(prob (8 * (t % 4) + o)) / 10 -/ ring

lemma pw_row0 (h q t) : (160 * PROB (8 * (row h q (t % 4) % 3)) / 1600 : ℝ) = pw t 0 := pw_row h q t 0
lemma border_zero {q} : border q = 0 ↔ q < 262144 → 0 < q % 256 ∧ q % 256 < 255 ∧ 256 ≤ q % 65536 ∧ q % 65536 < 65280 := by
  unfold border; /-> ⊢ (if q < 262144 ∧ (q % 256 = 0 ∨ q % 256 = 255 ∨ q % 65536 < 256 ∨ 65280 ≤ q % 65536) then 1 else 0) = 0 ↔ … -/ split <;> omega

lemma mv_eq (o) : mv o = vec (if o < 4 then 1 else -1) (dy o - 1) := by
  unfold mv dy; /-> ⊢ (if o < 2 then (0, 1) else if o < 4 then (1, 0) else if o < 6 then (-1, 0) else (0, -1)) = vec (if o < 4 then 1 else -1) (↑(if o < 2 then 2 else if o < 6 then 1 else 0) - 1) -/ split_ifs <;> first | rfl | omega
lemma after_eq {q} (l : q < 262144) (o) : o < 4 ∧ 1 ≤ dy o ∧ dy o ≤ 2 ∧ after q o = q + 255 + dy o ∨
    4 ≤ o ∧ dy o ≤ 1 ∧ after q o = q + dy o - 257 := by
  unfold after dq dy; split_ifs <;> omega

lemma after_ok {q} (l : q < 262144) (b : border q = 0) (o) : after q o / 65536 = q / 65536 ∧ pt (after q o) = pt q + mv o := by
  have := border_zero.1 b l; have := after_eq l o
  --> this✝ : 0 < q % 256 ∧ q % 256 < 255 ∧ 256 ≤ q % 65536 ∧ q % 65536 < 65280
  --> this : o < 4 ∧ 1 ≤ dy o ∧ dy o ≤ 2 ∧ after q o = q + 255 + dy o ∨ 4 ≤ o ∧ dy o ≤ 1 ∧ after q o = q + dy o - 257
  rw [mv_eq]; /-> ⊢ after q o / 65536 = q / 65536 ∧ pt (after q o) = pt q + vec (if o < 4 then 1 else -1) (↑(dy o) - 1) -/ split <;> sites

lemma rate_eq {q m o} (h : rate q m o ≠ 0) : (Gh q → o = ghost (q % 65536)) ∧
    (o = 7 → q < 262144 ∨ m = 3) ∧ (¬Gh q → o < 7 → rate q m o = 160 * PROB (8 * (m % 3) + o)) := by
  unfold rate at *; /-> h : (if q / 65536 = 3 then if o = ghost (q % 65536) then 1600 else 0 else if q / 65536 = 2 ∧ 106 < q % 65536 / 256 then 0 else if o = 7 then if m = 3 then AA (q % 65536) else if q = 27242 ∧ m ≠ 0 ∨ (q = 92778 ∨ q / 65536 = 2) ∧ m = 0 then 1600 else 0 else if (m = 3 ∨ q = 92778) ∧ (m % 3 ≠ 0 ∨ CODE o % 4 ≠ 0) then 0 else 160 * PROB (8 * (m % 3) + o)) ≠ 0  ⊢ (long) -/ grind (splits := 30)

lemma rate_star {q m o} (h : rate q m o ≠ 0) (l : o < 7) : cd q o % 4 = code o % 4 ∧ (m % 3 = 0 ∨ code o % 4 = 0) := by
  obtain ⟨a, -, b⟩ := rate_eq h
  --> a : Gh q → o = ghost (q % 65536);  b : ¬Gh q → o < 7 → rate q m o = 160 * PROB (8 * (m % 3) + o)
  by_cases x : Gh q
  --> x : Gh q
  · rw [a x, cd, ghost]; split_ifs <;> simp [code]
  --> x : ¬Gh q
  · exact ⟨by simp [cd, x], (by decide : ∀ m < 3, ∀ o < 7, 160 * PROB (8 * m + o) ≠ 0 → m = 0 ∨ code o % 4 = 0) _ (by omega) o l (b x l ▸ h)⟩

lemma rv_le {K s} (h : Bdd K) (z : 0 ≤ s) (k : ∀ η, K η ≤ s) (u η) : Rv (wk K) u η ≤ s * (5 * (2 / 3) ^ (lev u).toNat) := by
  have a := wk_le h z k
  --> a : ∀ (u : Site) (η : Cfg), wk K u η ≤ s * (5 * (2 / 3) ^ (lev u).toNat)
  have x : (2 / 3 : ℝ) ^ (lev u + 1).toNat ≤ (2 / 3) ^ (lev u).toNat := pow_le_pow_of_le_one (by norm_num) (by norm_num) (by omega)
  have y : (2 / 3 : ℝ) ^ ((lev u + -1).toNat + 1) ≤ (2 / 3) ^ (lev u).toNat := pow_le_pow_of_le_one (by norm_num) (by norm_num) (by omega)
  by_cases m : η 0 % 4 = 0
  swap; rw [Rv_zero _ _ m]; /-> m : ¬η 0 % 4 = 0  ⊢ 0 ≤ s * (5 * (2 / 3) ^ (lev u).toNat) -/ positivity
  --> m : η 0 % 4 = 0
  unfold Rv PP
  --> ⊢ ∑ o ∈ range 7, pw (η 0) o * (fun o η => ind (code o % 4 ≠ 0) * wk K (u + mv o) η) o (nxt η o) ≤ s * (5 * (2 / 3) ^ (lev u).toNat)
  refine (sum_le_sum fun o _ => mul_le_mul_of_nonneg_left (mul_le_mul_of_nonneg_left (a ..) (ind_nonneg _)) (pw_nonneg ..)).trans ?_
  --> ⊢ ∑ i ∈ range 7, pw (η 0) i * (ind (code i % 4 ≠ 0) * (s * (5 * (2 / 3) ^ (lev (u + mv i)).toNat))) ≤ s * (5 * (2 / 3) ^ (lev u).toNat)
  simp [sum_range_succ, code, lev_mv, pw, m, prob, pow_succ] at y ⊢
  --> y : (2 / 3) ^ (lev u + -1).toNat * (2 / 3) ≤ (2 / 3) ^ (lev u).toNat
  --> ⊢ 2 / 10 * (s * (5 * (2 / 3) ^ (lev u + 1).toNat)) + 3 / 10 * (s * (5 * (2 / 3) ^ (lev u + 1).toNat)) + 10⁻¹ * (s * (5 * (2 / 3) ^ (lev u + -1).toNat)) ≤ s * (5 * (2 / 3) ^ (lev u).toNat)
  nlinarith [show (0 : ℝ) < (2 / 3) ^ (lev u).toNat by positivity]

/-- What `scan` returns for the site `x`: its tally, and how many sites may be skipped. -/
def Scanned (η : Cfg) (x : Site) (cap w : ℕ) : Prop :=
  w / 131072 = η x ∧ (min cap 1 ≤ w / 1024 % 128 ∧ w / 1024 % 128 ≤ cap) ∧ ∀ j : ℕ, 0 < j → j < w / 1024 % 128 → η (x + vec 0 j) % 4 = 0
def back (ki : ℕ) : Site := vec (N.ng ki) (N.ng ki / 2 : ℕ)
lemma ng_eq (ki) : N.ng ki = max (106 - keyz ki / 256 - LOW) 1 := by simp only [N.ng.eq, N.z.eq, drop2]

variable [Fact Facts] {q m : ℕ}

lemma UU_ok (l : q ≤ 262144) : 0 ≤ UU q ∧ (q < 196608 ∨ UU q = 1) ∧
    (q = 262144 ∨ 0 < UI q ∧ 11258999068426240 * UU q ≤ UI q ∧ (q < 196608 ∨ UI q = 11258999068426240)) := ((fact% 7) q (by omega)).1

lemma step_ok (g : Rw q m) {o} (h : o < 8) : if border q = 1 ∨ rate q m o = 0 then width q m o = 0 else
    if 196608 ≤ q then width q m o = rate q m o else rate q m o * (if o = 7 then 1 else UU (after q o)) ≤ width q m o * UU q := by
  have := sum_eq_zero_iff.1 ((fact% 7) q (by omega)).2 (8 * m + o) (by simp; /-> ⊢ 8 * m + o < if q / 65536 = 1 then 32 else 24 -/ split <;> omega)
  --> this : badstep q ((8 * m + o) / 8) ((8 * m + o) % 8) = 0
  rw [show (8 * m + o) / 8 = m by omega, show (8 * m + o) % 8 = o by omega] at this
  --> this : badstep q m o = 0
  simpa only [badstep, ite_eq_left_iff, one_ne_zero, imp_false, not_not] using this

lemma width_eq (q m o) : (width q m o : ℝ) = ∑ u ∈ range 1600, if out q m u = o then 1 else 0 := by
  have := sum_range_mul 8 200 fun a b => if out q m (a + 8 * b) = o then 1 else 0
  --> this : (∑ r ∈ range (8 * 200), if out q m (r % 8 + 8 * (r / 8)) = o then 1 else 0) = ∑ u ∈ range 8, ∑ v ∈ range 200, if out q m (u + 8 * v) = o then 1 else 0
  simp only [Nat.mod_add_div, Nat.reduceMul] at this
  --> this : (∑ x ∈ range 1600, if out q m x = o then 1 else 0) = …
  rw [this, N.width.eq, Nat.cast_sum]; refine sum_congr rfl fun a h => ?_
  --> a : ℕ;  h : a ∈ range 8
  --> ⊢ ↑(share (TH (32 * q + 8 * m + a)) o) = ∑ v ∈ range 200, if out q m (a + 8 * v) = o then 1 else 0
  simp only [out, show (a + 8 * _) % 8 = a by simp_all]; generalize TH _ = t
  --> t : ℕ
  --> ⊢ ↑(share t o) = ∑ x ∈ range 200, if (if (a + 8 * x) % 1600 < 8 * min (t / 256) 200 then t % 16 else t / 16 % 16) = o then 1 else 0
  rw [← sum_range_add_sum_Ico _ (min_le_right (t / 256) 200), sum_congr rfl fun b g => by rw [if_pos (c := _ < _)]; rw [mem_range] at g h; /-> h : a < 8;  b : ℕ;  g : b < min (t / 256) 200  ⊢ (a + 8 * b) % 1600 < 8 * min (t / 256) 200 -/ omega,
    sum_congr (s₁ := Ico ..) rfl fun b g => by rw [if_neg (c := _ < _)]; rw [mem_Ico] at g; simp at h; /-> b : ℕ;  g : min (t / 256) 200 ≤ b ∧ b < 200;  h : a < 8  ⊢ ¬(a + 8 * b) % 1600 < 8 * min (t / 256) 200 -/ omega]
  --> ⊢ ↑(share t o) = (∑ b ∈ range (min (t / 256) 200), if t % 16 = o then 1 else 0) + ∑ b ∈ Ico (min (t / 256) 200) 200, if t / 16 % 16 = o then 1 else 0
  simp [share, show 200 - min (t / 256) 200 = 200 - t / 256 by omega]

lemma out_ok (g : Rw q m) {u o} (e : out q m u = o) (h : o < 8) : border q = 0 ∧ rate q m o ≠ 0 ∧ (196608 ≤ q → rt q m o = 1) := by
  have w : width q m o ≠ 0 := fun z => by
    --> z : width q m o = 0  ⊢ False
    have := (width_eq q m o).symm
    --> this : (∑ u ∈ range 1600, if out q m u = o then 1 else 0) = ↑(width q m o)
    simp [z] at this; /-> this : ∀ ⦃x : ℕ⦄, x < 1600 → ¬out q m x = o -/ exact @this (u % 1600) (by omega) (by simp [← e, out])
  have a := step_ok g h
  --> a : if border q = 1 ∨ rate q m o = 0 then width q m o = 0 else if 196608 ≤ q then width q m o = rate q m o else (↑(rate q m o) * if o = 7 then 1 else UU (after q o)) ≤ ↑(width q m o) * UU q
  split at a; /-> h✝ : border q = 1 ∨ rate q m o = 0;  a : width q m o = 0 -/ contradiction
  --> h✝ : ¬(border q = 1 ∨ rate q m o = 0)
  --> a : if 196608 ≤ q then width q m o = rate q m o else (↑(rate q m o) * if o = 7 then 1 else UU (after q o)) ≤ ↑(width q m o) * UU q
  rename_i b
  --> b : ¬(border q = 1 ∨ rate q m o = 0)
  refine ⟨by unfold border at *; grind, by omega, fun x => ?_⟩
  --> x : 196608 ≤ q  ⊢ rt q m o = 1
  rw [if_pos x] at a
  --> a : width q m o = rate q m o
  simp [rt, a]; /-> ⊢ ¬rate q m o = 0 -/ omega

lemma avg_out (q m) (f : ℕ → ℝ) :
    (avg 1600).of (fun u => if out q m u < 8 then f (out q m u) else 0) = ∑ o ∈ range 8, width q m o * f o / 1600 := by
  simp only [← mem_range, ← sum_ite_eq _ _ f, width_eq, sum_mul, boole_mul]
  --> ⊢ ((avg 1600).of fun u => ∑ x ∈ range 8, if out q m u = x then f x else 0) = ∑ x ∈ range 8, (∑ x_1 ∈ range 1600, if out q m x_1 = x then f x else 0) / 1600
  rw [avg_eq (by simp), sum_comm, sum_div, Nat.cast_ofNat]

def UN (q o : ℕ) : ℝ := if o = 7 then 1 else UU (after q o)

lemma super (g : Rw q m) (b : border q = 0) {o} (h : o < 8) : rate q m o * UN q o ≤ width q m o * UU q := by
  have a := step_ok g h
  --> a : if border q = 1 ∨ rate q m o = 0 then width q m o = 0 else if 196608 ≤ q then width q m o = rate q m o else (↑(rate q m o) * if o = 7 then 1 else UU (after q o)) ≤ ↑(width q m o) * UU q
  by_cases r : rate q m o = 0 <;> by_cases x : 196608 ≤ q <;> simp [b, r, x] at a <;> simp [a, r, UN]
  --> r : ¬rate q m o = 0;  x : 196608 ≤ q;  a : width q m o = rate q m o
  --> ⊢ (if o = 7 then ↑(rate q m o) else ↑(rate q m o) * UU (after q o)) ≤ ↑(rate q m o) * UU q
  have : 196608 ≤ after q o ∧ after q o ≤ 262144 := by
    obtain rfl | l := g.1.eq_or_lt; simp [after]; have := after_ok l b o; /-> l : q < 262144;  this : after q o / 65536 = q / 65536 ∧ pt (after q o) = pt q + mv o -/ omega
  simp [(UU_ok g.1).2.1.resolve_left x.not_gt, (UU_ok this.2).2.1.resolve_left this.1.not_gt]

lemma sum_super (g : Rw q m) (b : border q = 0) : ∑ o ∈ range 8, rate q m o / 1600 * UN q o ≤ UU q := by
  refine le_trans ?_ ((avg_out q m fun _ => UU q).ge.trans (Mean.le _ fun u => by split <;> simp [UU_ok g.1]))
  --> ⊢ ∑ o ∈ range 8, ↑(rate q m o) / 1600 * UN q o ≤ ∑ o ∈ range 8, ↑(width q m o) * UU q / 1600
  exact sum_le_sum fun o h => by linarith [super g b (mem_range.1 h)]

lemma rt_super (g : Rw q m) (b : border q = 0) {o} (h : o < 8) : rt q m o * UN q o ≤ UU q := by
  rw [rt, div_mul_eq_mul_div]
  --> ⊢ ↑(rate q m o) * UN q o / ↑(width q m o) ≤ UU q
  exact div_le_of_le_mul₀ (by simp) (UU_ok g.1).1 (by linarith [super g b h])

lemma avg_rt (g : Rw q m) (b : border q = 0) (x : ℕ → ℝ) (h : q < 262144 → ∀ o < 8, UN q o ≤ 0 → x o ≤ 0) :
    ∑ o ∈ range 8, rate q m o / 1600 * x o ≤ (avg 1600).of fun u => if out q m u < 8 then rt q m (out q m u) * x (out q m u) else 0 := by
  rw [avg_out q m fun o => rt q m o * x o]
  --> ⊢ ∑ o ∈ range 8, ↑(rate q m o) / 1600 * x o ≤ ∑ o ∈ range 8, ↑(width q m o) * (rt q m o * x o) / 1600
  refine sum_le_sum fun o i => ?_
  --> o : ℕ;  i : o ∈ range 8  ⊢ ↑(rate q m o) / 1600 * x o ≤ ↑(width q m o) * (rt q m o * x o) / 1600
  have i := mem_range.1 i
  --> i : o < 8
  by_cases r : rate q m o = 0
  --> r : rate q m o = 0
  · simp [rt, r]
  --> r : ¬rate q m o = 0
  by_cases w : width q m o = 0
  swap; /-> w : ¬width q m o = 0 -/ exact le_of_eq (by unfold rt; /-> ⊢ ↑(rate q m o) / 1600 * x o = ↑(width q m o) * (↑(rate q m o) / ↑(width q m o) * x o) / 1600 -/ field_simp)
  --> w : width q m o = 0
  grw [h (by have := step_ok g i; split_ifs at this <;> omega) o i (nonpos_of_mul_nonpos_right ((super g b i).trans (by simp [w])) (by positivity))]
  --> ⊢ ↑(rate q m o) / 1600 * 0 ≤ ↑(width q m o) * (rt q m o * x o) / 1600
  simp [w]

/-- `V q` is at most what the automaton expects from the state `q`, if `K p` is paid when it takes in the state `p`. -/
def Leg (h : ℕ → ℕ) (ty : ℕ) (K V : ℕ → Cfg → ℝ) : Prop :=
  (∀ q, Bdd (K q)) ∧ (∃ c, Sm (fun q => lev (pt q)) c V) ∧ ∀ q, q / 65536 = ty → ∀ η, (Gh q ∨ border q ≠ 0 → V q η ≤ UU q) ∧
    (border q = 0 → V q η ≤ rate q (row h q (η 0 % 4)) 7 / 1600 * K q η +
      ∑ o ∈ range 7, rate q (row h q (η 0 % 4)) o / 1600 * V (after q o) (sh (put η (cd q o)) (mv o)))

lemma Leg.le {h ty K V} (v : Leg h ty K V) (t : ty < 4)
    (k : ∀ q (η : Cfg), q / 65536 = ty → rate q (row h q (η 0 % 4)) 7 ≠ 0 → K q η ≤ 1) (e : q / 65536 = ty) (η) : V q η ≤ UU q := by
  obtain ⟨-, ⟨c, v⟩, a⟩ := v
  --> a : ∀ (q : ℕ), q / 65536 = ty → ∀ (η : Cfg), (Gh q ∨ border q ≠ 0 → V q η ≤ UU q) ∧ (border q = 0 → V q η ≤ ↑(rate q (row h q (η 0 % 4)) 7) / 1600 * K q η + ∑ o ∈ range 7, ↑(rate q (row h q (η 0 % 4)) o) / 1600 * V (after q o) (sh (put η (cd q o)) (mv o)))
  --> c : ℝ;  v : Sm (fun q => lev (pt q)) c V
  refine v.cmp UU (fun q _ => q / 65536 = ty) (fun _ _ i => (UU_ok (by omega)).1) after
    (fun q η o => rate q (row h q (η 0 % 4)) o / 1600) (fun q η e => ?_) q η e
  --> e✝ : q✝ / 65536 = ty
  --> ⊢ V q η ≤ UU q ∨ (∀ o < 7, ↑(rate q (row h q (η 0 % 4)) o) / 1600 = 0 ∨ ↑(rate q (row h q (η 0 % 4)) o) / 1600 = pw (η 0) o ∧ lev (pt (after q o)) = lev (pt q) + lev (mv o) ∧ after q o / 65536 = ty) ∧ V q η - UU q ≤ ∑ o ∈ range 7, ↑(rate q (row h q (η 0 % 4)) o) / 1600 * (V (after q o) (nxt η o) - UU (after q o))
  refine (em _).imp (a q e η).1 fun b => ?_
  --> b : ¬(Gh q ∨ border q ≠ 0)
  --> ⊢ (∀ o < 7, ↑(rate q (row h q (η 0 % 4)) o) / 1600 = 0 ∨ ↑(rate q (row h q (η 0 % 4)) o) / 1600 = pw (η 0) o ∧ lev (pt (after q o)) = lev (pt q) + lev (mv o) ∧ after q o / 65536 = ty) ∧ V q η - UU q ≤ ∑ o ∈ range 7, ↑(rate q (row h q (η 0 % 4)) o) / 1600 * (V (after q o) (nxt η o) - UU (after q o))
  simp only [not_or, not_not] at b
  --> b : ¬Gh q ∧ border q = 0
  refine ⟨fun o i => ?_, ?_⟩
  --> o : ℕ;  i : o < 7
  --> ⊢ ↑(rate q (row h q (η 0 % 4)) o) / 1600 = 0 ∨ ↑(rate q (row h q (η 0 % 4)) o) / 1600 = pw (η 0) o ∧ lev (pt (after q o)) = lev (pt q) + lev (mv o) ∧ after q o / 65536 = ty
  · by_cases r : rate q (row h q (η 0 % 4)) o = 0
    --> r : rate q (row h q (η 0 % 4)) o = 0
    · simp [r]
    --> r : ¬rate q (row h q (η 0 % 4)) o = 0
    simp [(rate_eq r).2.2 b.1 i, pw_row, after_ok (by omega) b.2 o, e]
  --> ⊢ V q η - UU q ≤ ∑ o ∈ range 7, ↑(rate q (row h q (η 0 % 4)) o) / 1600 * (V (after q o) (nxt η o) - UU (after q o))
  grw [(a q e η).2 b.2, ← sum_super (row_ok (by omega) h (η 0 % 4)) b.2]
  --> ⊢ ↑(rate q (row h q (η 0 % 4)) 7) / 1600 * K q η + ∑ o ∈ range 7, … * V (after q o) (sh (put η (cd q o)) (mv o)) - ∑ o ∈ range 8, ↑(rate q (row h q (η 0 % 4)) o) / 1600 * UN q o ≤ ∑ o ∈ range 7, ↑(rate q (row h q (η 0 % 4)) o) / 1600 * …
  by_cases r : rate q (row h q (η 0 % 4)) 7 = 0
  swap; grw [k q η e r]
  --> r : ¬rate q (row h q (η 0 % 4)) 7 = 0
  --> ⊢ ↑(rate q (row h q (η 0 % 4)) 7) / 1600 * 1 + ∑ o ∈ range 7, ↑(rate q (row h q (η 0 % 4)) o) / 1600 * V (after q o) (sh (put η (cd q o)) (mv o)) - ∑ o ∈ range 8, ↑(rate q (row h q (η 0 % 4)) o) / 1600 * UN q o ≤ ∑ o ∈ range 7, ↑(rate q (row h q (η 0 % 4)) o) / 1600 * (V (after q o) (nxt η o) - UU (after q o))
  all_goals simp [r, sum_range_succ, UN, cd, b, nxt]; linarith

variable {K : Cfg → ℝ} (b : Bdd K) (k : ∀ η, K η ≤ 1)

lemma border_ok (b : border q ≠ 0) : let r := q % 65536
    apriori r ≤ UU r ∧ 9.03 * apriori r ≤ UU (65536 + r) ∧ (5 * (107 - r / 256) : ℕ) ≤ UU (131072 + r) :=
  ((fact% 8) (q % 65536) (by omega)).2.resolve_left (by rw [Ne, border_zero] at b; rw [border_zero]; /-> b : ¬(q < 262144 → 0 < q % 256 ∧ q % 256 < 255 ∧ 256 ≤ q % 65536 ∧ q % 65536 < 65280)  ⊢ ¬(q % 65536 < 262144 → 0 < q % 65536 % 256 ∧ q % 65536 % 256 < 255 ∧ 256 ≤ q % 65536 % 65536 ∧ q % 65536 % 65536 < 65280) -/ omega)
lemma apriori_eq (q) : apriori (q % 65536) = 5 * (2 / 3) ^ (lev (pt q)).toNat := congrArg (5 * (2 / 3 : ℝ) ^ ·) (by sites)

lemma leg_wk {h ty J W K} (t : ty < 2) (w : Wk J W) (b : ∀ q, Bdd (K q)) (a : ∀ q, q / 65536 = ty → ∀ η,
    (border q ≠ 0 → W (pt q) η ≤ UU q) ∧ J (pt q) η ≤ rate q (row h q (η 0 % 4)) 7 / 1600 * K q η)
    (z : ∀ q, q / 65536 = 1 → ty = 1 → h q ≠ 0 ∨ q = 92778 → ∀ u (η : Cfg), η (pt q - u) % 4 ≠ 0 → J u η = 0) :
    Leg h ty K fun q => W (pt q) := by
  refine ⟨b, w.1.imp fun _ h _ => h _, fun q e η => ⟨fun b => (a q e η).1 (by omega), fun b => ?_⟩⟩
  --> q : ℕ;  e : q / 65536 = ty;  η : Cfg;  b : border q = 0
  --> ⊢ (fun q => W (pt q)) q η ≤ ↑(rate q (row h q (η 0 % 4)) 7) / 1600 * K q η + ∑ o ∈ range 7, ↑(rate q (row h q (η 0 % 4)) o) / 1600 * (fun q => W (pt q)) (after q o) (sh (put η (cd q o)) (mv o))
  refine (w.2 ..).trans_le (add_le_add (a q e η).2 (sum_le_sum fun o i => ?_))
  --> o : ℕ;  i : o ∈ range 7  ⊢ pw (η 0) o * (fun o => W (pt q + mv o)) o (nxt η o) ≤ …
  have i := mem_range.1 i
  --> i : o < 7
  unfold rate; simp only [cd, Gh, show q / 65536 ≠ 3 ∧ q / 65536 ≠ 2 by omega, i.ne, false_and, if_false, CODE_eq, after_ok (by omega) b]
  --> ⊢ pw (η 0) o * W (pt q + mv o) (nxt η o) ≤ ↑(if (row h q (η 0 % 4) = 3 ∨ q = 92778) ∧ (row h q (η 0 % 4) % 3 ≠ 0 ∨ code o % 4 ≠ 0) then 0 else 160 * PROB (8 * (row h q (η 0 % 4) % 3) + o)) / 1600 * W (pt q + mv o) (sh (put η (code o)) (mv o))
  by_cases r : (row h q (η 0 % 4) = 3 ∨ q = 92778) ∧ (row h q (η 0 % 4) % 3 ≠ 0 ∨ code o % 4 ≠ 0) <;> simp -implicitDefEqProofs only [CODE_eq, r]
  swap; /-> r : ¬((row h q (η 0 % 4) = 3 ∨ q = 92778) ∧ (row h q (η 0 % 4) % 3 ≠ 0 ∨ code o % 4 ≠ 0))  ⊢ … ≤ ↑(if False then 0 else …) / 1600 * … -/ simp [pw_row, nxt]
  --> r : (row h q (η 0 % 4) = 3 ∨ q = 92778) ∧ (row h q (η 0 % 4) % 3 ≠ 0 ∨ code o % 4 ≠ 0)
  --> ⊢ … ≤ ↑(if True ∧ True then 0 else …) / 1600 * …
  by_cases g : pw (η 0) o = 0
  --> g : pw (η 0) o = 0
  · simp [g]
  --> g : ¬pw (η 0) o = 0
  have n : nxt η o (pt q - (pt q + mv o)) % 4 ≠ 0 := by rw [← sub_sub, nxt_rev i g]; /-> ⊢ η (pt q - pt q) % 4 ≠ 0 ∨ pt q - pt q = 0 ∧ code o % 4 ≠ 0 -/ simpa [row_mod] using r.2
  have x : q / 65536 = 1 ∧ (h q ≠ 0 ∨ q = 92778) := by rw [row] at r; /-> r : ((if q / 65536 = 1 ∧ η 0 % 4 = 0 ∧ h q ≠ 0 then 3 else min (η 0 % 4) 2) = 3 ∨ q = 92778) ∧ ((if q / 65536 = 1 ∧ η 0 % 4 = 0 ∧ h q ≠ 0 then 3 else min (η 0 % 4) 2) % 3 ≠ 0 ∨ code o % 4 ≠ 0) -/ split at r <;> omega
  simpa using mul_nonpos_of_nonneg_of_nonpos (pw_nonneg ..) (w.keep .zero _ _ _ n fun _ _ y => (z q x.1 (by omega) x.2 _ _ (y ▸ n)).le)

lemma leg_many {h n} {x : ℕ → ℕ} {K : ℕ → Cfg → ℝ} (l : n ≤ 9) (b : ∀ i, Bdd (K i)) (c : h 92778 ≠ 0)
    (e : ∀ q, q / 65536 = 1 ∧ h q ≠ 0 ↔ ∃ i ∈ range n, q = x i)
    (k : ∀ i ∈ range n, ∀ η : Cfg, K i η ≤ 1 ∧ ∀ j ∈ range n, η (pt (x j) - pt (x i)) % 4 ≠ 0 → K i η = 0) :
    Leg h 1 (fun q η => ∑ i ∈ range n, ind (q = x i) * K i η) fun q η => ∑ i ∈ range n, AA (x i % 65536) / 1600 * wk (K i) (pt q + -pt (x i)) η := by
  refine leg_wk (by simp) (wk_sum _ _ _ b) (fun _ => by bdd) (fun q t η => ⟨fun r => ?_, ?_⟩) fun q t _ g u η z => sum_eq_zero fun i m => ?_
  --> q : ℕ;  t : q / 65536 = 1;  η : Cfg;  r : border q ≠ 0
  --> ⊢ ∑ i ∈ range n, ↑(AA (x i % 65536)) / 1600 * wk (K i) (pt q + -pt (x i)) η ≤ UU q
  · have r := (border_ok r).2.1
    --> r : 9.03 * apriori (q % 65536) ≤ UU (65536 + q % 65536)
    rw [show 65536 + q % 65536 = q by omega, apriori_eq] at r
    --> r : 9.03 * (5 * (2 / 3) ^ (lev (pt q)).toNat) ≤ UU q
    have p : (0 : ℝ) ≤ (2 / 3) ^ (lev (pt q)).toNat := by positivity
    grw [sum_le_card_nsmul _ _ (5.016 * (2 / 3) ^ (lev (pt q)).toNat) fun i m => ?_, card_range, nsmul_eq_mul, l]; push_cast; /-> ⊢ 9 * (5.016 * (2 / 3) ^ (lev (pt q)).toNat) ≤ UU q -/ linarith
    --> i : ℕ;  m : i ∈ range n
    --> ⊢ ↑(AA (x i % 65536)) / 1600 * wk (K i) (pt q + -pt (x i)) η ≤ 5.016 * (2 / 3) ^ (lev (pt q)).toNat
    grw [wk_le (b i) zero_le_one fun η => (k i m η).1, ((fact% 8) _ (by omega)).1, apriori_eq]
    --> ⊢ 321 * (5 * (2 / 3) ^ (lev (pt (x i))).toNat) / 1600 * (1 * (5 * (2 / 3) ^ (lev (pt q + -pt (x i))).toNat)) ≤ …
    have := @pow_le_pow_of_le_one ℝ _ _ (2 / 3) _ (by norm_num) (by norm_num) (lev (pt q)).toNat
      ((lev (pt (x i))).toNat + (lev (pt q + -pt (x i))).toNat) (by rw [← sub_eq_add_neg, lev_sub]; /-> ⊢ (lev (pt q)).toNat ≤ (lev (pt (x i))).toNat + (lev (pt q) - lev (pt (x i))).toNat -/ omega)
    --> this : (2 / 3) ^ ((lev (pt (x i))).toNat + (lev (pt q + -pt (x i))).toNat) ≤ (2 / 3) ^ (lev (pt q)).toNat
    rw [pow_add] at this; /-> this : (2 / 3) ^ (lev (pt (x i))).toNat * (2 / 3) ^ (lev (pt q + -pt (x i))).toNat ≤ (2 / 3) ^ (lev (pt q)).toNat -/ linarith
  --> q : ℕ;  t : q / 65536 = 1;  η : Cfg
  --> ⊢ ∑ i ∈ range n, ↑(AA (x i % 65536)) / 1600 * (ind (pt q + -pt (x i) = 0) * K i η) ≤ ↑(rate q (row h q (η 0 % 4)) 7) / 1600 * …
  · rw [mul_sum]; refine sum_le_sum fun i m => ?_
    --> i : ℕ;  m : i ∈ range n  ⊢ … ≤ … * (ind (q = x i) * K i η)
    obtain ⟨a, b⟩ := (e _).2 ⟨i, m, rfl⟩
    --> a : x i / 65536 = 1;  b : h (x i) ≠ 0
    rw [show pt q + -pt (x i) = 0 ↔ q = x i by sites]
    --> ⊢ ↑(AA (x i % 65536)) / 1600 * (ind (q = x i) * K i η) ≤ …
    by_cases g : q = x i <;> simp [g]
    --> g : q = x i
    --> ⊢ ↑(AA (x i % 65536)) / 1600 * K i η ≤ ↑(rate (x i) (row h (x i) (η 0 % 4)) 7) / 1600 * K i η
    by_cases z : η 0 % 4 = 0; simp [rate, row, a, b, z]; /-> z : ¬η 0 % 4 = 0 -/ simp [(k i m η).2 i m (by simpa)]
  --> q : ℕ;  t : q / 65536 = 1;  x✝ : 1 = 1;  g : h q ≠ 0 ∨ q = 92778;  u : Site;  η : Cfg
  --> z : η (pt q - u) % 4 ≠ 0;  i : ℕ;  m : i ∈ range n
  --> ⊢ ↑(AA (x i % 65536)) / 1600 * (ind (u + -pt (x i) = 0) * K i η) = 0
  obtain ⟨j, n, rfl⟩ := (e q).1 ⟨t, g.elim id (· ▸ c)⟩
  --> l : n✝ ≤ 9;  e : ∀ (q : ℕ), q / 65536 = 1 ∧ h q ≠ 0 ↔ ∃ i ∈ range n✝, q = x i
  --> k : ∀ i ∈ range n✝, ∀ (η : Cfg), K i η ≤ 1 ∧ ∀ j ∈ range n✝, η (pt (x j) - pt (x i)) % 4 ≠ 0 → K i η = 0
  --> m : i ∈ range n✝;  j : ℕ;  n : j ∈ range n✝;  t : x j / 65536 = 1;  g : h (x j) ≠ 0 ∨ x j = 92778
  --> z : η (pt (x j) - u) % 4 ≠ 0
  by_cases g : u = pt (x i); simp [(k i m η).2 j n (g ▸ z)]; /-> g : ¬u = pt (x i) -/ simp [add_neg_eq_zero, g]

include b k
lemma leg_one {ty} (t : ty < 2) (v : ∀ η : Cfg, (η 0 % 4 = 0 ↔ ty = 0) → K η = 0) : Leg 0 ty (fun _ => K) fun q => wk K (pt q) := by
  refine leg_wk t (wk_spec K) (fun _ => b) (fun q e η => ⟨fun r => ?_, ?_⟩) fun q _ t g u η z => ?_
  --> q : ℕ;  e : q / 65536 = ty;  η : Cfg;  r : border q ≠ 0  ⊢ wk K (pt q) η ≤ UU q
  · obtain ⟨r, s, -⟩ := border_ok r
    --> r : apriori (q % 65536) ≤ UU (q % 65536);  s : 9.03 * apriori (q % 65536) ≤ UU (65536 + q % 65536)
    have := wk_le b zero_le_one k (pt q) η
    --> this : wk K (pt q) η ≤ 1 * (5 * (2 / 3) ^ (lev (pt q)).toNat)
    rw [apriori_eq] at r s
    --> r : 5 * (2 / 3) ^ (lev (pt q)).toNat ≤ UU (q % 65536)
    --> s : 9.03 * (5 * (2 / 3) ^ (lev (pt q)).toNat) ≤ UU (65536 + q % 65536)
    obtain h | h : q % 65536 = q ∨ 65536 + q % 65536 = q := by omega
    all_goals linarith [congrArg UU h, show (0 : ℝ) ≤ (2 / 3) ^ (lev (pt q)).toNat by positivity]
  --> q : ℕ;  e : q / 65536 = ty;  η : Cfg
  --> ⊢ ind (pt q = 0) * K η ≤ ↑(rate q (row 0 q (η 0 % 4)) 7) / 1600 * K η
  · by_cases g : η 0 % 4 = 0 ↔ ty = 0; /-> g : η 0 % 4 = 0 ↔ ty = 0 -/ simp [v η g]
    --> g : ¬(η 0 % 4 = 0 ↔ ty = 0)
    rw [show pt q = 0 ↔ q = 27242 ∨ q = 92778 by sites]
    --> ⊢ ind (q = 27242 ∨ q = 92778) * K η ≤ ↑(rate q (row 0 q (η 0 % 4)) 7) / 1600 * K η
    simp [rate, row, ind, show q / 65536 ≠ 3 ∧ q / 65536 ≠ 2 ∧ min (η 0 % 4) 2 ≠ 3 by omega]
    --> ⊢ (if q = 27242 ∨ q = 92778 then K η else 0) ≤ (if q = 27242 ∧ ¬η 0 % 4 = 0 ∨ q = 92778 ∧ η 0 % 4 = 0 then 1600 else 0) / 1600 * K η
    split_ifs <;> first | omega | simp
  --> q : ℕ;  x✝ : q / 65536 = 1;  t : ty = 1;  g : 0 q ≠ 0 ∨ q = 92778;  u : Site;  η : Cfg
  --> z : η (pt q - u) % 4 ≠ 0  ⊢ ind (u = 0) * K η = 0
  obtain rfl := g.resolve_left (by simp)
  --> x✝ : 92778 / 65536 = 1;  g : 0 92778 ≠ 0 ∨ 92778 = 92778;  z : η (pt 92778 - u) % 4 ≠ 0
  by_cases g : u = 0 <;> simp [g]; /-> g : u = 0  ⊢ K η = 0 -/ exact v η (iff_of_false (by subst g; exact z) (by omega))

lemma leg_ghost (h) : Leg h 3 (fun _ => K) fun q η => K (sh η (-pt q)) := by
  refine ⟨fun _ => b, ⟨b.choose * rho (-256), fun q η => ?_⟩, fun q g η => ⟨fun _ => ?_, fun b => ?_⟩⟩
  --> q : ℕ;  η : Cfg
  --> ⊢ |(fun q η => K (sh η (-pt q))) q η| ≤ Exists.choose b * rho (-256) * rho ((fun q => lev (pt q)) q)
  · rw [mul_assoc, ← rho_add]
    --> ⊢ |(fun q η => K (sh η (-pt q))) q η| ≤ Exists.choose b * rho (-256 + (fun q => lev (pt q)) q)
    exact (b.choose_spec _).trans (le_mul_of_one_le_right ((abs_nonneg _).trans (b.choose_spec 0)) (one_le_zpow_of_nonpos₀ (by simp) (by norm_num) (by sites)))
  --> q : ℕ;  g : q / 65536 = 3;  η : Cfg;  x✝ : Gh q ∨ border q ≠ 0
  --> ⊢ (fun q η => K (sh η (-pt q))) q η ≤ UU q
  · exact (k _).trans ((UU_ok (by omega)).2.1.resolve_left (by omega)).ge
  --> q : ℕ;  g : q / 65536 = 3;  η : Cfg;  b : border q = 0
  --> ⊢ (fun q η => K (sh η (-pt q))) q η ≤ ↑(rate q (row h q (η 0 % 4)) 7) / 1600 * (fun x => K) q η + ∑ o ∈ range 7, ↑(rate q (row h q (η 0 % 4)) o) / 1600 * (fun q η => K (sh η (-pt q))) (after q o) (sh (put η (cd q o)) (mv o))
  have a (o) : sh (sh (put η (cd q o)) (mv o)) (-pt (after q o)) = sh η (-pt q) := by
    ext; simp [after_ok (by omega) b o, sh, put, cd, Gh, g]; /-> x✝ : Site  ⊢ η (x✝ + (-mv o + -pt q) + mv o) = η (x✝ + -pt q) -/ abel_nf
  simp only [a, rate, g, if_true]
  --> ⊢ K (sh η (-pt q)) ≤ ↑(if 7 = ghost (q % 65536) then 1600 else 0) / 1600 * K η + ∑ x ∈ range 7, ↑(if x = ghost (q % 65536) then 1600 else 0) / 1600 * K (sh η (-pt q))
  have : ghost (q % 65536) < 8 := by unfold ghost; /-> ⊢ (if q % 65536 = 27242 then 7 else if 27242 < q % 65536 then if 106 < q % 65536 % 256 then 6 else 4 else if q % 65536 % 256 < 106 then 0 else 3) < 8 -/ split_ifs <;> simp
  interval_cases e : ghost (q % 65536) <;> simp [sum_range_succ]
  --> e : ghost (q % 65536) = 7;  this : 7 < 8  ⊢ K (sh η (-pt q)) ≤ K η
  exact (congrArg K (funext fun x => congrArg η (by unfold ghost at e; split_ifs at e <;> sites))).le

lemma leg_ex {E} (h) (w : IsEx (fun η => ind (η 0 % 4 = 0) * K η) 0 E) : Leg h 2 (fun _ => K) fun q => E (107 - q % 65536 / 256) := by
  obtain ⟨⟨c, v⟩, e0, w⟩ := w
  --> c : ℝ;  v : Sm (fun k => -↑k) c E;  e0 : E 0 = 0
  --> w : ∀ (k : ℕ), k ≠ 0 → ∀ (η : Cfg), E k η = (fun η => ind (η 0 % 4 = 0) * K η) η + PP (fun o => E (dnk k o)) η
  refine ⟨fun _ => b, ⟨c * rho (-1), fun q η => ?_⟩, fun q e η => ⟨fun b => ?_, fun b => ?_⟩⟩
  --> q : ℕ;  η : Cfg
  --> ⊢ |(fun q => E (107 - q % 65536 / 256)) q η| ≤ c * rho (-1) * rho ((fun q => lev (pt q)) q)
  · dsimp only; rw [mul_assoc, ← rho_add]
    --> ⊢ |E (107 - q % 65536 / 256) η| ≤ c * rho (-1 + lev (pt q))
    by_cases h : 107 - q % 65536 / 256 = 0
    --> h : 107 - q % 65536 / 256 = 0
    · simp [h, e0, rho_pos, v.nonneg 0]
    --> h : ¬107 - q % 65536 / 256 = 0
    · exact (v ..).trans (congrArg (c * rho ·) (by sites)).le
  --> q : ℕ;  e : q / 65536 = 2;  η : Cfg;  b : Gh q ∨ border q ≠ 0
  --> ⊢ (fun q => E (107 - q % 65536 / 256)) q η ≤ UU q
  · have u := (@border_ok _ q (by omega)).2.2
    --> u : ↑(5 * (107 - q % 65536 / 256)) ≤ UU (131072 + q % 65536)
    rw [show 131072 + q % 65536 = q by omega] at u
    --> u : ↑(5 * (107 - q % 65536 / 256)) ≤ UU q
    grw [← u]
    --> ⊢ (fun q => E (107 - q % 65536 / 256)) q η ≤ ↑(5 * (107 - q % 65536 / 256))
    refine v.cmp (fun k => (5 * k : ℕ)) (fun _ _ => True) (fun _ _ _ => by positivity) dnk (fun _ η => pw (η 0)) (fun n η _ => ?_) _ η trivial
    --> n : ℕ;  x✝ : True
    --> ⊢ E n η ≤ ↑(5 * n) ∨ (∀ o < 7, pw (η 0) o = 0 ∨ pw (η 0) o = pw (η 0) o ∧ -↑(dnk n o) = -↑n + lev (mv o) ∧ True) ∧ E n η - ↑(5 * n) ≤ ∑ o ∈ range 7, pw (η 0) o * (E (dnk n o) (nxt η o) - ↑(5 * dnk n o))
    by_cases h : n = 0
    --> h : n = 0
    · simp [h, e0]
    --> h : ¬n = 0
    have d (o) : (dnk n o : ℤ) = n - lev (mv o) := by rw [lev_mv, dnk]; /-> ⊢ ↑(if o < 4 then n - 1 else n + 1) = ↑n - if o < 4 then 1 else -1 -/ split <;> omega
    refine .inr ⟨fun o _ => .inr ⟨rfl, by rw [d]; omega, trivial⟩, ?_⟩
    --> ⊢ E n η - ↑(5 * n) ≤ ∑ o ∈ range 7, pw (η 0) o * (E (dnk n o) (nxt η o) - ↑(5 * dnk n o))
    have d (o) : (dnk n o : ℝ) = n - lev (mv o) := mod_cast d o
    simp only [mul_sub, sum_sub_distrib, w n h, PP, Nat.cast_mul]
    --> ⊢ ind (η 0 % 4 = 0) * K η + ∑ x ∈ range 7, pw (η 0) x * E (dnk n x) (nxt η x) - ↑5 * ↑n ≤ ∑ x ∈ range 7, pw (η 0) x * E (dnk n x) (nxt η x) - ∑ x ∈ range 7, pw (η 0) x * (↑5 * ↑(dnk n x))
    simp only [d, sum_lev _ fun x => (5 : ℕ) * (n - x), ind, sg]
    --> ⊢ (if η 0 % 4 = 0 then 1 else 0) * K η + … - ↑5 * ↑n ≤ … - ((7 + if η 0 % 4 = 0 then 0 else if η 0 % 4 = 1 then 1 else -1) / 10 * (↑5 * (↑n - ↑1)) + (3 - if η 0 % 4 = 0 then 0 else if η 0 % 4 = 1 then 1 else -1) / 10 * (↑5 * (↑n - ↑(-1))))
    push_cast; /-> ⊢ … - 5 * ↑n ≤ … - (… * (5 * (↑n - 1)) + … * (5 * (↑n - -1))) -/ split_ifs <;> linarith [k η]
  --> q : ℕ;  e : q / 65536 = 2;  η : Cfg;  b : border q = 0
  --> ⊢ (fun q => E (107 - q % 65536 / 256)) q η ≤ ↑(rate q (row h q (η 0 % 4)) 7) / 1600 * (fun x => K) q η + ∑ o ∈ range 7, ↑(rate q (row h q (η 0 % 4)) o) / 1600 * (fun q => E (107 - q % 65536 / 256)) (after q o) (sh (put η (cd q o)) (mv o))
  by_cases h : 106 < q % 65536 / 256
  --> h : 106 < q % 65536 / 256
  --> ⊢ … ≤ ↑(rate q (row h✝ q (η 0 % 4)) 7) / 1600 * (fun x => K) q η + ∑ o ∈ range 7, ↑(rate q (row h✝ q (η 0 % 4)) o) / 1600 * …
  · simp [rate, e0, show 107 - q % 65536 / 256 = 0 ∧ q / 65536 = 2 by omega, h]
  --> h : ¬106 < q % 65536 / 256
  --> ⊢ … ≤ ↑(rate q (row h✝ q (η 0 % 4)) 7) / 1600 * (fun x => K) q η + ∑ o ∈ range 7, ↑(rate q (row h✝ q (η 0 % 4)) o) / 1600 * …
  have d (o) : 107 - after q o % 65536 / 256 = dnk (107 - q % 65536 / 256) o := by
    have := border_zero.1 b (by omega); have := @after_eq q (by omega) o; unfold dnk; /-> this✝ : 0 < q % 256 ∧ q % 256 < 255 ∧ 256 ≤ q % 65536 ∧ q % 65536 < 65280;  this : o < 4 ∧ 1 ≤ dy o ∧ dy o ≤ 2 ∧ after q o = q + 255 + dy o ∨ 4 ≤ o ∧ dy o ≤ 1 ∧ after q o = q + dy o - 257  ⊢ 107 - after q o % 65536 / 256 = if o < 4 then 107 - q % 65536 / 256 - 1 else 107 - q % 65536 / 256 + 1 -/ split <;> omega
  beta_reduce; rw [w _ (by omega)]
  --> ⊢ (fun η => ind (η 0 % 4 = 0) * K η) η + PP (fun o => E (dnk (107 - q % 65536 / 256) o)) η ≤ … * K η + ∑ o ∈ range 7, … * E (107 - after q o % 65536 / 256) (sh (put η (cd q o)) (mv o))
  simp [PP, rate, d, pw_row0, pw_row, h, e, show q ≠ 27242 ∧ q ≠ 92778 by omega, show ∀ h t, row h q t ≠ 3 by simp [row, e]; omega, sum_range_succ, ind, cd, Gh, nxt]
  --> ⊢ (if η 0 % 4 = 0 then K η else 0) ≤ (if row h✝ q (η 0 % 4) = 0 then 1600 else 0) / 1600 * K η
  simp [row, e]
  --> ⊢ (if η 0 % 4 = 0 then K η else 0) ≤ (if η 0 % 4 = 0 then 1600 else 0) / 1600 * K η
  split <;> simp

end RW

end
end

section -- Trie

/-! The trie of shapes, and the table that a group of keys builds on it. -/
open Finset Problem Numerics Chance
set_option maxHeartbeats 400000
noncomputable section
namespace RW

lemma pt_mk {q} (t l y : ℕ) (h : l < 256 ∧ y < 256 ∧ q = 65536 * t + 256 * l + y := by (try simp only [wide, keyz]); omega) :
    q / 65536 = t ∧ pt q = vec (l - 106) (y - 106) := by
  simp only [pt, show q / 65536 = t by omega, show q % 65536 = 256 * l + y by omega, show q % 256 = y by omega,
    show (256 * l + y) / 256 = l by omega, and_self]
lemma key_lt {p ki} (a : p < 4096) (b : ki < 36864) : wide p + keyz ki < 65536 ∧ pt (wide p + keyz ki) = ps p + pt (keyz ki) := by
  rw [(pt_mk (q := wide p + keyz ki) 0 (p / 64 + ki / 192) (p % 64 + ki % 192)).2, (pt_mk (q := keyz ki) 0 (ki / 192) (ki % 192)).2]; /-> ⊢ wide p + keyz ki < 65536 ∧ vec (↑(p / 64 + ki / 192) - 106) (↑(p % 64 + ki % 192) - 106) = ps p + vec (↑(ki / 192) - 106) (↑(ki % 192) - 106) -/ sites

def par (t : ℕ) : ℕ := ND t / 4096
def pos (t : ℕ) : ℕ := ND t % 4096
def dep (t : ℕ) : ℕ := HD t / 65536 % 16
lemma par_eq (t) : ND t / 4096 = par t := (rfl)
lemma pos_eq (t) : ND t % 4096 = pos t := (rfl)
def Shape (i : ℕ) : Finset ℕ := if i < NS ∧ i < par i then insert (pos i) (Shape (par i)) else ∅
termination_by NS - i
@[simp] lemma shape_root : Shape NS = ∅ := by rw [Shape]; /-> ⊢ (if NS < NS ∧ NS < par NS then insert (pos NS) (Shape (par NS)) else ∅) = ∅ -/ simp
def kids (i : ℕ) : Finset ℕ := {t ∈ Ico 1 NS | par t = i}

def Tb (gi : ℕ) : ℕ → ℕ := group.T (N.gz gi) (N.gs gi) (N.g2 gi) (N.g3 gi)
def lv (gi i : ℕ) : ℕ := Tb gi i / 33554432 % 16
def Vb (gi ki i : ℕ) : ℕ := if N.gz gi < 65536 ∨ Tb gi i < 1073741824 then Tb gi i else farval i (N.z ki) (N.ks gi ki) (N.ka ki)
lemma Tb_eq (gi) : group.T (N.gz gi) (N.gs gi) (N.g2 gi) (N.g3 gi) = Tb gi := (rfl)
lemma lv_eq (gi i) : Tb gi i / 33554432 % 16 = lv gi i := (rfl)
/-- A number stored as twice its size plus a sign bit. -/
def signed (c : ℕ) : ℝ := (c / 2 : ℕ) * (1 - 2 * (c % 2 : ℕ))

variable [Fact Facts] {i t : ℕ}

lemma node_ok (h : t ∈ Ico 1 NS) : t < par t ∧ par t ≤ NS ∧ BS (par t) ≤ t ∧ t < BS (par t + 1) ∧
    pos t + GP (t - BS (par t)) = pos (par t) ∧ (HD t % 2048 = 0 ∨ 64 * LOW ≤ pos t) ∧ (pos t ≤ 2080 ∧ 0 < pos t % 64) ∧ (par t < NS ∨ pos t = 2080) ∧
    dep t = dep (par t) + 1 ∧ dep t ≤ 9 := by
  rw [mem_Ico] at h
  --> h : 1 ≤ t ∧ t < NS
  exact of_not_not fun g => one_ne_zero (ite_eq_left_iff.1 (((fact% 5) t h.2).resolve_left (by omega)) g)

lemma bs_mono (l : i ≤ t) (h : t ≤ NS + 1) : BS i ≤ BS t := by
  induction t, l using Nat.le_induction with
  --> h : i ≤ NS + 1  ⊢ BS i ≤ BS i
  | base => rfl
  --> n : ℕ;  hmn✝ : i ≤ n;  ih : n ≤ NS + 1 → BS i ≤ BS n;  h : n + 1 ≤ NS + 1  ⊢ BS i ≤ BS (n + 1)
  | succ n _ ih => exact (ih (by omega)).trans ((fact% 4) n h).1

lemma bs_range (h : i ≤ NS + 1) : 1 ≤ BS i ∧ BS i ≤ NS ∧ NS < 33554432 := by
  have := bs_mono i.zero_le h; have := bs_mono h le_rfl; have := fact% 3; /-> this✝¹ : BS 0 ≤ BS i;  this✝ : BS i ≤ BS (NS + 1);  this : 1 ≤ NS ∧ BS 0 = 1 ∧ BS (NS + 1) = NS ∧ NS < 33554432 ∧ HD 0 % 2048 = 0 ∧ HD NS % 2048 = 1 ∧ HD NS / 65536 % 16 = 0 ∧ 8 < LOW ∧ LOW ≤ 32 -/ omega

lemma mem_kids (h : i ≤ NS) : t ∈ kids i ↔ BS i ≤ t ∧ t < BS (i + 1) := by
  rw [kids, mem_filter]
  --> ⊢ t ∈ Ico 1 NS ∧ par t = i ↔ BS i ≤ t ∧ t < BS (i + 1)
  refine ⟨by rintro ⟨m, rfl⟩; simp [node_ok m], fun g => ?_⟩
  --> g : BS i ≤ t ∧ t < BS (i + 1)  ⊢ t ∈ Ico 1 NS ∧ par t = i
  have m : t ∈ Ico 1 NS := by have := @bs_range _ i; have := @bs_range _ (i + 1); simp; /-> this✝ : i ≤ NS + 1 → 1 ≤ BS i ∧ BS i ≤ NS ∧ NS < 33554432;  this : i + 1 ≤ NS + 1 → 1 ≤ BS (i + 1) ∧ BS (i + 1) ≤ NS ∧ NS < 33554432  ⊢ 1 ≤ t ∧ t < NS -/ omega
  have := node_ok m; have := @bs_mono _ (i + 1) (par t); have := @bs_mono _ (par t + 1) i
  --> this✝¹ : t < par t ∧ par t ≤ NS ∧ BS (par t) ≤ t ∧ t < BS (par t + 1) ∧ pos t + GP (t - BS (par t)) = pos (par t) ∧ (HD t % 2048 = 0 ∨ 64 * LOW ≤ pos t) ∧ (pos t ≤ 2080 ∧ 0 < pos t % 64) ∧ (par t < NS ∨ pos t = 2080) ∧ dep t = dep (par t) + 1 ∧ dep t ≤ 9
  --> this✝ : i + 1 ≤ par t → par t ≤ NS + 1 → BS (i + 1) ≤ BS (par t)
  --> this : par t + 1 ≤ i → i ≤ NS + 1 → BS (par t + 1) ≤ BS i
  exact ⟨m, by omega⟩

lemma shape_eq (h : t ∈ Ico 1 NS) : Shape t = insert (pos t) (Shape (par t)) := by
  rw [Shape, if_pos ⟨(mem_Ico.1 h).2, (node_ok h).1⟩]
lemma node_cases (h : t ∈ Icc 1 NS) : t = NS ∨ t ∈ Ico 1 NS ∧ par t ∈ Icc 1 NS := by
  have := @node_ok _ t; simp only [mem_Icc, mem_Ico] at *; /-> h : 1 ≤ t ∧ t ≤ NS;  this : 1 ≤ t ∧ t < NS → t < par t ∧ par t ≤ NS ∧ BS (par t) ≤ t ∧ t < BS (par t + 1) ∧ pos t + GP (t - BS (par t)) = pos (par t) ∧ (HD t % 2048 = 0 ∨ 64 * LOW ≤ pos t) ∧ (pos t ≤ 2080 ∧ 0 < pos t % 64) ∧ (par t < NS ∨ pos t = 2080) ∧ dep t = dep (par t) + 1 ∧ dep t ≤ 9  ⊢ t = NS ∨ (1 ≤ t ∧ t < NS) ∧ 1 ≤ par t ∧ par t ≤ NS -/ omega
@[elab_as_elim] lemma trie_ind {p : ∀ t ∈ Icc 1 NS, Prop} (root : ∀ h, p NS h)
    (step : ∀ t h g, t ∈ Ico 1 NS → p (par t) g → p t h) (t h) : p t h := by
  obtain rfl | ⟨m, g⟩ := node_cases h; /-> h : NS ∈ Icc 1 NS  ⊢ p NS h -/ exact root _
  --> m : t ∈ Ico 1 NS;  g : par t ∈ Icc 1 NS
  have := node_ok m
  --> this : t < par t ∧ par t ≤ NS ∧ BS (par t) ≤ t ∧ t < BS (par t + 1) ∧ pos t + GP (t - BS (par t)) = pos (par t) ∧ (HD t % 2048 = 0 ∨ 64 * LOW ≤ pos t) ∧ (pos t ≤ 2080 ∧ 0 < pos t % 64) ∧ (par t < NS ∨ pos t = 2080) ∧ dep t = dep (par t) + 1 ∧ dep t ≤ 9
  exact step t h g m (trie_ind root step _ g)
termination_by NS - t

lemma pos_lt (m : t ∈ Ico 1 NS) : t - BS (par t) < 1023 ∧ pos t < pos (par t) := by
  have := node_ok m; have := (fact% 4) (par t) (by omega); have := (fact% 1) (t - BS (par t)) (by omega); omega

lemma shape_ok (h : t ∈ Icc 1 NS) : (t = NS ∨ 2080 ∈ Shape t) ∧ ∀ p ∈ Shape t, pos t ≤ p ∧ 0 < p % 64 ∧ p ≤ 2080 := by
  induction t, h using trie_ind with
  --> h✝ : NS ∈ Icc 1 NS
  --> ⊢ (NS = NS ∨ 2080 ∈ Shape NS) ∧ ∀ p ∈ Shape NS, pos NS ≤ p ∧ 0 < p % 64 ∧ p ≤ 2080
  | root => simp
  --> g✝ : par t ∈ Icc 1 NS;  m : t ∈ Ico 1 NS
  --> ih : (par t = NS ∨ 2080 ∈ Shape (par t)) ∧ ∀ p ∈ Shape (par t), pos (par t) ≤ p ∧ 0 < p % 64 ∧ p ≤ 2080
  | step t _ _ m ih => have := node_ok m; have := pos_lt m; rw [shape_eq m]; grind

lemma pos_new (m : t ∈ Ico 1 NS) : pos t ∉ Shape (par t) := fun h => by
  --> ⊢ False
  have := node_ok m; have := pos_lt m; have := (shape_ok (by simp; omega)).2 _ h; /-> this✝¹ : t < par t ∧ par t ≤ NS ∧ BS (par t) ≤ t ∧ t < BS (par t + 1) ∧ pos t + GP (t - BS (par t)) = pos (par t) ∧ (HD t % 2048 = 0 ∨ 64 * LOW ≤ pos t) ∧ (pos t ≤ 2080 ∧ 0 < pos t % 64) ∧ (par t < NS ∨ pos t = 2080) ∧ dep t = dep (par t) + 1 ∧ dep t ≤ 9;  this✝ : t - BS (par t) < 1023 ∧ pos t < pos (par t);  this : pos (par t) ≤ pos t ∧ 0 < pos t % 64 ∧ pos t ≤ 2080 -/ omega

/-- The positions of a shape, from the lowest up. -/
def nthPos (i j : ℕ) : ℕ := pos (anc j i)
lemma anc_spec (h : i ∈ Icc 1 NS) : (range (dep i)).image (nthPos i) = Shape i ∧ (Shape i).card = dep i := by
  induction i, h using trie_ind with
  --> h✝ : NS ∈ Icc 1 NS  ⊢ image (nthPos NS) (range (dep NS)) = Shape NS ∧ #(Shape NS) = dep NS
  | root => simp [dep, fact% 3]
  | step t _ _ m ih =>
    --> t : ℕ;  h✝ : t ∈ Icc 1 NS;  g✝ : par t ∈ Icc 1 NS;  m : t ∈ Ico 1 NS
    --> ih : image (nthPos (par t)) (range (dep (par t))) = Shape (par t) ∧ #(Shape (par t)) = dep (par t)
    --> ⊢ image (nthPos t) (range (dep t)) = Shape t ∧ #(Shape t) = dep t
    have e (j) := congrArg pos (congrFun₂ N.anc.eq j t)
    --> e : ∀ (j : ℕ), pos (anc j t) = pos (if j = 0 then t else anc (j - 1) (ND t / 4096))
    rw [shape_eq m, card_insert_of_notMem (pos_new m), ih.2, ← ih.1]
    --> ⊢ image (nthPos t) (range (dep t)) = insert (pos t) (image (nthPos (par t)) (range (dep (par t)))) ∧ dep (par t) + 1 = dep t
    simp only [node_ok m, range_add_one', and_true]; ext; simp [nthPos, e, par_eq]; /-> ⊢ (a✝ = pos t ∨ ∃ a < dep (par t), pos (anc ({ toFun := fun i => i + 1, inj' := ⋯ } a - 1) (par t)) = a✝) ↔ a✝ = pos t ∨ ∃ a < dep (par t), pos (anc a (par t)) = a✝ -/ rfl
lemma anc_inj (h : i ∈ Icc 1 NS) : Set.InjOn (nthPos i) (range (dep i)) := card_image_iff.1 (by simp [anc_spec h])

lemma level_anti (h : i ≤ t) : level t ≤ level i := by
  unfold level; repeat' apply add_le_add
  --> ⊢ (if t < 16 then 1 else 0) ≤ if i < 16 then 1 else 0
  all_goals split_ifs <;> omega

lemma Tb_spec (gi) (h : i ≤ NS + 1) : Tb gi i % 33554432 = BS i ∧
    lv gi i = (if BS (i + 1) - BS i = 0 then 15 else level (∑ r ∈ range (BS (i + 1) - BS i), N.imp (N.gz gi) (N.gs gi) (N.g2 gi) (N.g3 gi) i (BS i + r))) ∧
    Tb gi i / 536870912 = if HD i % 2048 = 0 ∨ NS ≤ i then 0 else
      if N.gz gi < 65536 then shift (coef (HD i) (N.gz gi) / 2) (HD i / 2048 % 32 + N.gs gi) * 2 + coef (HD i) (N.gz gi) % 2
      else max (dabs (HD i / 1048576) (HD i % 2048) (N.gz gi) (HD i) (N.gs gi)) 2 := by
  have f {t l v} (e : t = BS i + 33554432 * l + 536870912 * v) (g : l < 16) : t % 33554432 = BS i ∧ t / 33554432 % 16 = l ∧ t / 536870912 = v := by
    have := bs_range h; /-> this : 1 ≤ BS i ∧ BS i ≤ NS ∧ NS < 33554432 -/ omega
  refine f (by rw [Tb, N.T.eq]) ?_
  --> ⊢ (if BS (i + 1) - BS i = 0 then 15 else …) < 16
  split; simp; /-> h✝ : ¬BS (i + 1) - BS i = 0  ⊢ level (∑ r ∈ range (BS (i + 1) - BS i), N.imp (N.gz gi) (N.gs gi) (N.g2 gi) (N.g3 gi) i (BS i + r)) < 16 -/ exact (level_anti (Nat.zero_le _)).trans_lt (by decide)

lemma lv_par (gi) (m : t ∈ Ico 1 NS) : lv gi (par t) ≤ min (lv gi t) 12 := by
  have h := node_ok m
  --> h : t < par t ∧ par t ≤ NS ∧ BS (par t) ≤ t ∧ t < BS (par t + 1) ∧ pos t + GP (t - BS (par t)) = pos (par t) ∧ (HD t % 2048 = 0 ∨ 64 * LOW ≤ pos t) ∧ (pos t ≤ 2080 ∧ 0 < pos t % 64) ∧ (par t < NS ∨ pos t = 2080) ∧ dep t = dep (par t) + 1 ∧ dep t ≤ 9
  rw [(Tb_spec gi (by omega)).2.1, if_neg (by omega)]
  --> ⊢ level (∑ r ∈ range (BS (par t + 1) - BS (par t)), N.imp (N.gz gi) (N.gs gi) (N.g2 gi) (N.g3 gi) (par t) (BS (par t) + r)) ≤ min (lv gi t) 12
  refine (level_anti ?_).trans ((by decide : ∀ l < 16, level (IMP l) ≤ min l 12) (lv gi t) (Nat.mod_lt _ (by simp)))
  --> ⊢ IMP (lv gi t) ≤ ∑ r ∈ range (BS (par t + 1) - BS (par t)), …
  refine le_trans ?_ (single_le_sum (a := t - BS (par t)) (by simp) (by simp; /-> ⊢ t - BS (par t) < BS (par t + 1) - BS (par t) -/ omega))
  --> ⊢ IMP (lv gi t) ≤ N.imp (N.gz gi) (N.gs gi) (N.g2 gi) (N.g3 gi) (par t) (BS (par t) + (t - BS (par t)))
  simp [N.imp.eq, h, wr_lt, Tb_eq, lv_eq]

lemma kid_find (h : i ≤ NS) (x) : {t ∈ kids i | pos t = x} = if RK (pos i - x) < BS (i + 1) - BS i then {BS i + RK (pos i - x)} else ∅ := by
  ext t
  --> t : ℕ
  --> ⊢ t ∈ {t ∈ kids i | pos t = x} ↔ t ∈ if RK (pos i - x) < BS (i + 1) - BS i then {BS i + RK (pos i - x)} else ∅
  have a (m : t ∈ kids i) : pos t + GP (t - BS i) = pos i := by rw [kids, mem_filter] at m; obtain ⟨m, rfl⟩ := m; /-> m : t ∈ Ico 1 NS;  h : par t ≤ NS  ⊢ pos t + GP (t - BS (par t)) = pos (par t) -/ simp [node_ok m]
  have := (fact% 4) i (by omega); have := (fact% 1) (t - BS i); have := (fact% 2) (pos i - x) (by unfold pos; /-> this✝ : BS i ≤ BS (i + 1) ∧ BS (i + 1) ≤ 1023 + BS i;  this : t - BS i < 1023 → RK (GP (t - BS i)) = t - BS i ∧ 0 < GP (t - BS i) ∧ GP (t - BS i) ≤ MG (t - BS i + 1) ∧ MG (t - BS i) ≤ MG (t - BS i + 1)  ⊢ ND i % 4096 - x < 4096 -/ omega)
  --> this✝¹ : BS i ≤ BS (i + 1) ∧ BS (i + 1) ≤ 1023 + BS i
  --> this✝ : t - BS i < 1023 → RK (GP (t - BS i)) = t - BS i ∧ 0 < GP (t - BS i) ∧ GP (t - BS i) ≤ MG (t - BS i + 1) ∧ MG (t - BS i) ≤ MG (t - BS i + 1)
  --> this : 1023 ≤ RK (pos i - x) ∨ GP (RK (pos i - x)) = pos i - x
  rw [mem_filter]; rw [mem_kids h] at a ⊢
  --> a : BS i ≤ t ∧ t < BS (i + 1) → pos t + GP (t - BS i) = pos i
  --> ⊢ (BS i ≤ t ∧ t < BS (i + 1)) ∧ pos t = x ↔ …
  grind

lemma kid_pos (m : t ∈ kids i) : max (pos i - MG (BS (i + 1) - BS i)) 1 ≤ pos t := by
  rw [kids, mem_filter] at m; obtain ⟨m, rfl⟩ := m
  --> m : t ∈ Ico 1 NS  ⊢ max (pos (par t) - MG (BS (par t + 1) - BS (par t))) 1 ≤ pos t
  have f (r n) (l : r + 1 ≤ n) (h : n ≤ 1023) : GP r ≤ MG n := by
    induction n, l using Nat.le_induction with
    --> h : r + 1 ≤ 1023  ⊢ GP r ≤ MG (r + 1)
    | base => exact ((fact% 1) r h).2.2.1
    --> ih : n ≤ 1023 → GP r ≤ MG n;  h : n + 1 ≤ 1023  ⊢ GP r ≤ MG (n + 1)
    | succ n _ ih => exact (ih (by omega)).trans ((fact% 1) n h).2.2.2
  have := node_ok m; have := (fact% 4) (par t); have := fact% 3
  --> this✝¹ : t < par t ∧ par t ≤ NS ∧ BS (par t) ≤ t ∧ t < BS (par t + 1) ∧ pos t + GP (t - BS (par t)) = pos (par t) ∧ (HD t % 2048 = 0 ∨ 64 * LOW ≤ pos t) ∧ (pos t ≤ 2080 ∧ 0 < pos t % 64) ∧ (par t < NS ∨ pos t = 2080) ∧ dep t = dep (par t) + 1 ∧ dep t ≤ 9
  --> this✝ : par t < NS + 1 → BS (par t) ≤ BS (par t + 1) ∧ BS (par t + 1) ≤ 1023 + BS (par t)
  --> this : 1 ≤ NS ∧ BS 0 = 1 ∧ BS (NS + 1) = NS ∧ NS < 33554432 ∧ HD 0 % 2048 = 0 ∧ HD NS % 2048 = 1 ∧ HD NS / 65536 % 16 = 0 ∧ 8 < LOW ∧ LOW ≤ 32
  have := f (t - BS (par t)) (BS (par t + 1) - BS (par t)); /-> this : t - BS (par t) + 1 ≤ BS (par t + 1) - BS (par t) → BS (par t + 1) - BS (par t) ≤ 1023 → GP (t - BS (par t)) ≤ MG (BS (par t + 1) - BS (par t)) -/ omega

end RW

end
end

section -- Coef

/-! The residual coefficients, and how well the tables approximate them. -/
open Finset Problem Numerics Chance
set_option maxHeartbeats 400000
noncomputable section
namespace RW

def kk (i : ℕ) : ℝ := (KK i - 2 ^ 63) / 2 ^ 64
def ap (h k : ℕ) : ℕ := AN (h / 1048576 + k) % 4096
def scl (h : ℕ) : ℝ := 1 / 2 ^ 62 / 2 ^ (h / 2048 % 32)
def wv (h k : ℕ) : ℝ := scl h * (AN (h / 1048576 + k) - 2 ^ 63)
def pv (h k : ℕ) : ℝ := scl h * (1024 * (2 ^ 52 - PV (h / 1048576 + k)))
def res (h z : ℕ) : ℝ := ∑ k ∈ range (h % 2048), (wv h k * kk (wide (ap h k) + z) - if wide (ap h k) + z = 27242 then pv h k else 0)
lemma scl_pos (h) : 0 < scl h := by unfold scl; /-> ⊢ 0 < 1 / 2 ^ 62 / 2 ^ (h / 2048 % 32) -/ positivity
lemma scl_eq (h) : (P2 (31 - h / 2048 % 32) : ℝ) = 2 ^ 93 * scl h := by
  rw [P2, Nat.cast_pow, pow_sub₀ _ (by simp) (by omega), scl]; push_cast; /-> ⊢ 2 ^ 31 * (2 ^ (h / 2048 % 32))⁻¹ = 2 ^ 93 * (1 / 2 ^ 62 / 2 ^ (h / 2048 % 32)) -/ ring
lemma cast_dist (a b : ℕ) : (max a b - min a b : ℕ) = |(a - b : ℝ)| := by simp [max_sub_min_eq_abs']

lemma unroll {f : ℕ → ℕ → ℕ} {t : ℕ → ℕ} (h : ∀ a n, f a n = if n = 0 then 0 else t a + if n = 1 then 0 else t (a + 1) +
    if n = 2 then 0 else t (a + 2) + if n = 3 then 0 else t (a + 3) + if n = 4 then 0 else f (a + 4) (n - 4)) (a n) :
    f a n = ∑ k ∈ range n, t (a + k) := by
  induction n using Nat.strong_induction_on generalizing a with | _ n ih
  --> ih : ∀ m < n, ∀ (a : ℕ), f a m = ∑ k ∈ range m, t (a + k)
  rw [h]; split_ifs <;> try (subst n; simp [sum_range_succ, add_assoc]; done)
  --> h✝⁴ : ¬n = 0;  h✝³ : ¬n = 1;  h✝² : ¬n = 2;  h✝¹ : ¬n = 3;  h✝ : ¬n = 4
  --> ⊢ t a + (t (a + 1) + (t (a + 2) + (t (a + 3) + f (a + 4) (n - 4)))) = ∑ k ∈ range n, t (a + k)
  conv_rhs => rw [show n = 4 + (n - 4) by omega, sum_range_add]
  --> ⊢ … = ∑ x ∈ range 4, t (a + x) + ∑ x ∈ range (n - 4), t (a + (4 + x))
  simp [ih (n - 4) (by omega), sum_range_succ, add_assoc]

lemma div_bounds (a b : ℕ) (h : 0 < b := by simp) : (a / b : ℕ) * (b : ℝ) ≤ a ∧ a + 1 ≤ (b : ℝ) * ((a / b : ℕ) + 1) :=
  ⟨mod_cast Nat.div_mul_le_self a b, mod_cast Nat.lt_mul_div_succ a h⟩

lemma mul_spec {w k : ℕ} (a : w < 2 ^ 64) (b : k < 2 ^ 64) : |(w - 2 ^ 63 : ℝ) * ((k - 2 ^ 63) / 2 ^ 64) + 2 ^ 62 - 1024 *
    ((w / 4294967296 * (k / 4294967296) + w % 4294967296 * (k / 4294967296) / 4294967296 + w / 4294967296 * (k % 4294967296) / 4294967296 +
    (9223372036854776320 - w / 2) - k / 2) / 1024 : ℕ)| ≤ 517 := by
  generalize h : (_ / 1024 : ℕ) = m
  --> m : ℕ
  --> h : (w / 4294967296 * (k / 4294967296) + w % 4294967296 * (k / 4294967296) / 4294967296 + w / 4294967296 * (k % 4294967296) / 4294967296 + (9223372036854776320 - w / 2) - k / 2) / 1024 = m
  --> ⊢ |(↑w - 2 ^ 63) * ((↑k - 2 ^ 63) / 2 ^ 64) + 2 ^ 62 - 1024 * ↑m| ≤ 517
  have e (c) : w * k = c * c * (w / c * (k / c)) + c * (w % c * (k / c) + w / c * (k % c)) + w % c * (k % c) := by
    rw [← congrArg₂ (· * ·) (w.div_add_mod c) (k.div_add_mod c)]; /-> ⊢ (c * (w / c) + w % c) * (c * (k / c) + k % c) = … -/ ring
  have e := e 4294967296
  --> e : w * k = 4294967296 * 4294967296 * (w / 4294967296 * (k / 4294967296)) + 4294967296 * (w % 4294967296 * (k / 4294967296) + w / 4294967296 * (k % 4294967296)) + w % 4294967296 * (k % 4294967296)
  have f : w % 4294967296 * (k % 4294967296) ≤ 2 ^ 32 * 2 ^ 32 := by gcongr <;> omega
  have g (c) (a : w < c) (b : k < c) : c * (w + k) ≤ c * c + w * k := by clear * - a b; nlinarith
  have g := g _ a b
  --> g : 2 ^ 64 * (w + k) ≤ 2 ^ 64 * 2 ^ 64 + w * k
  have : 2 ^ 127 + w * k ≤ 2 ^ 63 * (1034 + w + k + 2048 * m) ∧ 2 ^ 63 * (w + k + 2048 * m) ≤ 517 * 2 ^ 64 + 2 ^ 127 + w * k := by
    constructor <;> omega
  rify at this; rw [abs_le]; /-> this : 2 ^ 127 + ↑w * ↑k ≤ 2 ^ 63 * (1034 + ↑w + ↑k + 2048 * ↑m) ∧ 2 ^ 63 * (↑w + ↑k + 2048 * ↑m) ≤ 517 * 2 ^ 64 + 2 ^ 127 + ↑w * ↑k  ⊢ -517 ≤ … ∧ (↑w - 2 ^ 63) * ((↑k - 2 ^ 63) / 2 ^ 64) + 2 ^ 62 - 1024 * ↑m ≤ 517 -/ constructor <;> linarith

lemma shift_eq (x n) : shift x n = 2 ^ 40 * x / 2 ^ n := by
  simp only [N.shift.eq, P2]; generalize 40 = c; split <;> rename_i h
  --> c : ℕ;  h : n < c  ⊢ x * 2 ^ (n - c + (c - n)) = 2 ^ c * x / 2 ^ n
  · obtain ⟨k, rfl⟩ := Nat.exists_eq_add_of_le h.le; /-> k : ℕ;  h : n < n + k  ⊢ x * 2 ^ (n - (n + k) + (n + k - n)) = 2 ^ (n + k) * x / 2 ^ n -/ simp [pow_add, mul_assoc, mul_comm x]
  --> c : ℕ;  h : ¬n < c  ⊢ x / 2 ^ (n - c + (c - n)) = 2 ^ c * x / 2 ^ n
  · obtain ⟨k, rfl⟩ := Nat.exists_eq_add_of_le (not_lt.1 h); /-> k : ℕ;  h : ¬c + k < c  ⊢ x / 2 ^ (c + k - c + (c - (c + k))) = 2 ^ c * x / 2 ^ (c + k) -/ simp [pow_add, Nat.mul_div_mul_left]

lemma abs_signed (c) : |signed c| = (c / 2 : ℕ) := by rcases c.mod_two_eq_zero_or_one with h | h <;> norm_num [signed, h]

variable [Fact Facts] {i k ki : ℕ}

lemma gg_ok (l : i < 66000) : GG i < 3 * 10 ^ 18 ∧ (GG i = 0 ∨ 64 ≤ i / 256 ∧ i / 256 ≤ 190 ∧ 64 ≤ i % 256 ∧ i % 256 ≤ 190) := (fact% 0) i l
lemma KK_eq (l : i < 65536) : KK i < 2 ^ 64 ∧ KK i + GG (256 + i) + 2 * GG (i - 257) = 2 ^ 63 + 3 * GG (i - 256) := by
  have f (i l) := (@gg_ok _ i l).1
  --> f : ∀ i < 66000, GG i < 3 * 10 ^ 18
  have := f (256 + i); have := f (i - 257); have := f (i - 256); unfold KK; /-> this✝¹ : 256 + i < 66000 → GG (256 + i) < 3 * 10 ^ 18;  this✝ : i - 257 < 66000 → GG (i - 257) < 3 * 10 ^ 18;  this : i - 256 < 66000 → GG (i - 256) < 3 * 10 ^ 18  ⊢ 9223372036854775808 + 3 * GG (i - 256) - GG (256 + i) - 2 * GG (i - 257) < 2 ^ 64 ∧ 9223372036854775808 + 3 * GG (i - 256) - GG (256 + i) - 2 * GG (i - 257) + GG (256 + i) + 2 * GG (i - 257) = 2 ^ 63 + 3 * GG (i - 256) -/ omega
lemma ap_lt (h k) : ap h k < 4096 := by unfold ap; /-> ⊢ AN (h / 1048576 + k) % 4096 < 4096 -/ omega

def mate (a : Σ _ : ℕ, ℕ) : Σ _ : ℕ, ℕ := let p := PT (HD a.1 / 1048576 + a.2); ⟨p / 2048, p % 2048⟩
lemma pair_ok (a : i ≤ NS) (b : k < HD i % 2048) : let j := (mate ⟨i, k⟩).1; let l := (mate ⟨i, k⟩).2
    (j ≤ NS ∧ l < HD j % 2048 ∧ PT (HD j / 1048576 + l) = 2048 * i + k ∧ (AN (HD i / 1048576 + k) ≤ 18446744073709551615 ∧ ap (HD i) k < 3584) ∧
      (j < i ∨ same 16 i j (ap (HD i) k) (ap (HD j) l) = 1)) ∧
    differ (PV (HD i / 1048576 + k)) (HD i / 2048 % 32) (AN (HD j / 1048576 + l)) (HD j / 2048 % 32 + 10) = pairerr i (HD i) k := by
  refine (ite_eq_iff.1 rfl).resolve_right fun h => (fact% 6).not_ge (h.2.le.trans ?_)
  unfold errN nodeerr
  rw [← add_sum_erase _ _ (mem_range_succ_iff.2 a), ← add_sum_erase _ _ (mem_range.2 b)]
  exact le_add_right (le_add_right le_self_add)

lemma coef_spec (a : i ≤ NS) (b : ki < 36864) :
    |res (HD i) (keyz ki) - 1024 * scl (HD i) * signed (coef (HD i) (keyz ki))| ≤ (HD i % 2048 : ℕ) * (scl (HD i) * 517) := by
  have e (s t : ℕ) : signed (2 * (max s t - min s t) + if s < t then 1 else 0) = s - t := by
    rcases lt_or_ge s t with h | h
    --> h : s < t
    · simp [signed, h, h.le, Nat.mul_add_div]; /-> ⊢ (↑t - ↑s) * (1 - 2) = ↑s - ↑t -/ ring
    --> h : t ≤ s
    · simp [signed, h, h.not_gt]
  simp only [coef, e, unroll (f := (dot · · (keyz ki))) (t := (N.term · (keyz ki))) fun _ _ => congrFun₃ N.dot.eq .., res]
  --> ⊢ |∑ k ∈ range (HD i % 2048), (wv (HD i) k * kk (wide (ap (HD i) k) + keyz ki) - if wide (ap (HD i) k) + keyz ki = 27242 then pv (HD i) k else 0) - 1024 * scl (HD i) * (↑(∑ k ∈ range (HD i % 2048), N.term (HD i / 1048576 + k) (keyz ki)) - ↑(9007199254740992 * (HD i % 2048)))| ≤ ↑(HD i % 2048) * (scl (HD i) * 517)
  have e (f : ℕ → ℕ) (c n : ℕ) : (∑ k ∈ range n, f k : ℕ) - (c * n : ℕ) = ∑ k ∈ range n, (f k - c : ℝ) := by simp [mul_comm]
  rw [e, mul_sum, ← sum_sub_distrib]
  --> ⊢ |∑ x ∈ range (HD i % 2048), ((wv (HD i) x * kk (wide (ap (HD i) x) + keyz ki) - if wide (ap (HD i) x) + keyz ki = 27242 then pv (HD i) x else 0) - 1024 * scl (HD i) * (↑(N.term (HD i / 1048576 + x) (keyz ki)) - ↑9007199254740992))| ≤ ↑(HD i % 2048) * (scl (HD i) * 517)
  refine (abs_sum_le_sum_abs ..).trans ((sum_le_card_nsmul _ _ (scl (HD i) * 517) fun k m => ?_).trans (by simp))
  --> k : ℕ;  m : k ∈ range (HD i % 2048)
  --> ⊢ |(wv (HD i) k * kk (wide (ap (HD i) k) + keyz ki) - if wide (ap (HD i) k) + keyz ki = 27242 then pv (HD i) k else 0) - 1024 * scl (HD i) * (↑(N.term (HD i / 1048576 + k) (keyz ki)) - ↑9007199254740992)| ≤ scl (HD i) * 517
  have s := scl_pos (HD i)
  --> s : 0 < scl (HD i)
  grw [← mul_spec (Nat.lt_succ_of_le (pair_ok a (mem_range.1 m)).1.2.2.2.1.1) (KK_eq (key_lt (ap_lt (HD i) k) b).1).1]
  conv_rhs => rw [← abs_of_pos s, ← abs_mul]
  refine (congrArg _ ?_).le
  unfold ap wide wv pv kk; simp only [N.term.eq]; split <;> simp only [Nat.cast_add, Nat.cast_ofNat] <;> generalize (_ / 1024 : ℕ) = x <;> ring

lemma res_le (a : i ≤ NS) (b : ki < 36864) :
    |res (HD i) (keyz ki)| ≤ scl (HD i) * (1024 * (coef (HD i) (keyz ki) / 2) + 517 * (HD i % 2048) : ℕ) := by
  have := (abs_sub_abs_le_abs_sub ..).trans (coef_spec a b)
  --> this : |res (HD i) (keyz ki)| - |1024 * scl (HD i) * signed (coef (HD i) (keyz ki))| ≤ ↑(HD i % 2048) * (scl (HD i) * 517)
  simp [abs_signed, abs_of_pos (scl_pos _)] at this ⊢; /-> this : |res (HD i) (keyz ki)| ≤ ↑(HD i % 2048) * (scl (HD i) * 517) + 1024 * scl (HD i) * ↑(coef (HD i) (keyz ki) / 2)  ⊢ |res (HD i) (keyz ki)| ≤ scl (HD i) * (1024 * ↑(coef (HD i) (keyz ki) / 2) + 517 * ↑(HD i % 2048)) -/ linarith

def KA (ki : ℕ) : ℕ := KP ki 1 * 2 ^ KP ki 7
lemma key_ok (b : ki < 36864) : KP ki 0 < NG ∧ 0 < KA ki ∧ (KP ki 2 = 0 ∨ gain ki * errR ≤ 1) ∧
    (65536 ≤ GR (KP ki 0) 0 ∨ GR (KP ki 0) 0 = keyz ki ∧ KA ki = 1) ∧ RI (keyz ki) < 36864 ∧ KEY (RI (keyz ki)) = ki ∧ KEY ki < 36864 :=
  of_not_not fun g => one_ne_zero (ite_eq_left_iff.1 ((fact% 11) ki b) g)

lemma unit_pos (b : ki < 36864) : 0 < unit ki := by
  have := Nat.pos_of_mul_pos_right (key_ok b).2.1; unfold unit; /-> this : 0 < KP ki 1  ⊢ 0 < ↑(KP ki 1) * 2 ^ (GR (KP ki 0) 1 + KP ki 7) / 4951760157141521099596496896 -/ positivity

theorem val_spec {gi} (m : i ∈ Ico 1 NS) (b : ki < 36864) (e : KP ki 0 = gi) :
    |res (HD i) (keyz ki) - unit ki * signed (Vb gi ki i / 536870912)| ≤ unit ki + (HD i % 2048 : ℕ) * (scl (HD i) * 517) := by
  have a := (mem_Ico.1 m).2
  --> a : i < NS
  have c := coef_spec a.le b
  --> c : |res (HD i) (keyz ki) - 1024 * scl (HD i) * signed (coef (HD i) (keyz ki))| ≤ ↑(HD i % 2048) * (scl (HD i) * 517)
  have t := (@Tb_spec _ i gi (by omega)).2.2
  --> t : Tb gi i / 536870912 = if HD i % 2048 = 0 ∨ NS ≤ i then 0 else if N.gz gi < 65536 then shift (coef (HD i) (N.gz gi) / 2) (HD i / 2048 % 32 + N.gs gi) * 2 + coef (HD i) (N.gz gi) % 2 else max (dabs (HD i / 1048576) (HD i % 2048) (N.gz gi) (HD i) (N.gs gi)) 2
  obtain ⟨-, z, -, k, -⟩ := key_ok b
  --> z : 0 < KA ki;  k : 65536 ≤ GR (KP ki 0) 0 ∨ GR (KP ki 0) 0 = keyz ki ∧ KA ki = 1
  have u := unit_pos b; have s := scl_pos (HD i)
  --> u : 0 < unit ki;  s : 0 < scl (HD i)
  simp only [e, ← congrFun N.gz.eq, a.not_ge, or_false] at k t
  --> k : 65536 ≤ N.gz gi ∨ N.gz gi = keyz ki ∧ KA ki = 1
  --> t : Tb gi i / 536870912 = if HD i % 2048 = 0 then 0 else …
  split at t <;> rename_i d
  --> d : HD i % 2048 = 0;  t : Tb gi i / 536870912 = 0
  · simp [Vb, show Tb gi i < 1073741824 by omega, t, signed, res, d, u.le]
  --> d : ¬HD i % 2048 = 0;  t : Tb gi i / 536870912 = …
  have hu : 2 ^ 30 * unit ki = scl (HD i) * (2 ^ (HD i / 2048 % 32 + N.gs gi) * KA ki) := by
    simp only [unit, scl, KA, e, N.gs.eq, pow_add]; push_cast; field_simp; /-> ⊢ 2 ^ 92 * ↑(KP ki 1) = ↑(KP ki 1) * 4951760157141521099596496896 -/ ring
  have E : 0 ≤ (HD i % 2048 : ℕ) * (scl (HD i) * 517) := by positivity
  obtain ⟨n, hn, n1, n2⟩ : ∃ n : ℕ, shift (coef (HD i) (keyz ki) / 2) (HD i / 2048 % 32 + N.gs gi) / KA ki = n ∧
      unit ki * n ≤ 1024 * scl (HD i) * (coef (HD i) (keyz ki) / 2 : ℕ) ∧ 1024 * scl (HD i) * (coef (HD i) (keyz ki) / 2 : ℕ) ≤ unit ki * (n + 1) := by
    generalize coef _ _ / 2 = x, _ + N.gs gi = y at hu ⊢
    --> x y : ℕ;  hu : 2 ^ 30 * unit ki = scl (HD i) * (2 ^ y * ↑(KA ki))
    --> ⊢ ∃ n, shift x y / KA ki = n ∧ unit ki * ↑n ≤ 1024 * scl (HD i) * ↑x ∧ 1024 * scl (HD i) * ↑x ≤ unit ki * (↑n + 1)
    rw [shift_eq, Nat.div_div_eq_div_mul]
    --> ⊢ ∃ n, 2 ^ 40 * x / (2 ^ y * KA ki) = n ∧ …
    obtain ⟨p, q⟩ := div_bounds (2 ^ 40 * x) (2 ^ y * KA ki) (by positivity)
    --> p : ↑(2 ^ 40 * x / (2 ^ y * KA ki)) * ↑(2 ^ y * KA ki) ≤ ↑(2 ^ 40 * x)
    --> q : ↑(2 ^ 40 * x) + 1 ≤ ↑(2 ^ y * KA ki) * (↑(2 ^ 40 * x / (2 ^ y * KA ki)) + 1)
    generalize 2 ^ 40 * x / _ = n at *
    --> n : ℕ;  p : ↑n * ↑(2 ^ y * KA ki) ≤ ↑(2 ^ 40 * x)
    --> q : ↑(2 ^ 40 * x) + 1 ≤ ↑(2 ^ y * KA ki) * (↑n + 1)
    --> ⊢ ∃ n_1, n = n_1 ∧ unit ki * ↑n_1 ≤ 1024 * scl (HD i) * ↑x ∧ 1024 * scl (HD i) * ↑x ≤ unit ki * (↑n_1 + 1)
    push_cast at p q
    --> p : ↑n * (2 ^ y * ↑(KA ki)) ≤ 1099511627776 * ↑x
    --> q : 1099511627776 * ↑x + 1 ≤ 2 ^ y * ↑(KA ki) * (↑n + 1)
    exact ⟨n, rfl, by linear_combination (scl (HD i) * p + n * hu) / 2 ^ 30, by linear_combination (scl (HD i) * q - (n + 1) * hu + s) / 2 ^ 30⟩
  have sn (n c : ℕ) : signed (n * 2 + c % 2) = n * (1 - 2 * (c % 2 : ℕ)) := by simp [signed, show (n * 2 + c % 2) / 2 = n by clear * -; omega]
  rw [signed, abs_le] at c
  --> c : -(↑(HD i % 2048) * (scl (HD i) * 517)) ≤ res (HD i) (keyz ki) - 1024 * scl (HD i) * (↑(coef (HD i) (keyz ki) / 2) * (1 - 2 * ↑(coef (HD i) (keyz ki) % 2))) ∧ res (HD i) (keyz ki) - 1024 * scl (HD i) * (↑(coef (HD i) (keyz ki) / 2) * (1 - 2 * ↑(coef (HD i) (keyz ki) % 2))) ≤ ↑(HD i % 2048) * (scl (HD i) * 517)
  by_cases g : N.gz gi < 65536 <;> simp only [g, Vb, if_true, if_false, true_or, false_or] at t ⊢
  --> g : N.gz gi < 65536;  t : Tb gi i / 536870912 = …
  --> ⊢ |res (HD i) (keyz ki) - unit ki * signed (Tb gi i / 536870912)| ≤ …
  · replace k := k.resolve_left g.not_ge
    --> k : N.gz gi = keyz ki ∧ KA ki = 1
    simp only [k, Nat.div_one] at hn
    --> hn : shift (coef (HD i) (keyz ki) / 2) (HD i / 2048 % 32 + N.gs gi) = n
    simp only [t, k, hn, sn, abs_le]
    --> ⊢ -(unit ki + ↑(HD i % 2048) * (scl (HD i) * 517)) ≤ res (HD i) (keyz ki) - unit ki * (↑n * (1 - 2 * ↑(coef (HD i) (keyz ki) % 2))) ∧ res (HD i) (keyz ki) - unit ki * (↑n * (1 - 2 * ↑(coef (HD i) (keyz ki) % 2))) ≤ …
    rcases (coef (HD i) (keyz ki)).mod_two_eq_zero_or_one with h | h <;> norm_num [h] at c ⊢ <;> constructor <;> linarith
  --> g : ¬N.gz gi < 65536
  --> t : Tb gi i / 536870912 = max (dabs (HD i / 1048576) (HD i % 2048) (N.gz gi) (HD i) (N.gs gi)) 2
  --> ⊢ |res (HD i) (keyz ki) - unit ki * signed ((if Tb gi i < 1073741824 then Tb gi i else farval i (N.z ki) (N.ks gi ki) (N.ka ki)) / 536870912)| ≤ …
  rw [if_neg (by clear * - t; /-> ⊢ ¬Tb gi i < 1073741824 -/ omega)]
  --> ⊢ |res (HD i) (keyz ki) - unit ki * signed (… / 536870912)| ≤ …
  replace hn : shift (coef (HD i) (keyz ki) / 2) (HD i / 2048 % 32 + N.ks gi ki) / N.ka ki = n := by
    simp only [← hn, shift_eq, Nat.div_div_eq_div_mul, N.ks.eq, N.ka.eq, KA]; /-> ⊢ 2 ^ 40 * (coef (HD i) (keyz ki) / 2) / (2 ^ (HD i / 2048 % 32 + (N.gs gi + KP ki 7)) * KP ki 1) = 2 ^ 40 * (coef (HD i) (keyz ki) / 2) / (2 ^ (HD i / 2048 % 32 + N.gs gi) * (KP ki 1 * 2 ^ KP ki 7)) -/ exact congrArg _ (by ring)
  simp only [N.farval.eq, N.z.eq, hn]
  --> ⊢ |res (HD i) (keyz ki) - unit ki * signed (536870912 * (n * 2 + coef (HD i) (keyz ki) % 2) / 536870912)| ≤ …
  rw [Nat.mul_div_cancel_left _ (by simp), sn, abs_le]
  --> ⊢ -(unit ki + ↑(HD i % 2048) * (scl (HD i) * 517)) ≤ res (HD i) (keyz ki) - unit ki * (↑n * (1 - 2 * ↑(coef (HD i) (keyz ki) % 2))) ∧ res (HD i) (keyz ki) - unit ki * (↑n * (1 - 2 * ↑(coef (HD i) (keyz ki) % 2))) ≤ …
  rcases (coef (HD i) (keyz ki)).mod_two_eq_zero_or_one with h | h <;> norm_num [h] at c ⊢ <;> constructor <;> linarith

lemma errR_spec : ∑ i ∈ Ico 1 NS, (HD i % 2048 : ℕ) * (scl (HD i) * 517) = errR := by
  simp only [errR, Nat.cast_sum, Nat.cast_mul, scl_eq, mul_sum, sum_div]
  --> ⊢ … = ∑ i ∈ range NS, 517 * (↑(HD i % 2048) * (2 ^ 93 * scl (HD i))) / 9903520314283042199192993792
  rw [sum_range_eq_add_Ico _ (fact% 3).1]; simp [fact% 3]
  --> ⊢ … = ∑ x ∈ Ico 1 NS, 517 * (↑(HD x % 2048) * (2 ^ 93 * scl (HD x))) / 9903520314283042199192993792
  exact sum_congr rfl fun _ _ => by ring

end RW

end
end

section -- Search


/-! The list of thinned sites, and the randomly pruned search for the shapes among them. -/
open Finset Problem Numerics Chance
set_option maxHeartbeats 400000
noncomputable section
namespace RW

/-- The thinned kinds: `u` at the walker, `f p` at the position `p`. -/
structure Th where
  u : ℕ
  f : ℕ → ℕ
  hu : u < 3
  lt : ∀ p, f p < 3
  out : ∀ p, p = 0 ∨ 2080 < p → f p = 0

namespace Th
variable (σ : Th)
def prev : ℕ → ℕ | 0 => 0 | x + 1 => if σ.f x = 0 then prev x else x
def nth : ℕ → ℕ | 0 => 2081 | k + 1 => σ.prev (nth k)
lemma prev_spec (x) : σ.prev x ≤ x - 1 ∧ (σ.f (σ.prev x) = 0 → σ.prev x = 0) ∧ ∀ y, σ.prev x < y → y < x → σ.f y = 0 := by
  induction x <;> grind [prev]
lemma prev_skip {a b} (l : a ≤ b) (h : ∀ x, a ≤ x → x < b → σ.f x = 0) : σ.prev b = σ.prev a := by
  induction b, l using Nat.le_induction <;> grind [prev]
attribute [irreducible] prev
lemma nth_anti : Antitone σ.nth := antitone_nat_of_succ_le fun _ => (σ.prev_spec _).1.trans (Nat.sub_le ..)
lemma nth_le (k) : σ.nth k ≤ 2081 := σ.nth_anti k.zero_le
def chi (i : ℕ) : ℝ := sgn * sg σ.u * ∏ p ∈ Shape i, sg (σ.f p)

def Enum (d : Draw) (ji jk tb tl ki fs : ℕ) : Prop := N.sz d ji jk tb tl ki fs = σ.u ∧ ∀ k,
  group.L2 (N.nextsite d ji jk tb tl ki fs) (N.hd d ji jk tb tl ki fs) k % 16384 = 4 * σ.nth (k + 1) + σ.f (σ.nth (k + 1)) ∧
  (N.nl d ji jk tb tl ki fs ≤ k ↔ σ.nth (k + 1) = 0)

inductive Lk (L : ℕ → ℕ) : ℕ → ℕ → Prop
  | nil : Lk L 0 0
  | cons {x j} : 0 < x ∧ x < 4096 ∧ j < 1024 → Lk L (L j / 4096) (σ.prev x) →
    Lk L (σ.f x + 4 * x + 16384 * (j % 1024) + 16777216 * (L j / 68719476736 + 1)) x
end Th

def thn (t w : ℕ) : ℕ := let m := min (t % 4) 2; if m = 0 ∨ t < 4096 ∨ odds t (3 - m) = 0 ∨ odds t (3 - m) ≤ w then m else 0
def rng (t : ℕ) : ℕ := odds t (min (t % 4) 2)
lemma thn_lt (t w) : thn t w < 3 := by simp only [thn]; /-> ⊢ (if min (t % 4) 2 = 0 ∨ t < 4096 ∨ odds t (3 - min (t % 4) 2) = 0 ∨ odds t (3 - min (t % 4) 2) ≤ w then min (t % 4) 2 else 0) < 3 -/ split <;> omega
lemma thn_zero {t} (h : t % 4 = 0) (w) : thn t w = 0 := by simp [thn, h]
/-- The site of the position `p`, relative to the walker. -/
def loc (ki p : ℕ) : Site := ps p + pt (keyz ki)
def tly (ki : ℕ) (η : Cfg) : ℕ → ℕ
  | 0 => η 0
  | p + 1 => if (p = 0 ∨ 2080 < p) ∨ p < 64 * LOW ∨ loc ki p = 0 then 0 else η (loc ki p)
def thinned (ki : ℕ) (η : Cfg) (ω : ℕ → ℕ) : Th :=
  ⟨thn (tly ki η 0) (ω 0), fun p => thn (tly ki η (p + 1)) (ω (p + 1)), thn_lt .., fun _ => thn_lt .., fun p h => thn_zero (by simp [tly, h]) _⟩
def drawn (ki : ℕ) (η : Cfg) (d : Draw) : Th :=
  thinned ki η fun j => if j < 2082 then randint d (2000 + j) (max (rng (tly ki η j)) 1) else 0

variable [Fact Facts] {σ : Th} {d : Draw} {gi ki ji jk tb tl fs jl i : ℕ}

theorem enum_drawn {η} (lk : ki < 36864) (l : fs ≤ 1020) (e : 2080 < N.hd d ji jk tb tl ki fs % 4096)
    (h : ∀ x cap, x < 65536 ∧ 106 ≤ x / 256 + N.ng ki ∧ cap < 128 → Scanned η (pt x) cap (N.scan d ji jk tb tl ki fs x cap)) :
    (drawn ki η (lane d tb)).Enum d ji jk tb tl ki fs := by
  constructor
  --> ⊢ N.sz d ji jk tb tl ki fs = (drawn ki η (lane d tb)).u
  · simp only [N.sz.eq, (h 27242 0 (by simp)).1, show pt 27242 = 0 from rfl]
    --> ⊢ thin d (2000 + 16384 * tb) (η 0) = (drawn ki η (lane d tb)).u
    simp [drawn, thinned, tly, thin, thn, rng, ← @randint_lane 2000, add_comm]
  --> ⊢ ∀ (k : ℕ), group.L2 (N.nextsite d ji jk tb tl ki fs) (N.hd d ji jk tb tl ki fs) k % 16384 = 4 * (drawn ki η (lane d tb)).nth (k + 1) + (drawn ki η (lane d tb)).f ((drawn ki η (lane d tb)).nth (k + 1)) ∧ (N.nl d ji jk tb tl ki fs ≤ k ↔ (drawn ki η (lane d tb)).nth (k + 1) = 0)
  set σ := drawn ki η (lane d tb)
  --> ⊢ ∀ (k : ℕ), … = 4 * σ.nth (k + 1) + σ.f (σ.nth (k + 1)) ∧ (N.nl d ji jk tb tl ki fs ≤ k ↔ σ.nth (k + 1) = 0)
  have lo : 8 < LOW ∧ LOW ≤ 32 := by simp [fact% 3]
  let L := group.L1 (N.nextsite d ji jk tb tl ki fs)
  have a (i) (l : i < 1024) : ∃ p w, L i = p + 4096 * w ∧ (64 * LOW ≤ p ∧ p < 4096) ∧ σ.Lk L w (σ.prev p) := by
    induction i with
    | zero =>
      --> l : 0 < 1024  ⊢ ∃ p w, L 0 = p + 4096 * w ∧ (64 * LOW ≤ p ∧ p < 4096) ∧ σ.Lk L w (σ.prev p)
      refine ⟨64 * LOW, 0, by unfold L; rw [N.L1.eq]; rfl, by omega, ?_⟩
      --> ⊢ σ.Lk L 0 (σ.prev (64 * LOW))
      rw [σ.prev_skip (Nat.zero_le _) fun x _ h => thn_zero (by simp [tly, h]) _, Th.prev]; /-> ⊢ σ.Lk L 0 0 -/ exact .nil
    | succ i ih =>
      --> ih : i < 1024 → ∃ p w, L i = p + 4096 * w ∧ (64 * LOW ≤ p ∧ p < 4096) ∧ σ.Lk L w (σ.prev p)
      --> l : i + 1 < 1024  ⊢ ∃ p w, L (i + 1) = p + 4096 * w ∧ (64 * LOW ≤ p ∧ p < 4096) ∧ σ.Lk L w (σ.prev p)
      obtain ⟨p, w, a, b, c⟩ := ih (by omega)
      --> p w : ℕ;  a : L i = p + 4096 * w;  b : 64 * LOW ≤ p ∧ p < 4096;  c : σ.Lk L w (σ.prev p)
      rw [show w = L i / 4096 by omega] at c
      --> c : σ.Lk L (L i / 4096) (σ.prev p)
      replace a : L i % 4096 = p := by omega
      rw [show L (i + 1) = if 2080 < L i % 4096 then L i else N.nextsite d ji jk tb tl ki fs (L i) i by
        conv_lhs => unfold L; rw [N.L1.eq]
        --> ⊢ (fun nextsite i => have pad := if o0 = 1 then junk o0 o0 o0 o0 o0 o0 o0 o0 o0 o0 o0 o0 o0 o0 o0 o0 o0 o0 o0 o0 o0 o0 o0 o0 o0 o0 o0 o0 o0 o0 o0 o0 o0 o0 o0 o0 o0 o0 o0 o0 o0 o0 o0 o0 o0 o0 o0 o0 o0 o0 o0 o0 o0 o0 o0 o0 o0 o0 o0 o0 o0 o0 o0 o0 else 0; have e := wr (group.L1 nextsite) i (i - 1); if i = 0 then 64 * LOW else if 2080 < e % 4096 then e else nextsite e (i - 1)) (N.nextsite d ji jk tb tl ki fs) (i + 1) = …
        simp [wr_lt, L], a]
      --> ⊢ ∃ p_1 w, (if 2080 < p then L i else N.nextsite d ji jk tb tl ki fs (L i) i) = p_1 + 4096 * w ∧ (64 * LOW ≤ p_1 ∧ p_1 < 4096) ∧ σ.Lk L w (σ.prev p_1)
      split; /-> h✝ : 2080 < p  ⊢ ∃ p w, L i = p + 4096 * w ∧ (64 * LOW ≤ p ∧ p < 4096) ∧ σ.Lk L w (σ.prev p) -/ exact ⟨p, L i / 4096, by omega, b, c⟩
      --> h✝ : ¬2080 < p
      --> ⊢ ∃ p w, N.nextsite d ji jk tb tl ki fs (L i) i = p + 4096 * w ∧ (64 * LOW ≤ p ∧ p < 4096) ∧ σ.Lk L w (σ.prev p)
      obtain ⟨s1, s2, s3⟩ := h (192 * (p / 64) + p + keyz ki) (64 - p % 64) (by simp only [ng_eq, keyz]; /-> ⊢ 192 * (p / 64) + p + (256 * (ki / 192) + ki % 192) < 65536 ∧ 106 ≤ (192 * (p / 64) + p + (256 * (ki / 192) + ki % 192)) / 256 + max (106 - (256 * (ki / 192) + ki % 192) / 256 - LOW) 1 ∧ 64 - p % 64 < 128 -/ omega)
      --> s1 : N.scan d ji jk tb tl ki fs (192 * (p / 64) + p + keyz ki) (64 - p % 64) / 131072 = η (pt (192 * (p / 64) + p + keyz ki))
      --> s2 : min (64 - p % 64) 1 ≤ N.scan d ji jk tb tl ki fs (192 * (p / 64) + p + keyz ki) (64 - p % 64) / 1024 % 128 ∧ N.scan d ji jk tb tl ki fs (192 * (p / 64) + p + keyz ki) (64 - p % 64) / 1024 % 128 ≤ 64 - p % 64
      --> s3 : ∀ (j : ℕ), 0 < j → j < N.scan d ji jk tb tl ki fs (192 * (p / 64) + p + keyz ki) (64 - p % 64) / 1024 % 128 → η (pt (192 * (p / 64) + p + keyz ki) + vec 0 ↑j) % 4 = 0
      rw [show pt (192 * (p / 64) + p + keyz ki) = loc ki p from (key_lt b.2 lk).2] at s1 s3
      --> s1 : N.scan d ji jk tb tl ki fs (192 * (p / 64) + p + keyz ki) (64 - p % 64) / 131072 = η (loc ki p)
      --> s3 : ∀ (j : ℕ), 0 < j → … → η (loc ki p + vec 0 ↑j) % 4 = 0
      have m : (if 192 * (p / 64) + p + keyz ki = 27242 then 0 else thin d (16384 * tb + (2001 + p)) (η (loc ki p))) = σ.f p := by
        clear s1 s2
        simp only [show 192 * (p / 64) + p + keyz ki = 27242 ↔ loc ki p = 0 by obtain ⟨a, b⟩ := key_lt b.2 lk; rw [loc, ← b]; revert a; generalize keyz ki = z; sites, σ, drawn, thinned, tly,
          show ¬(p = 0 ∨ 2080 < p) ∧ ¬p < 64 * LOW ∧ p + 1 < 2082 ∧ 2000 + (p + 1) = 2001 + p by omega, false_or, if_true]
        --> ⊢ (if loc ki p = 0 then 0 else …) = thn (if loc ki p = 0 then 0 else η (loc ki p)) (randint (lane d tb) (2001 + p) (max (rng (if loc ki p = 0 then 0 else η (loc ki p))) 1))
        split; simp [thn]; /-> h✝ : ¬loc ki p = 0  ⊢ … = thn (η (loc ki p)) (randint (lane d tb) (2001 + p) (max (rng (η (loc ki p))) 1)) -/ simp [thin, thn, rng, @randint_lane (2001 + p) (by omega)]
      rw [N.nextsite.eq]; simp only [a, N.z.eq, s1, m]
      --> ⊢ ∃ p_1 w, (p + N.scan d ji jk tb tl ki fs (192 * (p / 64) + p + keyz ki) (64 - p % 64) / 1024 % 128 + 4096 * if σ.f p = 0 then L i / 4096 else σ.f p + 4 * p + 16384 * (i % 1024) + 16777216 * (L i / 68719476736 + 1)) = p_1 + 4096 * w ∧ (64 * LOW ≤ p_1 ∧ p_1 < 4096) ∧ σ.Lk L w (σ.prev p_1)
      generalize N.scan _ _ _ _ _ _ _ _ _ / 1024 % 128 = k at s2 s3
      --> k : ℕ;  s2 : min (64 - p % 64) 1 ≤ k ∧ k ≤ 64 - p % 64
      --> s3 : ∀ (j : ℕ), 0 < j → j < k → η (loc ki p + vec 0 ↑j) % 4 = 0
      --> ⊢ ∃ p_1 w, (p + k + …) = p_1 + 4096 * w ∧ …
      clear s1 m
      refine ⟨_, _, rfl, by omega, ?_⟩
      --> ⊢ σ.Lk L (if σ.f p = 0 then L i / 4096 else …) (σ.prev (p + k))
      rw [σ.prev_skip (a := p + 1) (by omega) fun x y z => thn_zero ?_ _, Th.prev]
      --> ⊢ σ.Lk L … (if σ.f p = 0 then σ.prev p else p)
      · split; /-> h✝ : σ.f p = 0  ⊢ σ.Lk L (L i / 4096) (σ.prev p) -/ exacts [c, .cons (by omega) c]
      --> x : ℕ;  y : p + 1 ≤ x;  z : x < p + k  ⊢ tly ki η (x + 1) % 4 = 0
      rw [tly]; split; /-> h✝ : (x = 0 ∨ 2080 < x) ∨ x < 64 * LOW ∨ loc ki x = 0  ⊢ 0 % 4 = 0 -/ rfl
      --> h✝ : ¬((x = 0 ∨ 2080 < x) ∨ x < 64 * LOW ∨ loc ki x = 0)  ⊢ η (loc ki x) % 4 = 0
      convert s3 (x - p) (by omega) (by omega) using 3; unfold loc; generalize pt _ = u; /-> u : Site  ⊢ ps x + u = ps p + u + vec 0 ↑(x - p) -/ sites
  have b (k) : let w := group.L2 (N.nextsite d ji jk tb tl ki fs) (N.hd d ji jk tb tl ki fs) k
      σ.Lk L w (σ.nth (k + 1)) ∧ w / 16777216 = N.nl d ji jk tb tl ki fs - k := by
    induction k with
    | zero =>
      --> ⊢ let w := group.L2 (N.nextsite d ji jk tb tl ki fs) (N.hd d ji jk tb tl ki fs) 0; σ.Lk L w (σ.nth (0 + 1)) ∧ w / 16777216 = N.nl d ji jk tb tl ki fs - 0
      obtain ⟨p, w, a, b, c⟩ := a (100 + fs / 2) (by omega)
      --> p w : ℕ;  a : L (100 + fs / 2) = p + 4096 * w;  b : 64 * LOW ≤ p ∧ p < 4096;  c : σ.Lk L w (σ.prev p)
      replace a : N.hd d ji jk tb tl ki fs = p + 4096 * w := by rwa [N.hd.eq]
      rw [σ.prev_skip (a := 2081) (by omega) fun x h _ => σ.out x (.inr h)] at c
      --> c : σ.Lk L w (σ.prev 2081)
      rw [N.L2.eq]; simp [N.nl.eq, Th.nth, show N.hd d ji jk tb tl ki fs / 4096 = w by omega, c]; /-> ⊢ w / 16777216 = N.hd d ji jk tb tl ki fs / 68719476736 -/ omega
    | succ k ih =>
      --> ih : let w := group.L2 (N.nextsite d ji jk tb tl ki fs) (N.hd d ji jk tb tl ki fs) k; σ.Lk L w (σ.nth (k + 1)) ∧ w / 16777216 = N.nl d ji jk tb tl ki fs - k
      --> ⊢ let w := group.L2 (N.nextsite d ji jk tb tl ki fs) (N.hd d ji jk tb tl ki fs) (k + 1); σ.Lk L w (σ.nth (k + 1 + 1)) ∧ w / 16777216 = N.nl d ji jk tb tl ki fs - (k + 1)
      rw [N.L2.eq, Th.nth]; simp [wr_lt] at ih ⊢
      --> ih : σ.Lk L (group.L2 (N.nextsite d ji jk tb tl ki fs) (N.hd d ji jk tb tl ki fs) k) (σ.nth (k + 1)) ∧ … / 16777216 = N.nl d ji jk tb tl ki fs - k
      --> ⊢ σ.Lk L (group.L1 (N.nextsite d ji jk tb tl ki fs) (group.L2 (N.nextsite d ji jk tb tl ki fs) (N.hd d ji jk tb tl ki fs) k / 16384 % 1024) / 4096) (σ.prev (σ.nth (k + 1))) ∧ group.L1 (N.nextsite d ji jk tb tl ki fs) (group.L2 (N.nextsite d ji jk tb tl ki fs) (N.hd d ji jk tb tl ki fs) k / 16384 % 1024) / 4096 / 16777216 = N.nl d ji jk tb tl ki fs - (k + 1)
      generalize group.L2 _ _ k = w, σ.nth _ = x at ih
      --> w x : ℕ;  ih : σ.Lk L w x ∧ w / 16777216 = N.nl d ji jk tb tl ki fs - k
      --> ⊢ σ.Lk L (group.L1 (N.nextsite d ji jk tb tl ki fs) (w / 16384 % 1024) / 4096) (σ.prev x) ∧ group.L1 (N.nextsite d ji jk tb tl ki fs) (w / 16384 % 1024) / 4096 / 16777216 = N.nl d ji jk tb tl ki fs - (k + 1)
      have := σ.lt x
      --> this : σ.f x < 3
      obtain ⟨_ | @⟨_, j, a, b⟩, c⟩ := ih
      --> c : 0 / 16777216 = N.nl d ji jk tb tl ki fs - k;  this : σ.f 0 < 3
      --> ⊢ σ.Lk L (group.L1 (N.nextsite d ji jk tb tl ki fs) (0 / 16384 % 1024) / 4096) (σ.prev 0) ∧ group.L1 (N.nextsite d ji jk tb tl ki fs) (0 / 16384 % 1024) / 4096 / 16777216 = N.nl d ji jk tb tl ki fs - (k + 1)
      · rw [N.L1.eq]; simp [show 64 * LOW / 4096 = 0 by omega, Th.prev, Th.Lk.nil]; /-> ⊢ 0 = N.nl d ji jk tb tl ki fs - (k + 1) -/ omega
      --> j : ℕ;  a : 0 < x ∧ x < 4096 ∧ j < 1024;  b : σ.Lk L (L j / 4096) (σ.prev x)
      --> c : (σ.f x + 4 * x + 16384 * (j % 1024) + 16777216 * (L j / 68719476736 + 1)) / 16777216 = N.nl d ji jk tb tl ki fs - k
      --> ⊢ σ.Lk L (group.L1 (N.nextsite d ji jk tb tl ki fs) ((σ.f x + 4 * x + 16384 * (j % 1024) + 16777216 * (L j / 68719476736 + 1)) / 16384 % 1024) / 4096) (σ.prev x) ∧ group.L1 (N.nextsite d ji jk tb tl ki fs) ((σ.f x + 4 * x + 16384 * (j % 1024) + 16777216 * (L j / 68719476736 + 1)) / 16384 % 1024) / 4096 / 16777216 = N.nl d ji jk tb tl ki fs - (k + 1)
      · rw [show (σ.f x + 4 * x + 16384 * (j % 1024) + 16777216 * (L j / 68719476736 + 1)) / 16384 % 1024 = j by omega]
        --> ⊢ σ.Lk L (group.L1 (N.nextsite d ji jk tb tl ki fs) j / 4096) (σ.prev x) ∧ group.L1 (N.nextsite d ji jk tb tl ki fs) j / 4096 / 16777216 = N.nl d ji jk tb tl ki fs - (k + 1)
        exact ⟨b, by unfold L at c; /-> c : (σ.f x + 4 * x + 16384 * (j % 1024) + 16777216 * (group.L1 (N.nextsite d ji jk tb tl ki fs) j / 68719476736 + 1)) / 16777216 = N.nl d ji jk tb tl ki fs - k  ⊢ group.L1 (N.nextsite d ji jk tb tl ki fs) j / 4096 / 16777216 = N.nl d ji jk tb tl ki fs - (k + 1) -/ omega⟩
  intro k
  --> k : ℕ
  replace b := b k
  --> b : let w := group.L2 (N.nextsite d ji jk tb tl ki fs) (N.hd d ji jk tb tl ki fs) k; σ.Lk L w (σ.nth (k + 1)) ∧ w / 16777216 = N.nl d ji jk tb tl ki fs - k
  generalize group.L2 _ _ k = w, σ.nth _ = x at b
  --> w x : ℕ;  b : let w := w; σ.Lk L w x ∧ w / 16777216 = N.nl d ji jk tb tl ki fs - k
  --> ⊢ w % 16384 = 4 * x + σ.f x ∧ (N.nl d ji jk tb tl ki fs ≤ k ↔ x = 0)
  have := σ.lt x; have := σ.out x
  --> this✝ : σ.f x < 3;  this : x = 0 ∨ 2080 < x → σ.f x = 0
  obtain ⟨_ | _, c⟩ := b <;> omega

lemma Th.Enum.sign (h : σ.Enum d ji jk tb tl ki fs) {x} (l : x ≤ 2080) : N.sign d ji jk tb tl ki fs x = σ.f x := by
  have a (n) : (∑ j ∈ range n, if σ.nth (j + 1) = x then σ.f x else 0) = if σ.nth n ≤ x then σ.f x else 0 := by
    induction n with
    --> ⊢ (∑ j ∈ range 0, if σ.nth (j + 1) = x then σ.f x else 0) = if σ.nth 0 ≤ x then σ.f x else 0
    | zero => rw [nth, if_neg (by omega)]; /-> ⊢ (∑ j ∈ range 0, if σ.nth (j + 1) = x then σ.f x else 0) = 0 -/ rfl
    --> ih : (∑ j ∈ range n, if σ.nth (j + 1) = x then σ.f x else 0) = if σ.nth n ≤ x then σ.f x else 0
    --> ⊢ (∑ j ∈ range (n + 1), if σ.nth (j + 1) = x then σ.f x else 0) = if σ.nth (n + 1) ≤ x then σ.f x else 0
    | succ n ih => rw [sum_range_succ, ih, nth]; have := σ.prev_spec (σ.nth n); have := σ.out x; clear ih; /-> this✝ : σ.prev (σ.nth n) ≤ σ.nth n - 1 ∧ (σ.f (σ.prev (σ.nth n)) = 0 → σ.prev (σ.nth n) = 0) ∧ ∀ (y : ℕ), σ.prev (σ.nth n) < y → y < σ.nth n → σ.f y = 0;  this : x = 0 ∨ 2080 < x → σ.f x = 0  ⊢ ((if σ.nth n ≤ x then σ.f x else 0) + if σ.prev (σ.nth n) = x then σ.f x else 0) = if σ.prev (σ.nth n) ≤ x then σ.f x else 0 -/ grind
  have a := a (N.nl d ji jk tb tl ki fs + 1)
  --> a : (∑ j ∈ range (N.nl d ji jk tb tl ki fs + 1), …) = if σ.nth (N.nl d ji jk tb tl ki fs + 1) ≤ x then σ.f x else 0
  rw [sum_range_succ, (h.2 _).2.1 le_rfl, if_pos x.zero_le, ite_eq_right_iff.2 fun h => σ.out _ (.inl h.symm), add_zero] at a
  --> a : (∑ x_1 ∈ range (N.nl d ji jk tb tl ki fs), if σ.nth (x_1 + 1) = x then σ.f x else 0) = σ.f x
  rw [← a, N.sign.eq]
  --> ⊢ (fun d ji jk tb tl ki fs x => ∑ j ∈ range (N.nl d ji jk tb tl ki fs), if group.L2 (N.nextsite d ji jk tb tl ki fs) (N.hd d ji jk tb tl ki fs) j % 16384 / 4 = x then group.L2 (N.nextsite d ji jk tb tl ki fs) (N.hd d ji jk tb tl ki fs) j % 4 else 0) d ji jk tb tl ki fs x = ∑ x_1 ∈ range (N.nl d ji jk tb tl ki fs), if σ.nth (x_1 + 1) = x then σ.f x else 0
  refine sum_congr rfl fun j _ => ?_
  --> j : ℕ;  x✝ : j ∈ range (N.nl d ji jk tb tl ki fs)
  --> ⊢ (if … then … else 0) = if σ.nth (j + 1) = x then σ.f x else 0
  have := (h.2 j).1; have := σ.lt (σ.nth (j + 1)); clear a; /-> a : ∀ (n : ℕ), (∑ j ∈ range n, if σ.nth (j + 1) = x then σ.f x else 0) = if σ.nth n ≤ x then σ.f x else 0;  this✝ : group.L2 (N.nextsite d ji jk tb tl ki fs) (N.hd d ji jk tb tl ki fs) j % 16384 = 4 * σ.nth (j + 1) + σ.f (σ.nth (j + 1));  this : σ.f (σ.nth (j + 1)) < 3 -/ grind

lemma Th.Enum.climb (h : σ.Enum d ji jk tb tl ki fs) (m : i ∈ Icc 1 NS) :
    σ.chi i = sgn * sg (σ.u * (∏ j ∈ range (dep i), N.sign d ji jk tb tl ki fs (nthPos i j)) % 3) := by
  let f : ℕ →* ℝ := ⟨⟨fun a => sg (a % 3), by simp [sg]⟩, fun a b => by
    --> a b : ℕ
    --> ⊢ { toFun := fun a => sg (a % 3), map_one' := ⋯ }.toFun (a * b) = { toFun := fun a => sg (a % 3), map_one' := ⋯ }.toFun a * { toFun := fun a => sg (a % 3), map_one' := ⋯ }.toFun b
    have := a.mod_lt three_pos; have := b.mod_lt three_pos
    --> this✝ : a % 3 < 3;  this : b % 3 < 3
    simp only [Nat.mul_mod a]; /-> ⊢ sg (a % 3 * (b % 3) % 3) = sg (a % 3) * sg (b % 3) -/ interval_cases a % 3 <;> interval_cases b % 3 <;> simp [sg]⟩
  rw [← prod_image (anc_inj m), (anc_spec m).1, prod_congr rfl fun p g => h.sign ((shape_ok m).2 p g).2.2]
  --> ⊢ σ.chi i = sgn * sg ((σ.u * ∏ p ∈ Shape i, σ.f p) % 3)
  change _ = _ * f _
  --> ⊢ σ.chi i = sgn * f (σ.u * ∏ p ∈ Shape i, σ.f p)
  rw [map_mul, map_prod]; /-> ⊢ σ.chi i = sgn * (f σ.u * ∏ x ∈ Shape i, f (σ.f x)) -/ simp [f, Nat.mod_eq_of_lt, σ.hu, σ.lt, chi, mul_assoc]

def Th.X (σ : Th) (gi ki i : ℕ) : ℝ := σ.chi i * signed (Vb gi ki i / 536870912) + |σ.chi i|
def boost (l jl : ℕ) : ℝ := if l ≤ jl then 2 ^ l else 0
def Th.D (σ : Th) (gi ki jl i : ℕ) : ℝ := ∑ c ∈ kids i, if c < i then σ.X gi ki c * boost (lv gi i) jl + σ.D gi ki jl c else 0

lemma D_eq : σ.D gi ki jl i = ∑ c ∈ kids i, (σ.X gi ki c * boost (lv gi (par c)) jl + σ.D gi ki jl c) := by
  rw [Th.D]; refine sum_congr rfl fun c m => ?_
  --> c : ℕ;  m : c ∈ kids i
  --> ⊢ (if c < i then σ.X gi ki c * boost (lv gi i) jl + σ.D gi ki jl c else 0) = … + σ.D gi ki jl c
  rw [kids, mem_filter] at m; obtain ⟨m, rfl⟩ := m; /-> m : c ∈ Ico 1 NS  ⊢ (if c < par c then … else 0) = σ.X gi ki c * boost (lv gi (par c)) jl + σ.D gi ki jl c -/ simp [node_ok m]

lemma chi_par (m : i ∈ Ico 1 NS) : σ.chi i = σ.chi (par i) * sg (σ.f (pos i)) := by
  simp only [Th.chi, shape_eq m, prod_insert (pos_new m)]; /-> ⊢ sgn * sg σ.u * (sg (σ.f (pos i)) * ∏ x ∈ Shape (par i), sg (σ.f x)) = (sgn * sg σ.u * ∏ x ∈ Shape (par i), sg (σ.f x)) * sg (σ.f (pos i)) -/ ring

lemma D_zero (h : σ.chi i = 0 ∨ jl < lv gi i) : σ.D gi ki jl i = 0 := by
  induction i using Nat.strong_induction_on with | _ i ih
  --> ih : ∀ m < i, σ.chi m = 0 ∨ jl < lv gi m → σ.D gi ki jl m = 0
  rw [D_eq]; refine sum_eq_zero fun c m => ?_
  --> c : ℕ;  m : c ∈ kids i  ⊢ σ.X gi ki c * boost (lv gi (par c)) jl + σ.D gi ki jl c = 0
  rw [kids, mem_filter] at m; obtain ⟨m, rfl⟩ := m
  --> m : c ∈ Ico 1 NS;  ih : ∀ m < par c, σ.chi m = 0 ∨ jl < lv gi m → σ.D gi ki jl m = 0
  --> h : σ.chi (par c) = 0 ∨ jl < lv gi (par c)
  rw [ih c (node_ok m).1 (h.imp (fun h => by simp [chi_par m, h]) (by have := lv_par gi m; /-> this : lv gi (par c) ≤ min (lv gi c) 12  ⊢ jl < lv gi (par c) → jl < lv gi c -/ omega))]
  --> ⊢ σ.X gi ki c * boost (lv gi (par c)) jl + 0 = 0
  rcases h with h | h <;> simp [Th.X, chi_par m, boost, h, -mul_ite]

lemma D_root : σ.D gi ki jl NS = ∑ c ∈ Ico 1 NS, σ.X gi ki c * boost (lv gi (par c)) jl := by
  have := sum_congr rfl fun i (_ : i ∈ Icc 1 NS) => @D_eq _ σ gi ki jl i
  --> this : (Icc 1 NS).sum (σ.D gi ki jl) = ∑ i ∈ Icc 1 NS, ∑ c ∈ kids i, (σ.X gi ki c * boost (lv gi (par c)) jl + σ.D gi ki jl c)
  unfold kids at this
  --> this : (Icc 1 NS).sum (σ.D gi ki jl) = ∑ i ∈ Icc 1 NS, ∑ c ∈ Ico 1 NS with par c = i, …
  rw [sum_fiberwise_of_maps_to fun c m => by have := node_ok m; simp; omega, ← sum_Ico_add_eq_sum_Icc (fact% 3).1, sum_add_distrib] at this
  --> this : ∑ x ∈ Ico 1 NS, σ.D gi ki jl x + σ.D gi ki jl NS = ∑ x ∈ Ico 1 NS, σ.X gi ki x * boost (lv gi (par x)) jl + ∑ x ∈ Ico 1 NS, σ.D gi ki jl x
  linarith

def Th.Rem (σ : Th) (gi ki jl i k : ℕ) : ℝ :=
  ∑ c ∈ kids i with pos c < σ.nth k, (σ.X gi ki c * boost (lv gi (par c)) jl + σ.D gi ki jl c)

lemma rem_eq (k) : σ.Rem gi ki jl i k = ∑ c ∈ kids i with pos c ≤ σ.nth (k + 1), (σ.X gi ki c * boost (lv gi (par c)) jl + σ.D gi ki jl c) := by
  rw [Th.Rem, sum_filter, sum_filter, Th.nth]; refine sum_congr rfl fun c m => ?_
  --> c : ℕ;  m : c ∈ kids i
  --> ⊢ (if pos c < σ.nth k then … + σ.D gi ki jl c else 0) = if pos c ≤ σ.prev (σ.nth k) then σ.X gi ki c * boost (lv gi (par c)) jl + σ.D gi ki jl c else 0
  by_cases h : σ.f (pos c) = 0
  --> h : σ.f (pos c) = 0
  · have : σ.chi c = 0 := by simp [chi_par (mem_filter.1 m).1, h]
    simp [Th.X, D_zero, this]
  --> h : ¬σ.f (pos c) = 0
  obtain ⟨a, -, b⟩ := σ.prev_spec (σ.nth k)
  --> a : σ.prev (σ.nth k) ≤ σ.nth k - 1;  b : ∀ (y : ℕ), σ.prev (σ.nth k) < y → y < σ.nth k → σ.f y = 0
  exact if_congr (by have := b (pos c); have := kid_pos m; omega) rfl rfl

def NodeOk (σ : Th) (gi ki jl j : ℕ) (f : ℕ → ℕ → ℕ → ℕ → ℕ → ℕ → ℕ) : Prop :=
  ∀ i k s ac : ℕ, i ≤ NS → 9 ≤ dep i + j → lv gi i ≤ jl → min (pos i) 2081 ≤ σ.nth k → s < 2 → σ.chi i = 2 * s - 1 →
    ac + σ.D gi ki jl i ≤ f i (Tb gi i) k (pos i) s ac

lemma Th.Enum.L3 (h : σ.Enum d ji jk tb tl ki fs) (k) : let w := N.L3 d ji jk tb tl ki fs k
    let r (j p m) := p % 4096 = σ.nth (k + j) ∧ m % 2 = σ.f (σ.nth (k + j)) % 2
    r 1 (w / 4) (w / 1) ∧ r 2 (w / 262144) (w / 65536) ∧ r 3 (w / 17179869184) (w / 4294967296) ∧
      r 4 (w / 1125899906842624) (w / 281474976710656) := by
  have f (j) := And.intro (σ.nth_le (k + j)) (σ.lt (σ.nth (k + j)))
  --> f : ∀ (j : ℕ), σ.nth (k + j) ≤ 2081 ∧ σ.f (σ.nth (k + j)) < 3
  have := f 1; have := f 2; have := f 3; have := f 4
  --> this✝² : σ.nth (k + 1) ≤ 2081 ∧ σ.f (σ.nth (k + 1)) < 3
  --> this✝¹ : σ.nth (k + 2) ≤ 2081 ∧ σ.f (σ.nth (k + 2)) < 3
  --> this✝ : σ.nth (k + 3) ≤ 2081 ∧ σ.f (σ.nth (k + 3)) < 3
  --> this : σ.nth (k + 4) ≤ 2081 ∧ σ.f (σ.nth (k + 4)) < 3
  simp only [N.L3.eq, h.2, Nat.add_assoc k, Nat.reduceAdd]
  and_intros <;> omega

lemma four_spec {j f} {s : ℕ} (h : σ.Enum d ji jk tb tl ki fs) (lj : jl ≤ 12) (ih : NodeOk σ gi ki jl j f) (li : i ≤ NS) (ld : 9 ≤ dep i + (j + 1))
    (ll : lv gi i ≤ jl) (ls : s < 2) (hs : σ.chi i = 2 * s - 1) (k ac : ℕ) : ac + σ.Rem gi ki jl i k - σ.Rem gi ki jl i (k + 4) ≤
    N.four gi ki jl f k (N.L3 d ji jk tb tl ki fs k) (pos i) (BS i) (BS (i + 1) - BS i) s (P2 (lv gi i)) ac := by
  have slot (k x m c v) (hx : x = σ.nth (k + 1) ∧ m = σ.f (σ.nth (k + 1)) % 2)
      (hc : c = (BS i + RK (pos i - x)) * if RK (pos i - x) < BS (i + 1) - BS i then 1 else 0) (hv : v = Vb gi ki c) (a : ℕ) :
      a + σ.Rem gi ki jl i k - σ.Rem gi ki jl i (k + 1) ≤
      (if lv gi c ≤ jl then f c (Tb gi c) (k + 1) x (if s = m then 1 else 0) a else a : ℕ) +
      2 ^ lv gi i * (σ.chi i * ((v / 1073741824 : ℕ) - 2 * (v / 1073741824 * if v / 536870912 % 2 = m then 1 else 0 : ℕ)) + 1) := by
    have e : σ.Rem gi ki jl i k = σ.Rem gi ki jl i (k + 1) + ∑ c ∈ kids i with pos c = x, (σ.X gi ki c * boost (lv gi (par c)) jl + σ.D gi ki jl c) := by
      rw [rem_eq, Th.Rem, ← sum_union (by simp +contextual [disjoint_filter, hx, ne_of_lt]), ← filter_or]; /-> ⊢ ∑ c ∈ kids i with pos c ≤ σ.nth (k + 1), … = ∑ x ∈ kids i with pos x < σ.nth (k + 1) ∨ pos x = x, (σ.X gi ki x * boost (lv gi (par x)) jl + σ.D gi ki jl x) -/ simp only [le_iff_lt_or_eq, hx]
    have g := kid_find li x
    --> g : {t ∈ kids i | pos t = x} = if RK (pos i - x) < BS (i + 1) - BS i then {BS i + RK (pos i - x)} else ∅
    rw [e, g]; clear e
    --> ⊢ ↑a + (σ.Rem gi ki jl i (k + 1) + ∑ c ∈ if RK (pos i - x) < BS (i + 1) - BS i then {BS i + RK (pos i - x)} else ∅, (σ.X gi ki c * boost (lv gi (par c)) jl + σ.D gi ki jl c)) - σ.Rem gi ki jl i (k + 1) ≤ …
    split at hc <;> rename_i r <;> simp only [r, if_true, if_false, mul_one, mul_zero] at hc g ⊢
    swap
    --> r : ¬RK (pos i - x) < BS (i + 1) - BS i;  hc : c = 0;  g : {t ∈ kids i | pos t = x} = ∅
    --> ⊢ ↑a + (σ.Rem gi ki jl i (k + 1) + ∑ x ∈ ∅, (σ.X gi ki x * boost (lv gi (par x)) jl + σ.D gi ki jl x)) - σ.Rem gi ki jl i (k + 1) ≤ …
    · obtain ⟨-, a, b⟩ := Tb_spec gi (Nat.zero_le _)
      --> a : lv gi 0 = if BS (0 + 1) - BS 0 = 0 then 15 else level (∑ r ∈ range (BS (0 + 1) - BS 0), N.imp (N.gz gi) (N.gs gi) (N.g2 gi) (N.g3 gi) 0 (BS 0 + r))
      --> b : Tb gi 0 / 536870912 = if HD 0 % 2048 = 0 ∨ NS ≤ 0 then 0 else if N.gz gi < 65536 then shift (coef (HD 0) (N.gz gi) / 2) (HD 0 / 2048 % 32 + N.gs gi) * 2 + coef (HD 0) (N.gz gi) % 2 else max (dabs (HD 0 / 1048576) (HD 0 % 2048) (N.gz gi) (HD 0) (N.gs gi)) 2
      --> ⊢ ↑a✝ + … - σ.Rem gi ki jl i (k + 1) ≤ ↑(if lv gi c ≤ jl then f c (Tb gi c) (k + 1) x (if s = m then 1 else 0) a✝ else a✝) + …
      have n := (@mem_kids _ 0 1 (by simp)).not.1 fun m => by have := mem_filter.1 m; have := node_ok this.1; /-> hx : x = σ.nth (k + 1) ∧ m✝ = σ.f (σ.nth (k + 1)) % 2;  m : 1 ∈ kids 0;  this✝ : 1 ∈ Ico 1 NS ∧ par 1 = 0;  this : 1 < par 1 ∧ par 1 ≤ NS ∧ BS (par 1) ≤ 1 ∧ 1 < BS (par 1 + 1) ∧ pos 1 + GP (1 - BS (par 1)) = pos (par 1) ∧ (HD 1 % 2048 = 0 ∨ 64 * LOW ≤ pos 1) ∧ (pos 1 ≤ 2080 ∧ 0 < pos 1 % 64) ∧ (par 1 < NS ∨ pos 1 = 2080) ∧ dep 1 = dep (par 1) + 1 ∧ dep 1 ≤ 9  ⊢ False -/ omega
      --> n : ¬(BS 0 ≤ 1 ∧ 1 < BS (0 + 1))
      simp [fact% 3] at n a b
      --> n : BS 1 ≤ 1
      --> a : lv gi 0 = if BS 1 - 1 = 0 then 15 else level (∑ x ∈ range (BS 1 - 1), N.imp (N.gz gi) (N.gs gi) (N.g2 gi) (N.g3 gi) 0 (1 + x))
      --> b : Tb gi 0 < 536870912
      simp [hc, hv, Vb, show Tb gi 0 < 1073741824 ∧ Tb gi 0 / 1073741824 = 0 ∧ BS 1 - 1 = 0 ∧ ¬15 ≤ jl by omega, a]
    --> r : RK (pos i - x) < BS (i + 1) - BS i;  hc : c = BS i + RK (pos i - x)
    --> g : {t ∈ kids i | pos t = x} = {BS i + RK (pos i - x)}
    --> ⊢ ↑a + (σ.Rem gi ki jl i (k + 1) + ∑ x ∈ {BS i + RK (pos i - x)}, (σ.X gi ki x * boost (lv gi (par x)) jl + σ.D gi ki jl x)) - σ.Rem gi ki jl i (k + 1) ≤ …
    rw [← hc] at g ⊢
    --> g : {t ∈ kids i | pos t = x} = {c}
    --> ⊢ ↑a + (σ.Rem gi ki jl i (k + 1) + ∑ x ∈ {c}, …) - σ.Rem gi ki jl i (k + 1) ≤ …
    obtain ⟨n, rfl⟩ := mem_filter.1 (g ▸ mem_singleton_self c)
    --> n : c ∈ kids i;  hx : pos c = σ.nth (k + 1) ∧ m = σ.f (σ.nth (k + 1)) % 2
    --> r : RK (pos i - pos c) < BS (i + 1) - BS i;  hc : c = BS i + RK (pos i - pos c)
    --> g : {t ∈ kids i | pos t = pos c} = {c}
    --> ⊢ … ≤ ↑(if lv gi c ≤ jl then f c (Tb gi c) (k + 1) (pos c) (if s = m then 1 else 0) a else a) + …
    have z := kid_pos n
    --> z : max (pos i - MG (BS (i + 1) - BS i)) 1 ≤ pos c
    rw [kids, mem_filter] at n; obtain ⟨n, rfl⟩ := n
    --> n : c ∈ Ico 1 NS;  li : par c ≤ NS;  ld : 9 ≤ dep (par c) + (j + 1);  ll : lv gi (par c) ≤ jl
    --> hs : σ.chi (par c) = 2 * ↑s - 1;  r : RK (pos (par c) - pos c) < BS (par c + 1) - BS (par c)
    --> hc : c = BS (par c) + RK (pos (par c) - pos c);  g : {t ∈ kids (par c) | pos t = pos c} = {c}
    --> z : max (pos (par c) - MG (BS (par c + 1) - BS (par c))) 1 ≤ pos c
    --> ⊢ ↑a + (σ.Rem gi ki jl (par c) (k + 1) + …) - σ.Rem gi ki jl (par c) (k + 1) ≤ … + 2 ^ lv gi (par c) * (σ.chi (par c) * … + 1)
    have y := (σ.prev_spec (σ.nth k)).2.1
    --> y : σ.f (σ.prev (σ.nth k)) = 0 → σ.prev (σ.nth k) = 0
    obtain ⟨hx, hm⟩ := hx
    --> hx : pos c = σ.nth (k + 1);  hm : m = σ.f (σ.nth (k + 1)) % 2
    rw [← Th.nth, ← hx] at y; rw [← hx] at hm
    --> y : σ.f (pos c) = 0 → pos c = 0;  hm : m = σ.f (pos c) % 2
    have := σ.lt (pos c); have := node_ok n
    --> this✝ : σ.f (pos c) < 3
    --> this : c < par c ∧ par c ≤ NS ∧ BS (par c) ≤ c ∧ c < BS (par c + 1) ∧ pos c + GP (c - BS (par c)) = pos (par c) ∧ (HD c % 2048 = 0 ∨ 64 * LOW ≤ pos c) ∧ (pos c ≤ 2080 ∧ 0 < pos c % 64) ∧ (par c < NS ∨ pos c = 2080) ∧ dep c = dep (par c) + 1 ∧ dep c ≤ 9
    have u : σ.f (pos c) = 1 ∧ m = 1 ∨ σ.f (pos c) = 2 ∧ m = 0 := by omega
    have b : a + σ.D gi ki jl c ≤ (if lv gi c ≤ jl then f c (Tb gi c) (k + 1) (pos c) (if s = m then 1 else 0) a else a : ℕ) := by
      split; swap; /-> h✝ : ¬lv gi c ≤ jl  ⊢ ↑a + σ.D gi ki jl c ≤ ↑a -/ rw [D_zero (.inr (by omega)), add_zero]
      --> h✝ : lv gi c ≤ jl
      --> ⊢ ↑a + σ.D gi ki jl c ≤ ↑(f c (Tb gi c) (k + 1) (pos c) (if s = m then 1 else 0) a)
      refine ih _ _ _ _ (by omega) (by omega) ‹_› (by omega) (by split <;> simp) ?_
      --> ⊢ σ.chi c = 2 * ↑(if s = m then 1 else 0) - 1
      rw [chi_par n, hs]; /-> ⊢ (2 * ↑s - 1) * sg (σ.f (pos c)) = 2 * ↑(if s = m then 1 else 0) - 1 -/ rcases u with u | u <;> interval_cases s <;> norm_num [u, sg]
    grw [← b]
    --> ⊢ … ≤ ↑a + σ.D gi ki jl c + …
    simp only [sum_singleton, boost, ll, Th.X, chi_par n, hs, ← hv, signed, Nat.div_div_eq_div_mul]
    --> ⊢ ↑a + (σ.Rem gi ki jl (par c) (k + 1) + ((((2 * ↑s - 1) * sg (σ.f (pos c)) * (↑(v / (536870912 * 2)) * (1 - 2 * ↑(v / 536870912 % 2))) + |(2 * ↑s - 1) * sg (σ.f (pos c))|) * if True then 2 ^ lv gi (par c) else 0) + σ.D gi ki jl c)) - σ.Rem gi ki jl (par c) (k + 1) ≤ ↑a + σ.D gi ki jl c + 2 ^ lv gi (par c) * ((2 * ↑s - 1) * … + 1)
    clear * - u ls
    rcases u with u | u <;> interval_cases s <;> rcases (v / 536870912).mod_two_eq_zero_or_one with e | e <;> norm_num [u, sg, e] <;> linarith
  obtain ⟨w0, w1, w2, w3⟩ := h.L3 k
  --> w0 : N.L3 d ji jk tb tl ki fs k / 4 % 4096 = σ.nth (k + 1) ∧ N.L3 d ji jk tb tl ki fs k / 1 % 2 = σ.f (σ.nth (k + 1)) % 2
  --> w1 : N.L3 d ji jk tb tl ki fs k / 262144 % 4096 = σ.nth (k + 2) ∧ N.L3 d ji jk tb tl ki fs k / 65536 % 2 = σ.f (σ.nth (k + 2)) % 2
  --> w2 : N.L3 d ji jk tb tl ki fs k / 17179869184 % 4096 = σ.nth (k + 3) ∧ N.L3 d ji jk tb tl ki fs k / 4294967296 % 2 = σ.f (σ.nth (k + 3)) % 2
  --> w3 : N.L3 d ji jk tb tl ki fs k / 1125899906842624 % 4096 = σ.nth (k + 4) ∧ N.L3 d ji jk tb tl ki fs k / 281474976710656 % 2 = σ.f (σ.nth (k + 4)) % 2
  rw [N.four.eq]; simp -zeta only [Nat.sub_zero, Tb_eq]
  extract_lets p0 _ i0 _ p1 _ i1 _ p2 _ i2 _ p3 _ i3 _ v0 v1 v2 v3 S u a0 a1 a2 a3 a4
  --> p0 i0 p1 i1 p2 i2 p3 i3 v0 v1 v2 v3 S u a0 a1 a2 a3 a4 : ℕ
  --> ⊢ ↑ac + σ.Rem gi ki jl i k - σ.Rem gi ki jl i (k + 4) ≤ ↑a4
  have b0 : _ ≤ (a1 : ℝ) + _ := slot k p0 _ i0 v0 w0 rfl rfl a0
  --> b0 : ↑a0 + σ.Rem gi ki jl i k - σ.Rem gi ki jl i (k + 1) ≤ ↑a1 + 2 ^ lv gi i * (σ.chi i * (↑(v0 / 1073741824) - 2 * ↑(v0 / 1073741824 * if v0 / 536870912 % 2 = N.L3 d ji jk tb tl ki fs k / 1 % 2 then 1 else 0)) + 1)
  have b1 : _ ≤ (a2 : ℝ) + _ := slot (k + 1) p1 _ i1 v1 w1 rfl rfl a1
  --> b1 : ↑a1 + σ.Rem gi ki jl i (k + 1) - σ.Rem gi ki jl i (k + 1 + 1) ≤ ↑a2 + 2 ^ lv gi i * (σ.chi i * (↑(v1 / 1073741824) - 2 * ↑(v1 / 1073741824 * if v1 / 536870912 % 2 = N.L3 d ji jk tb tl ki fs k / 65536 % 2 then 1 else 0)) + 1)
  have b2 : _ ≤ (a3 : ℝ) + _ := slot (k + 2) p2 _ i2 v2 w2 rfl rfl a2
  --> b2 : ↑a2 + σ.Rem gi ki jl i (k + 2) - σ.Rem gi ki jl i (k + 2 + 1) ≤ ↑a3 + 2 ^ lv gi i * (σ.chi i * (↑(v2 / 1073741824) - 2 * ↑(v2 / 1073741824 * if v2 / 536870912 % 2 = N.L3 d ji jk tb tl ki fs k / 4294967296 % 2 then 1 else 0)) + 1)
  have b3 : _ ≤ (a4 : ℝ) + _ := slot (k + 3) p3 _ i3 v3 w3 rfl rfl a3
  --> b3 : ↑a3 + σ.Rem gi ki jl i (k + 3) - σ.Rem gi ki jl i (k + 3 + 1) ≤ ↑a4 + 2 ^ lv gi i * (σ.chi i * (↑(v3 / 1073741824) - 2 * ↑(v3 / 1073741824 * if v3 / 536870912 % 2 = N.L3 d ji jk tb tl ki fs k / 281474976710656 % 2 then 1 else 0)) + 1)
  have l : S ≤ u := by
    unfold S u; repeat' apply add_le_add
    --> ⊢ (v0 / 1073741824 * if v0 / 536870912 % 2 = N.L3 d ji jk tb tl ki fs k / 1 % 2 then 1 else 0) ≤ v0 / 1073741824
    all_goals split <;> simp
  have e : ac + 2 ^ lv gi i * ((2 * if s = 0 then S else u - S) + 4) ≤ a0 + 2 ^ lv gi i * u := le_tsub_add
  replace e : ac + 2 ^ lv gi i * (σ.chi i * (u - 2 * S) + 4) ≤ a0 := by
    rw [hs]; rify [l] at e; clear * - e ls; clear_value a0
    --> e : ↑ac + 2 ^ lv gi i * (2 * ↑(if ↑s = 0 then ↑S else ↑u - ↑S) + 4) ≤ ↑a0 + 2 ^ lv gi i * ↑u
    --> ⊢ ↑ac + 2 ^ lv gi i * ((2 * ↑s - 1) * (↑u - 2 * ↑S) + 4) ≤ ↑a0
    interval_cases s <;> simp at e ⊢ <;> linarith
  simp only [u, S, Nat.cast_add] at e
  linear_combination e + b0 + b1 + b2 + b3

lemma NodeOk.succ {j f} (h : σ.Enum d ji jk tb tl ki fs) (lj : jl ≤ 12) (ih : NodeOk σ gi ki jl j f) :
    NodeOk σ gi ki jl (j + 1) (N.node gi d ji jk tb tl ki fs (N.four gi ki jl f)) := by
  intro i k s ac li ld ll lk ls hs
  --> i k s ac : ℕ;  li : i ≤ NS;  ld : 9 ≤ dep i + (j + 1);  ll : lv gi i ≤ jl
  --> lk : min (pos i) 2081 ≤ σ.nth k;  ls : s < 2;  hs : σ.chi i = 2 * ↑s - 1
  --> ⊢ ↑ac + σ.D gi ki jl i ≤ ↑(N.node gi d ji jk tb tl ki fs (N.four gi ki jl f) i (Tb gi i) k (pos i) s ac)
  have F := four_spec h lj ih li ld ll ls hs
  --> F : ∀ (k ac : ℕ), ↑ac + σ.Rem gi ki jl i k - σ.Rem gi ki jl i (k + 4) ≤ ↑(N.four gi ki jl f k (N.L3 d ji jk tb tl ki fs k) (pos i) (BS i) (BS (i + 1) - BS i) s (P2 (lv gi i)) ac)
  have e : σ.D gi ki jl i = σ.Rem gi ki jl i k := by
    rw [D_eq, Th.Rem, filter_true_of_mem fun c m => ?_]
    --> c : ℕ;  m : c ∈ kids i  ⊢ pos c < σ.nth k
    rw [kids, mem_filter] at m; obtain ⟨m, rfl⟩ := m
    --> m : c ∈ Ico 1 NS;  li : par c ≤ NS;  ld : 9 ≤ dep (par c) + (j + 1);  ll : lv gi (par c) ≤ jl
    --> lk : min (pos (par c)) 2081 ≤ σ.nth k;  hs : σ.chi (par c) = 2 * ↑s - 1
    --> F : ∀ (k ac : ℕ), ↑ac + σ.Rem gi ki jl (par c) k - σ.Rem gi ki jl (par c) (k + 4) ≤ ↑(N.four gi ki jl f k (N.L3 d ji jk tb tl ki fs k) (pos (par c)) (BS (par c)) (BS (par c + 1) - BS (par c)) s (P2 (lv gi (par c))) ac)
    have := pos_lt m; have := node_ok m; /-> this✝ : c - BS (par c) < 1023 ∧ pos c < pos (par c);  this : c < par c ∧ par c ≤ NS ∧ BS (par c) ≤ c ∧ c < BS (par c + 1) ∧ pos c + GP (c - BS (par c)) = pos (par c) ∧ (HD c % 2048 = 0 ∨ 64 * LOW ≤ pos c) ∧ (pos c ≤ 2080 ∧ 0 < pos c % 64) ∧ (par c < NS ∨ pos c = 2080) ∧ dep c = dep (par c) + 1 ∧ dep c ≤ 9 -/ omega
  rw [e, N.node.eq]; beta_reduce; extract_lets b n wt lo _ a0 a1
  --> b n wt lo a0 a1 : ℕ
  --> ⊢ ↑ac + σ.Rem gi ki jl i k ≤ ↑(if N.L3 d ji jk tb tl ki fs (k + 8) % 16384 < lo then a1 else N.more d ji jk tb tl ki fs (N.four gi ki jl f) k (pos i) s b n wt lo a1)
  have e : BS i = b ∧ BS (i + 1) - b = n ∧ P2 (lv gi i) = wt := by
    simp only [b, n, wt, lv_eq, Tb_eq, (@Tb_spec _ i gi (by omega)).1, (@Tb_spec _ (i + 1) gi (by omega)).1, and_self]
  simp only [e] at F
  --> F : ∀ (k ac : ℕ), … ≤ ↑(N.four gi ki jl f k (N.L3 d ji jk tb tl ki fs k) (pos i) b n s wt ac)
  have z {k} (l : N.L3 d ji jk tb tl ki fs k % 16384 < lo ∨ N.nl d ji jk tb tl ki fs ≤ k) (j) : σ.Rem gi ki jl i (k + j) = 0 := by
    rw [rem_eq, filter_false_of_mem fun c m => ?_, sum_empty]
    --> c : ℕ;  m : c ∈ kids i  ⊢ ¬pos c ≤ σ.nth (k + j + 1)
    have a := kid_pos m; simp only [e] at a
    --> a : max (pos i - MG n) 1 ≤ pos c
    have b := (h.L3 k).1.1; have c := (h.2 k).2; have := @σ.nth_anti (k + 1) (k + j + 1) (by simp)
    --> e : BS i = b✝ ∧ BS (i + 1) - b✝ = n ∧ P2 (lv gi i) = wt
    --> F : ∀ (k ac : ℕ), … ≤ ↑(N.four gi ki jl f k (N.L3 d ji jk tb tl ki fs k) (pos i) b✝ n s wt ac)
    --> m : c✝ ∈ kids i;  a : max (pos i - MG n) 1 ≤ pos c✝
    --> b : N.L3 d ji jk tb tl ki fs k / 4 % 4096 = σ.nth (k + 1)
    --> c : N.nl d ji jk tb tl ki fs ≤ k ↔ σ.nth (k + 1) = 0;  this : σ.nth (k + j + 1) ≤ σ.nth (k + 1)
    --> ⊢ ¬pos c✝ ≤ σ.nth (k + j + 1)
    omega
  generalize σ.Rem gi ki jl i = R at *
  --> R : ℕ → ℝ;  e : σ.D gi ki jl i = R k
  --> F : ∀ (k ac : ℕ), ↑ac + R k - R (k + 4) ≤ ↑(N.four gi ki jl f k (N.L3 d ji jk tb tl ki fs k) (pos i) b n s wt ac)
  --> z : ∀ {k : ℕ}, N.L3 d ji jk tb tl ki fs k % 16384 < lo ∨ N.nl d ji jk tb tl ki fs ≤ k → ∀ (j : ℕ), R (k + j) = 0
  --> ⊢ ↑ac + R k ≤ …
  have c (k) (a : ℕ) {x} (h : x + R (k + 4) ≤ a + R k) : x ≤ (if N.L3 d ji jk tb tl ki fs k % 16384 < lo then a else
      N.four gi ki jl f k (N.L3 d ji jk tb tl ki fs k) (pos i) b n s wt a : ℕ) := by
    split; linarith! [z (.inl ‹_›) 0, z (.inl ‹_›) 4]; /-> h✝ : ¬N.L3 d ji jk tb tl ki fs k % 16384 < lo  ⊢ x ≤ ↑(N.four gi ki jl f k (N.L3 d ji jk tb tl ki fs k) (pos i) b n s wt a) -/ linarith [F k a]
  have t (n') : 18014398509481984 * (n' : ℕ) + R (k + 16) - R (k + 16 + 4 * n') ≤
      (∑ x ∈ range n', N.tail d ji jk tb tl ki fs (N.four gi ki jl f) (pos i) s b n wt lo (k + 16 + 4 * x) : ℕ) := by
    simp only [Nat.cast_sum, N.tail.eq]
    --> ⊢ … ≤ ∑ x ∈ range n', ↑(if N.L3 d ji jk tb tl ki fs (k + 16 + 4 * x) % 16384 < lo then 18014398509481984 else N.four gi ki jl f (k + 16 + 4 * x) (N.L3 d ji jk tb tl ki fs (k + 16 + 4 * x)) (pos i) b n s wt 18014398509481984)
    refine le_trans ?_ (sum_le_sum fun x _ => @c _ _ (18014398509481984 + (R (k + 16 + 4 * x) - R (k + 16 + 4 * (x + 1)))) (by push_cast; ring_nf; /-> x : ℕ;  x✝ : x ∈ range n'  ⊢ 18014398509481984 + R (16 + k + x * 4) ≤ 18014398509481984 + R (16 + k + x * 4) -/ rfl))
    --> ⊢ … ≤ ∑ i ∈ range n', (18014398509481984 + (R (k + 16 + 4 * i) - R (k + 16 + 4 * (i + 1))))
    rw [sum_add_distrib, sum_range_sub' fun x => R (k + 16 + 4 * x)]; simp; /-> ⊢ … ≤ ↑n' * 18014398509481984 + (R (k + 16) - R (k + 16 + 4 * n')) + R (k + 16 + 4 * n') -/ linarith
  have b1 : ac + R k - R (k + 8) ≤ a1 := c _ _ (by linarith [F k ac])
  split; /-> h✝ : N.L3 d ji jk tb tl ki fs (k + 8) % 16384 < lo  ⊢ ↑ac + R k ≤ ↑a1 -/ linarith! [z (.inl ‹_›) 0]
  --> h✝ : ¬N.L3 d ji jk tb tl ki fs (k + 8) % 16384 < lo
  --> ⊢ ↑ac + R k ≤ ↑(N.more d ji jk tb tl ki fs (N.four gi ki jl f) k (pos i) s b n wt lo a1)
  have b3 := F (k + 8) a1
  --> b3 : ↑a1 + R (k + 8) - R (k + 8 + 4) ≤ ↑(N.four gi ki jl f (k + 8) (N.L3 d ji jk tb tl ki fs (k + 8)) (pos i) b n s wt a1)
  simp only [N.more.eq]
  split; /-> h✝ : N.L3 d ji jk tb tl ki fs (k + 12) % 16384 < lo  ⊢ ↑ac + R k ≤ ↑(N.four gi ki jl f (k + 8) (N.L3 d ji jk tb tl ki fs (k + 8)) (pos i) b n s wt a1) -/ linarith! [z (.inl ‹_›) 0]
  --> h✝ : ¬N.L3 d ji jk tb tl ki fs (k + 12) % 16384 < lo  ⊢ (long)
  refine le_trans ?_ (F ..)
  split; /-> h✝ : N.L3 d ji jk tb tl ki fs (k + 16) % 16384 < lo  ⊢ ↑ac + R k ≤ ↑(N.four gi ki jl f (k + 8) (N.L3 d ji jk tb tl ki fs (k + 8)) (pos i) b n s wt a1) + R (k + 12) - R (k + 12 + 4) -/ linarith! [z (.inl ‹_›) 0]
  --> h✝ : ¬N.L3 d ji jk tb tl ki fs (k + 16) % 16384 < lo
  --> ⊢ ↑ac + R k ≤ ↑(N.four gi ki jl f (k + 8) (N.L3 d ji jk tb tl ki fs (k + 8)) (pos i) b n s wt a1 + ∑ x ∈ range ((N.nl d ji jk tb tl ki fs - k - 13) / 4), N.tail d ji jk tb tl ki fs (N.four gi ki jl f) (pos i) s b n wt lo (k + 16 + 4 * x) - 18014398509481984 * ((N.nl d ji jk tb tl ki fs - k - 13) / 4)) + R (k + 12) - R (k + 12 + 4)
  have u (a b : ℕ) : (a : ℝ) - b ≤ (a - b : ℕ) := sub_le_iff_le_add.2 (mod_cast le_tsub_add)
  replace z (k) (l : N.nl d ji jk tb tl ki fs ≤ k) : R k = 0 := @z k (.inr l) 0
  grw [← u, Nat.cast_add, ← t, z (k + 16 + _) (by omega)]
  --> ⊢ ↑ac + R k ≤ ↑(N.four gi ki jl f (k + 8) (N.L3 d ji jk tb tl ki fs (k + 8)) (pos i) b n s wt a1) + (18014398509481984 * ↑… + R (k + 16) - 0) - ↑(18014398509481984 * …) + R (k + 12) - R (k + 12 + 4)
  push_cast; /-> ⊢ ↑ac + R k ≤ … - 18014398509481984 * ↑… + R (k + 12) - R (k + 12 + 4) -/ linarith

lemma side_eq : SIDE = 0 ∨ SIDE = 1 := by unfold SIDE; /-> ⊢ 1 = 0 ∨ 1 = 1 -/ simp

theorem search_spec (σ : Th) (gi ki jl) : ∃ y : ℝ, (jl ≤ 12 → σ.D gi ki jl NS ≤ y) ∧
    ∀ d ji jk tb tl fs, σ.Enum d ji jk tb tl ki fs → N.search gi d ji jk tb tl ki fs jl - 18014398509481984 = y := by
  by_cases h : ∃ d ji jk tb tl fs, σ.Enum d ji jk tb tl ki fs
  swap; /-> h : ¬∃ d ji jk tb tl fs, σ.Enum d ji jk tb tl ki fs -/ exact ⟨_, fun _ => le_rfl, fun _ _ _ _ _ _ g => (h ⟨_, _, _, _, _, _, g⟩).elim⟩
  --> h : ∃ d ji jk tb tl fs, σ.Enum d ji jk tb tl ki fs
  obtain ⟨d, ji, jk, tb, tl, fs, h⟩ := h
  --> d : Draw;  ji jk tb tl fs : ℕ;  h : σ.Enum d ji jk tb tl ki fs
  refine ⟨N.search gi d ji jk tb tl ki fs jl - 18014398509481984, fun l => ?_, fun d' ji' jk' tb' tl' fs' g => ?_⟩
  swap
  --> d' : Draw;  ji' jk' tb' tl' fs' : ℕ;  g : σ.Enum d' ji' jk' tb' tl' ki fs'
  --> ⊢ ↑(N.search gi d' ji' jk' tb' tl' ki fs' jl) - 18014398509481984 = …
  · have a : N.L3 d' ji' jk' tb' tl' ki fs' = N.L3 d ji jk tb tl ki fs := by simp only [N.L3.eq, h.2, g.2]
    have b : N.nl d' ji' jk' tb' tl' ki fs' = N.nl d ji jk tb tl ki fs := eq_of_forall_ge_iff (by simp [h.2, g.2])
    have c : N.node gi d' ji' jk' tb' tl' ki fs' = N.node gi d ji jk tb tl ki fs := by simp only [N.node.eq, N.more.eq, N.tail.eq, a, b]
    simp only [N.search.eq, c, h.1, g.1]
  --> l : jl ≤ 12  ⊢ σ.D gi ki jl NS ≤ ↑(N.search gi d ji jk tb tl ki fs jl) - 18014398509481984
  have z : NodeOk σ gi ki jl 0 N.leaf := fun i _ _ _ _ l _ _ _ _ => by
    --> i : ℕ;  x✝⁴ : i ≤ NS;  l : 9 ≤ dep i + 0;  x✝³ : lv gi i ≤ jl;  x✝² : min (pos i) 2081 ≤ σ.nth x✝⁷
    --> x✝¹ : x✝⁶ < 2;  x✝ : σ.chi i = 2 * ↑x✝⁶ - 1
    --> ⊢ ↑x✝⁵ + σ.D gi ki jl i ≤ ↑(N.leaf i (Tb gi i) x✝⁷ (pos i) x✝⁶ x✝⁵)
    rw [D_eq, kids, filter_false_of_mem (by rintro c m rfl; have := node_ok m; omega)]; /-> ⊢ ↑x✝⁵ + ∑ c ∈ ∅, (σ.X gi ki c * boost (lv gi (par c)) jl + σ.D gi ki jl c) ≤ … -/ simp [N.leaf.eq]
  iterate 9 replace z := z.succ h l
  simp only [N.search.eq, Tb_eq, lv_eq, pos_eq, h.1, le_sub_iff_add_le']
  split <;> rename_i e
  --> e : σ.u ≠ 0 ∧ lv gi NS ≤ jl  ⊢ (long)
  · have := σ.hu
    --> this : σ.u < 3  ⊢ (long)
    refine le_trans (by simp) (z _ _ _ _ le_rfl (by simp) e.2 (by simp [Th.nth]) (by omega) ?_)
    --> ⊢ σ.chi NS = 2 * ↑((SIDE + σ.u) % 2) - 1
    rcases side_eq with a | a <;> rcases (by omega : σ.u = 1 ∨ σ.u = 2) with b | b <;> norm_num [Th.chi, sgn, sg, a, b]
  --> e : ¬(σ.u ≠ 0 ∧ lv gi NS ≤ jl)  ⊢ 18014398509481984 + σ.D gi ki jl NS ≤ ↑18014398509481984
  · rw [D_zero]; /-> ⊢ 18014398509481984 + 0 ≤ ↑18014398509481984 -/ simp
    --> ⊢ σ.chi NS = 0 ∨ jl < lv gi NS
    by_cases a : σ.u = 0; simp [Th.chi, a]; /-> a : ¬σ.u = 0 -/ omega

end RW

end
end

section -- Thin

/-! Thinning the revealed sites does not change the mean of a product of signs. -/
open Finset Problem Numerics Chance
set_option maxHeartbeats 400000
noncomputable section
namespace RW

open Function (update)

/-- `f` has mean zero, given how many steps were made from a site in each direction. -/
def Nul (f : ℕ → ℝ) : Prop := ∀ c E W N V, E ≤ V ∧ W ≤ V ∧ N ≤ V ∧ c = E + 8 * W + 64 * N + 512 * V →
  2 * f (4 * c) + (7 ^ E - 1) * f (4 * c + 1) + (3 ^ W * 5 ^ N - 1) * f (4 * c + 2) = 0

lemma nul_pow (n : ℕ) (x) (F : Cfg → ℝ) (h : ∀ η, Nul fun t => F (update η x t)) : (P ^ n) F 0 = 0 := by
  induction n generalizing x F with
  --> ⊢ (P ^ 0) F 0 = 0
  | zero => simpa [show update (0 : Cfg) x 0 = 0 by simp] using h 0 0 0 0 0 0
  | succ n ih =>
    --> ih : ∀ (x : Site) (F : Cfg → ℝ), (∀ (η : Site → ℕ), Nul fun t => F (update η x t)) → (P ^ n) F 0 = 0
    --> ⊢ (P ^ (n + 1)) F 0 = 0
    have e : P F = ∑ e ∈ range 4, fun η => ∑ o ∈ range 7, if o / 2 = e then pw (η 0) o * F (sh (put η (code o)) (mv (2 * e))) else 0 := by
      ext; /-> x✝ : Cfg  ⊢ P F x✝ = (∑ e ∈ range 4, …) x✝ -/ simp [P, PP, sum_range_succ, nxt, mv, add_assoc]
    rw [pow_succ, Module.End.mul_apply, e, map_sum, Finset.sum_apply]
    --> ⊢ ∑ c ∈ range 4, (P ^ n) (fun η => ∑ o ∈ range 7, if o / 2 = c then pw (η 0) o * F (sh (put η (code o)) (mv (2 * c))) else 0) 0 = 0
    refine sum_eq_zero fun e m => ih (x + mv (2 * e)) _ fun η c E W N V l => ?_
    --> e : ℕ;  m : e ∈ range 4;  η : Site → ℕ;  c E W N V : ℕ
    --> l : E ≤ V ∧ W ≤ V ∧ N ≤ V ∧ c = E + 8 * W + 64 * N + 512 * V  ⊢ (long)
    by_cases z : x + mv (2 * e) = 0
    --> z : x + mv (2 * e) = 0  ⊢ (long)
    · have u (t c) : sh (put (update η 0 t) c) (mv (2 * e)) = update (sh η (mv (2 * e))) x (c + t) := by
        ext y; simp only [sh, put, ← z, Function.update_apply, add_left_inj]; /-> y : Site  ⊢ ((if y = x then t else η (y + mv (2 * e))) + if y = x then c else 0) = if y = x then c + t else η (y + mv (2 * e)) -/ split <;> omega
      simp only [z, u, Function.update_self]
      --> ⊢ (((2 * ∑ x_1 ∈ range 7, if x_1 / 2 = e then pw (4 * c) x_1 * F (update (sh η (mv (2 * e))) x (code x_1 + 4 * c)) else 0) + (7 ^ E - 1) * ∑ x_1 ∈ range 7, if x_1 / 2 = e then pw (4 * c + 1) x_1 * F (update (sh η (mv (2 * e))) x (code x_1 + (4 * c + 1))) else 0) + (3 ^ W * 5 ^ N - 1) * ∑ x_1 ∈ range 7, if x_1 / 2 = e then pw (4 * c + 2) x_1 * F (update (sh η (mv (2 * e))) x (code x_1 + (4 * c + 2))) else 0) = 0
      replace h := h (sh η (mv (2 * e)))
      --> h : Nul fun t => F (update (sh η (mv (2 * e))) x t)
      generalize update _ x = f at h
      --> f : ℕ → Site → ℕ;  h : Nul fun t => F (f t)
      --> ⊢ (((2 * ∑ x ∈ range 7, if x / 2 = e then pw (4 * c) x * F (f (code x + 4 * c)) else 0) + (7 ^ E - 1) * ∑ x ∈ range 7, if x / 2 = e then pw (4 * c + 1) x * F (f (code x + (4 * c + 1))) else 0) + (3 ^ W * 5 ^ N - 1) * ∑ x ∈ range 7, if x / 2 = e then pw (4 * c + 2) x * F (f (code x + (4 * c + 2))) else 0) = 0
      have a0 := h (576 + c) E W (N + 1) (V + 1) (by omega); have a1 := h (513 + c) (E + 1) W N (V + 1) (by omega)
      --> a0 : 2 * (fun t => F (f t)) (4 * (576 + c)) + (7 ^ E - 1) * (fun t => F (f t)) (4 * (576 + c) + 1) + (3 ^ W * 5 ^ (N + 1) - 1) * (fun t => F (f t)) (4 * (576 + c) + 2) = 0
      --> a1 : 2 * (fun t => F (f t)) (4 * (513 + c)) + (7 ^ (E + 1) - 1) * (fun t => F (f t)) (4 * (513 + c) + 1) + (3 ^ W * 5 ^ N - 1) * (fun t => F (f t)) (4 * (513 + c) + 2) = 0
      have a2 := h (520 + c) E (W + 1) N (V + 1) (by omega); have a3 := h (512 + c) E W N (V + 1) (by omega)
      --> a2 : 2 * (fun t => F (f t)) (4 * (520 + c)) + (7 ^ E - 1) * (fun t => F (f t)) (4 * (520 + c) + 1) + (3 ^ (W + 1) * 5 ^ N - 1) * (fun t => F (f t)) (4 * (520 + c) + 2) = 0
      --> a3 : 2 * (fun t => F (f t)) (4 * (512 + c)) + (7 ^ E - 1) * (fun t => F (f t)) (4 * (512 + c) + 1) + (3 ^ W * 5 ^ N - 1) * (fun t => F (f t)) (4 * (512 + c) + 2) = 0
      simp only [show ∀ a k, 4 * (a + c) + k = 4 * a + k + 4 * c by omega] at a0 a1 a2 a3
      --> a0 : 2 * F (f (4 * (576 + c))) + (7 ^ E - 1) * F (f (4 * 576 + 1 + 4 * c)) + (3 ^ W * 5 ^ (N + 1) - 1) * F (f (4 * 576 + 2 + 4 * c)) = 0
      --> a1 : 2 * F (f (4 * (513 + c))) + (7 ^ (E + 1) - 1) * F (f (4 * 513 + 1 + 4 * c)) + (3 ^ W * 5 ^ N - 1) * F (f (4 * 513 + 2 + 4 * c)) = 0
      --> a2 : 2 * F (f (4 * (520 + c))) + (7 ^ E - 1) * F (f (4 * 520 + 1 + 4 * c)) + (3 ^ (W + 1) * 5 ^ N - 1) * F (f (4 * 520 + 2 + 4 * c)) = 0
      --> a3 : 2 * F (f (4 * (512 + c))) + (7 ^ E - 1) * F (f (4 * 512 + 1 + 4 * c)) + (3 ^ W * 5 ^ N - 1) * F (f (4 * 512 + 2 + 4 * c)) = 0
      simp [mul_add, pow_succ] at a0 a1 a2 a3 m
      --> a0 : 2 * F (f (2304 + 4 * c)) + (7 ^ E - 1) * F (f (2305 + 4 * c)) + (3 ^ W * (5 ^ N * 5) - 1) * F (f (2306 + 4 * c)) = 0
      --> a1 : 2 * F (f (2052 + 4 * c)) + (7 ^ E * 7 - 1) * F (f (2053 + 4 * c)) + (3 ^ W * 5 ^ N - 1) * F (f (2054 + 4 * c)) = 0
      --> a2 : 2 * F (f (2080 + 4 * c)) + (7 ^ E - 1) * F (f (2081 + 4 * c)) + (3 ^ W * 3 * 5 ^ N - 1) * F (f (2082 + 4 * c)) = 0
      --> a3 : 2 * F (f (2048 + 4 * c)) + (7 ^ E - 1) * F (f (2049 + 4 * c)) + (3 ^ W * 5 ^ N - 1) * F (f (2050 + 4 * c)) = 0
      --> m : e < 4
      interval_cases e <;> simp [sum_range_succ, pw, prob, code, show ∀ a k, a + (4 * c + k) = a + k + 4 * c by omega] <;> linarith
    --> z : ¬x + mv (2 * e) = 0  ⊢ (long)
    have u (t c) : sh (put (update η (x + mv (2 * e)) t) c) (mv (2 * e)) = update (sh (put η c) (mv (2 * e))) x t := by
      ext y; /-> y : Site  ⊢ sh (put (update η (x + mv (2 * e)) t) c) (mv (2 * e)) y = update (sh (put η c) (mv (2 * e))) x t y -/ by_cases g : y = x <;> simp [sh, put, g, z]
    simp only [u, Function.update_of_ne (Ne.symm z), mul_sum, ← sum_add_distrib]
    --> ⊢ ∑ x_1 ∈ range 7, (((2 * if x_1 / 2 = e then pw (η 0) x_1 * F (update (sh (put η (code x_1)) (mv (2 * e))) x (4 * c)) else 0) + (7 ^ E - 1) * if x_1 / 2 = e then pw (η 0) x_1 * F (update (sh (put η (code x_1)) (mv (2 * e))) x (4 * c + 1)) else 0) + (3 ^ W * 5 ^ N - 1) * if x_1 / 2 = e then pw (η 0) x_1 * F (update (sh (put η (code x_1)) (mv (2 * e))) x (4 * c + 2)) else 0) = 0
    refine sum_eq_zero fun o _ => ?_
    --> o : ℕ;  x✝ : o ∈ range 7
    --> ⊢ (((2 * if o / 2 = e then pw (η 0) o * F (update (sh (put η (code o)) (mv (2 * e))) x (4 * c)) else 0) + (7 ^ E - 1) * if o / 2 = e then pw (η 0) o * F (update (sh (put η (code o)) (mv (2 * e))) x (4 * c + 1)) else 0) + (3 ^ W * 5 ^ N - 1) * if o / 2 = e then pw (η 0) o * F (update (sh (put η (code o)) (mv (2 * e))) x (4 * c + 2)) else 0) = 0
    split; linear_combination pw (η 0) o * h (sh (put η (code o)) (mv (2 * e))) c E W N V l; /-> h✝ : ¬o / 2 = e  ⊢ 2 * 0 + (7 ^ E - 1) * 0 + (3 ^ W * 5 ^ N - 1) * 0 = 0 -/ simp

def phi (t : ℕ) : ℝ := (avg (rng t)).of fun w => sg (thn t w)
lemma Mean.abs {α} (m : Mean α) {f c} (h : ∀ x, |f x| ≤ c) : |m.of f| ≤ c :=
  abs_le.2 ⟨m.ge fun x => (abs_le.1 (h x)).1, m.le fun x => le_of_abs_le (h x)⟩

lemma nul_phi : Nul fun t => phi t - sg t := fun c E W N V l => by
  --> ⊢ 2 * (fun t => phi t - sg t) (4 * c) + (7 ^ E - 1) * (fun t => phi t - sg t) (4 * c + 1) + (3 ^ W * 5 ^ N - 1) * (fun t => phi t - sg t) (4 * c + 2) = 0
  by_cases h : V < 2 ∨ 8 ≤ V
  --> h : V < 2 ∨ 8 ≤ V
  · have this (k) (g : k < 3) (w) : thn (4 * c + k) w = k := by unfold thn odds; /-> ⊢ (have m := min ((4 * c + k) % 4) 2; if m = 0 ∨ 4 * c + k < 4096 ∨ (if 16384 ≤ 4 * c + k then 0 else if 3 - m = 1 then 7 ^ ((4 * c + k) / 4 % 8) - 1 else 3 ^ ((4 * c + k) / 32 % 8) * 5 ^ ((4 * c + k) / 256 % 8) - 1) = 0 ∨ (if 16384 ≤ 4 * c + k then 0 else if 3 - m = 1 then 7 ^ ((4 * c + k) / 4 % 8) - 1 else 3 ^ ((4 * c + k) / 32 % 8) * 5 ^ ((4 * c + k) / 256 % 8) - 1) ≤ w then m else 0) = k -/ grind
    simp [phi, this, thn_zero, Mean.const, sg]
  --> h : ¬(V < 2 ∨ 8 ≤ V)
  obtain ⟨a, ha⟩ := Nat.exists_eq_add_one.2 (show 0 < 7 ^ E by simp)
  --> a : ℕ;  ha : 7 ^ E = a + 1
  obtain ⟨b, hb⟩ := Nat.exists_eq_add_one.2 (show 0 < 3 ^ W * 5 ^ N by simp)
  --> b : ℕ;  hb : 3 ^ W * 5 ^ N = b + 1
  have e (k) (g : k < 3) : ¬4 * c + k < 4096 ∧ ¬16384 ≤ 4 * c + k ∧ (4 * c + k) / 4 % 8 = E ∧ (4 * c + k) / 32 % 8 = W ∧
    (4 * c + k) / 256 % 8 = N := by
    clear ha hb
    rw [show (4 * c + k) / 4 = c by omega, show (4 * c + k) / 32 = W + 8 * N + 64 * V by omega, show (4 * c + k) / 256 = N + 8 * V by omega]
    --> ⊢ ¬4 * c + k < 4096 ∧ ¬16384 ≤ 4 * c + k ∧ c % 8 = E ∧ (W + 8 * N + 64 * V) % 8 = W ∧ (N + 8 * V) % 8 = N
    and_intros <;> omega
  have f (a b m : ℕ) : a * (avg a).of (fun w => sg (if b = 0 ∨ b ≤ w then m else 0)) = (a - min a b) * sg m := by
    obtain rfl | z := a.eq_zero_or_pos; /-> ha : 7 ^ E = a + 1  ⊢ (↑0 * (avg 0).of fun w => sg (if b = 0 ∨ b ≤ w then m else 0)) = (↑0 - ↑(min 0 b)) * sg m -/ simp
    --> z : a > 0
    simp only [avg_eq z, apply_ite, sg_zero, ← sum_filter]
    --> ⊢ ↑a * ((∑ a ∈ range a with b = 0 ∨ b ≤ a, sg m) / ↑a) = (↑a - ↑(min a b)) * sg m
    rw [show {w ∈ range a | b = 0 ∨ b ≤ w} = Ico (min a b) a by ext; simp; omega, sum_const, Nat.card_Ico, nsmul_eq_mul, Nat.cast_sub (by simp)]
    --> ⊢ ↑a * ((↑a - ↑(min a b)) * sg m / ↑a) = (↑a - ↑(min a b)) * sg m
    field_simp
  simp [phi, thn, rng, odds, e, ha, hb, show (7 : ℝ) ^ E = a + 1 from mod_cast ha, show (3 : ℝ) ^ W * 5 ^ N = b + 1 from mod_cast hb, mul_sub, f, Mean.const]
  --> ⊢ -(2 * sg (4 * c)) + ((↑a - min ↑a ↑b) * sg 1 - ↑a * sg (4 * c + 1)) + ((↑b - min ↑b ↑a) * sg 2 - ↑b * sg (4 * c + 2)) = 0
  simp [sg, min_comm]

lemma nu_phi (S : Finset Site) : ν (fun η => ∏ x ∈ S, phi (η x)) = ν fun η => ∏ x ∈ S, sg (η x) := by
  suffices ∀ G, Bdd G → (∀ x ∈ S, ∀ η t, G (update η x t) = G η) →
    ν (fun η => G η * ∏ x ∈ S, phi (η x)) = ν fun η => G η * ∏ x ∈ S, sg (η x) by simpa using this _ (.const 1)
  induction S using Finset.induction with
  --> ⊢ ∀ (G : Cfg → ℝ), Bdd G → (∀ x ∈ ∅, …) → (ν fun η => G η * ∏ x ∈ ∅, phi (η x)) = ν fun η => G η * ∏ x ∈ ∅, sg (η x)
  | empty => simp
  | insert x S m ih =>
    --> x : Site;  m : x ∉ S
    --> ih : ∀ (G : Cfg → ℝ), Bdd G → (∀ x ∈ S, ∀ (η : Site → ℕ) (t : ℕ), G (update η x t) = G η) → (ν fun η => G η * ∏ x ∈ S, phi (η x)) = ν fun η => G η * ∏ x ∈ S, sg (η x)
    --> ⊢ ∀ (G : Cfg → ℝ), Bdd G → (∀ x_1 ∈ insert x S, ∀ (η : Site → ℕ) (t : ℕ), G (update η x_1 t) = G η) → (ν fun η => G η * ∏ x ∈ insert x S, phi (η x)) = ν fun η => G η * ∏ x ∈ insert x S, sg (η x)
    intro G b h
    --> G : Cfg → ℝ;  b : Bdd G;  h : ∀ x_1 ∈ insert x S, ∀ (η : Site → ℕ) (t : ℕ), G (update η x_1 t) = G η
    have p : Bdd fun η => phi (η x) := ⟨1, fun _ => Mean.abs _ fun _ => abs_sg _⟩
    simp only [prod_insert m, ← mul_assoc]
    --> ⊢ (ν fun η => G η * phi (η x) * ∏ x ∈ S, phi (η x)) = ν fun η => G η * sg (η x) * ∏ x ∈ S, sg (η x)
    rw [ih _ (b.mul p) fun y g => by simp [h y (by simp [g]), (ne_of_mem_of_not_mem g m).symm], ← sub_eq_zero, ← nu_sub]
    --> ⊢ (ν fun η => G η * phi (η x) * ∏ x ∈ S, sg (η x) - G η * sg (η x) * ∏ x ∈ S, sg (η x)) = 0
    have z (c) : c * ν (fun η => G η * phi (η x) * ∏ x ∈ S, sg (η x) - G η * sg (η x) * ∏ x ∈ S, sg (η x)) ≤ 0 := by
      rw [← nu_mul]; refine nu_le_of_pow (by bdd) fun n => (nul_pow n x _ fun η k E W N V l => ?_).le
      --> n : ℕ;  η : Site → ℕ;  k E W N V : ℕ;  l : E ≤ V ∧ W ≤ V ∧ N ≤ V ∧ k = E + 8 * W + 64 * N + 512 * V
      --> ⊢ (long)
      simp +contextual only [h x (by simp), Function.update_self, fun y (g : y ∈ S) => Function.update_of_ne (β := fun _ => ℕ) (ne_of_mem_of_not_mem g m)]
      --> ⊢ 2 * (c * (G η * phi (4 * k) * ∏ x ∈ S, sg (η x) - G η * sg (4 * k) * ∏ x ∈ S, sg (η x))) + (7 ^ E - 1) * (c * (G η * phi (4 * k + 1) * ∏ x ∈ S, sg (η x) - G η * sg (4 * k + 1) * ∏ x ∈ S, sg (η x))) + (3 ^ W * 5 ^ N - 1) * (c * (G η * phi (4 * k + 2) * ∏ x ∈ S, sg (η x) - G η * sg (4 * k + 2) * ∏ x ∈ S, sg (η x))) = 0
      linear_combination c * G η * (∏ x ∈ S, sg (η x)) * nul_phi k E W N V l
    linarith [z 1, z (-1)]

instance : Finite Th := .of_injective (fun σ => ((⟨_, σ.hu⟩, fun p => ⟨_, σ.lt p⟩) : Fin 3 × (Fin 2081 → Fin 3))) <| by
  --> ⊢ Function.Injective fun σ => (⟨σ.u, ⋯⟩, fun p => ⟨σ.f ↑p, ⋯⟩)
  rintro ⟨_, _, _, _, a⟩ ⟨_, _, _, _, b⟩; simp [funext_iff, Fin.forall_iff]; /-> u✝¹ : ℕ;  f✝¹ : ℕ → ℕ;  hu✝¹ : u✝¹ < 3;  lt✝¹ : ∀ (p : ℕ), f✝¹ p < 3;  a : ∀ (p : ℕ), p = 0 ∨ 2080 < p → f✝¹ p = 0;  u✝ : ℕ;  f✝ : ℕ → ℕ;  hu✝ : u✝ < 3;  lt✝ : ∀ (p : ℕ), f✝ p < 3;  b : ∀ (p : ℕ), p = 0 ∨ 2080 < p → f✝ p = 0  ⊢ u✝¹ = u✝ → (∀ i < 2081, f✝¹ i = f✝ i) → u✝¹ = u✝ ∧ ∀ (x : ℕ), f✝¹ x = f✝ x -/ grind

irreducible_def slots : ℕ := 2082
def TM (ki : ℕ) (η : Cfg) : Mean Th where
  of f := (FE (fun j => rng (tly ki η j)) slots).of fun ω => f (thinned ki η ω)
  add _ _ := Mean.add ..
  mul _ _ := Mean.mul ..
  const _ := Mean.const ..
  mono h := Mean.mono _ fun _ => h _

lemma Ex.tm {S} (ki η) {f : Th → Draw → ℝ} {c} (s : ∀ j, S j → j < 2000) (h : ∀ σ, Ex S (f σ) (c σ)) :
    Ex (fun j => S j ∨ 2000 ≤ j ∧ j < 4082) (fun d => f (drawn ki η d) d) ((TM ki η).of c) :=
  (Ex.fe (fun j => rng (tly ki η j)) slots s fun ω => h (thinned ki η ω)).mono (by simp [slots_def]) (by simp [slots_def, drawn]) le_rfl
lemma TM_congr {ki η η'} (h : tly ki η = tly ki η') : TM ki η = TM ki η' := by simp only [TM, thinned, h]
lemma TM_zero {ki η f} (h : ∀ ω, f (thinned ki η ω) = 0) : (TM ki η).of f = 0 := by simp only [TM, h, Mean.const]
lemma TM_chi {ki η i} (h : ∀ p ∈ Shape i, p ≤ 2080) :
    (TM ki η).of (·.chi i) = sgn * (phi (η 0) * ∏ p ∈ Shape i, phi (tly ki η (p + 1))) := by
  let S := insert 0 ((Shape i).image (· + 1))
  have e (f : ℕ → ℝ) : f 0 * ∏ p ∈ Shape i, f (p + 1) = ∏ j ∈ range slots, if j ∈ S then f j else 1 := by
    rw [prod_ite_mem, inter_eq_right.2 (by simpa [S, slots_def, subset_iff, Nat.lt_succ_iff] using h)]; /-> ⊢ f 0 * ∏ p ∈ Shape i, f (p + 1) = ∏ i ∈ S, f i -/ simp [S]
  simp only [TM, Th.chi, thinned, mul_assoc, fun ω : ℕ → ℕ => e fun j => sg (thn (tly ki η j) (ω j))]
  --> ⊢ ((FE (fun j => rng (tly ki η j)) slots).of fun ω => sgn * ∏ j ∈ range slots, if j ∈ S then sg (thn (tly ki η j) (ω j)) else 1) = …
  rw [Mean.mul, FE_prod _ _ fun j w => if j ∈ S then sg (thn (tly ki η j) w) else 1]
  --> ⊢ (sgn * ∏ j ∈ range slots, (avg (rng (tly ki η j))).of fun w => if j ∈ S then sg (thn (tly ki η j) w) else 1) = …
  refine congrArg _ ((e fun j => phi (tly ki η j)).trans (prod_congr rfl fun j _ => ?_)).symm
  --> j : ℕ;  x✝ : j ∈ range slots  ⊢ (if j ∈ S then phi (tly ki η j) else 1) = …
  split; rfl; /-> h✝ : j ∉ S  ⊢ 1 = (avg (rng (tly ki η j))).of fun w => 1 -/ rw [Mean.const]
attribute [irreducible] TM

lemma TM_bdd (ki f) : Bdd fun η => (TM ki η).of f := (Finite.exists_le (|f ·|)).imp fun _ h _ => Mean.abs _ h
/-- The stationary law of the thinned sites. -/
def NT (ki : ℕ) : Mean Th where
  of f := ν fun η => (TM ki η).of f
  add := by simp [Mean.add, nu_add]
  mul := by simp [Mean.mul, nu_mul]
  const := by simp [Mean.const, nu_const]
  mono h := nu_mono (fun _ => Mean.mono _ h) (TM_bdd ..) (TM_bdd ..)

def Sh (i : ℕ) : Finset Site := (Shape i).image ps
lemma ps_inj : ps.Injective := fun _ _ => by sites

theorem NT_chi [Fact Facts] {i} (ki) (m : i ∈ Ico 1 NS) (d : HD i % 2048 ≠ 0) : (NT ki).of (·.chi i) =
    sgn * if -pt (keyz ki) ∈ Sh i then 0 else ν (mon (flp (Sh i) (-pt (keyz ki))) (-pt (keyz ki))) := by
  have h := (shape_ok (Ico_subset_Icc_self m)).2
  --> h : ∀ p ∈ Shape i, pos i ≤ p ∧ 0 < p % 64 ∧ p ≤ 2080
  simp only [NT, TM_chi fun p g => (h p g).2.2, nu_mul, flp]
  --> ⊢ (sgn * ν fun η => phi (η 0) * ∏ p ∈ Shape i, phi (tly ki η (p + 1))) = sgn * if -pt (keyz ki) ∈ Sh i then 0 else ν (mon (if -pt (keyz ki) ∈ Sh i then (Sh i).erase (-pt (keyz ki)) else insert (-pt (keyz ki)) (Sh i)) (-pt (keyz ki)))
  refine congrArg _ ?_
  --> ⊢ (ν fun η => phi (η 0) * ∏ p ∈ Shape i, phi (tly ki η (p + 1))) = if -pt (keyz ki) ∈ Sh i then 0 else ν (mon (if -pt (keyz ki) ∈ Sh i then (Sh i).erase (-pt (keyz ki)) else insert (-pt (keyz ki)) (Sh i)) (-pt (keyz ki)))
  split <;> rename_i g
  --> g : -pt (keyz ki) ∈ Sh i  ⊢ (ν fun η => phi (η 0) * ∏ p ∈ Shape i, phi (tly ki η (p + 1))) = 0
  · obtain ⟨p, a, b⟩ := mem_image.1 g
    --> p : ℕ;  a : p ∈ Shape i;  b : ps p = -pt (keyz ki)
    simp [show ∀ η, ∏ p ∈ Shape i, phi (tly ki η (p + 1)) = 0 from fun η => prod_eq_zero a (by simp [tly, loc, b, phi, thn, Mean.const]), nu_const]
  --> g : -pt (keyz ki) ∉ Sh i  ⊢ … = ν (mon (insert (-pt (keyz ki)) (Sh i)) (-pt (keyz ki)))
  have := nu_phi ((insert (-pt (keyz ki)) (Sh i)).image (· - -pt (keyz ki)))
  --> this : (ν fun η => ∏ x ∈ image (fun x => x - -pt (keyz ki)) (insert (-pt (keyz ki)) (Sh i)), phi (η x)) = ν fun η => ∏ x ∈ image (fun x => x - -pt (keyz ki)) (insert (-pt (keyz ki)) (Sh i)), sg (η x)
  simp only [prod_image sub_left_injective.injOn] at this
  --> this : (ν fun η => ∏ x ∈ insert (-pt (keyz ki)) (Sh i), phi (η (x - -pt (keyz ki)))) = ν fun η => ∏ x ∈ insert (-pt (keyz ki)) (Sh i), sg (η (x - -pt (keyz ki)))
  refine (congrArg ν (funext fun η => ?_)).trans this
  --> η : Cfg  ⊢ … = ∏ x ∈ insert (-pt (keyz ki)) (Sh i), phi (η (x - -pt (keyz ki)))
  rw [prod_insert g, sub_self, Sh, prod_image ps_inj.injOn]
  --> ⊢ phi (η 0) * ∏ p ∈ Shape i, phi (tly ki η (p + 1)) = phi (η 0) * ∏ x ∈ Shape i, phi (η (ps x - -pt (keyz ki)))
  refine congrArg _ (prod_congr rfl fun p a => ?_)
  --> p : ℕ;  a : p ∈ Shape i  ⊢ phi (tly ki η (p + 1)) = phi (η (ps p - -pt (keyz ki)))
  have : loc ki p ≠ 0 := fun e => g (mem_image.2 ⟨p, a, eq_neg_of_add_eq_zero_left e⟩)
  rw [tly, if_neg (by simp only [this, or_false]; have := h p a; have := node_ok m; omega), sub_neg_eq_add, loc]

end RW

end
end

section -- Resid


/-! The error of the guess is a sum over keys of mean residuals. -/
open Finset Problem Numerics Chance
set_option maxHeartbeats 400000
noncomputable section
namespace RW

def mm (S : Finset Site) (x : Site) : ℝ := ν (mon S x)
def mf (S : Finset Site) (x : Site) : ℝ := mm (flp S x) x
lemma abs_prod_sg {ι} (S : Finset ι) (f : ι → ℕ) : |∏ s ∈ S, sg (f s)| ≤ 1 := by
  rw [abs_prod]; /-> ⊢ ∏ x ∈ S, |sg (f x)| ≤ 1 -/ exact prod_le_one (by simp) fun _ _ => abs_sg _
lemma abs_mm (S x) : |mm S x| ≤ 1 := (nu_abs fun _ => abs_prod_sg ..).trans (nu_const 1).le

lemma mm_le {S : Finset Site} {x} (m : x ∈ S) (y) : |mm S y| ≤ 5 * (2 / 3) ^ (lev (x - y)).toNat := by
  refine (nu_abs (G := fun η => ind (η (x - y) % 4 ≠ 0) * 1) fun η => ?_).trans ?_
  --> η : Cfg  ⊢ |mon S y η| ≤ ind (η (x - y) % 4 ≠ 0) * 1
  · by_cases h : η (x - y) % 4 = 0 <;> simp [h]
    --> h : η (x - y) % 4 = 0  ⊢ mon S y η = 0
    exacts [prod_eq_zero m (by simp [sg, h]), abs_prod_sg ..]
  --> ⊢ (ν fun η => ind (η (x - y) % 4 ≠ 0) * 1) ≤ 5 * (2 / 3) ^ (lev (x - y)).toNat
  rw [renew1 (.const 1)]; /-> ⊢ ν (Rv (wk fun x => 1) (x - y)) ≤ 5 * (2 / 3) ^ (lev (x - y)).toNat -/ simpa using nu_le (by bdd) (rv_le (.const 1) zero_le_one (fun _ => le_rfl) (x - y))

lemma mm_congr {S T : Finset Site} {x y} (h : ∀ u, u + x ∈ S ↔ u + y ∈ T) : mm S x = mm T y :=
  congrArg ν (funext fun η => prod_equiv ((Equiv.subRight x).trans (.addRight y)) (fun u => by simpa using h (u - x)) (by simp))

lemma sum_shift {n m} {f g : ℕ → ℝ} (u v : ℕ → ℕ) (a : ∀ i < n, f i ≠ 0 → (u i < m ∧ v (u i) = i) ∧ g (u i) = f i)
    (b : ∀ i < m, g i ≠ 0 → (v i < n ∧ u (v i) = i) ∧ f (v i) = g i) : ∑ i ∈ range n, f i = ∑ i ∈ range m, g i := by
  refine sum_bij_ne_zero (fun i _ _ => u i) ?_ ?_ (fun i _ _ => ⟨v i, ?_⟩) ?_ <;> simp only [mem_range] at * <;> grind

lemma sum_at {p} (l : p < 4096) : ∃ k < 36864, keyz k = 27242 - wide p ∧ -pt (keyz k) = ps p ∧
    ∀ j ∈ range 36864, (wide p + keyz j = 27242 ↔ j = k) ∧ (-pt (keyz j) = ps p ↔ j = k) :=
  ⟨192 * (106 - p / 64) + (106 - p % 64), by omega, by sites, by sites, fun j m => by rw [mem_range] at m; /-> m : j < 36864  ⊢ (wide p + keyz j = 27242 ↔ j = 192 * (106 - p / 64) + (106 - p % 64)) ∧ (-pt (keyz j) = ps p ↔ j = 192 * (106 - p / 64) + (106 - p % 64)) -/ constructor <;> sites⟩

variable [Fact Facts] {i : ℕ}

lemma green (S) {p} (l : p < 4096) : mm S (ps p) = ∑ k ∈ range 36864, kk (wide p + keyz k) * mf S (-pt (keyz k)) +
    ∑ i ∈ range 65536, defect i * mm S (ps p - pt i) := by
  have s (f : Site → ℝ) (u v : ℕ → ℕ) (e) (h : ∀ i < 65536, u i < 66000 ∧ let b (i) := 64 ≤ i / 256 ∧ i / 256 ≤ 190 ∧ 64 ≤ i % 256 ∧ i % 256 ≤ 190
      (b (u i) → u i < 65536 ∧ v (u i) = i ∧ pt (u i) + e = pt i) ∧ (b i → v i < 65536 ∧ u (v i) = i ∧ pt (v i) = pt i + e)) :
      ∑ i ∈ range 65536, GG (u i) * f (ps p - pt i) = ∑ i ∈ range 65536, GG i * f (ps p - pt i - e) := by
    refine sum_shift u v (fun i l z => ?_) fun i l z => ?_ <;> simp at z
    --> i : ℕ;  l : i < 65536;  z : ¬GG (u i) = 0 ∧ ¬f (ps p - pt i) = 0
    --> ⊢ (u i < 65536 ∧ v (u i) = i) ∧ ↑(GG (u i)) * f (ps p - pt (u i) - e) = ↑(GG (u i)) * f (ps p - pt i)
    · simp [(h i l).2.1 ((gg_ok (h i l).1).2.resolve_left z.1), sub_sub]
    --> i : ℕ;  l : i < 65536;  z : ¬GG i = 0 ∧ ¬f (ps p - pt i - e) = 0
    --> ⊢ (v i < 65536 ∧ u (v i) = i) ∧ ↑(GG (u (v i))) * f (ps p - pt (v i)) = ↑(GG i) * f (ps p - pt i - e)
    · simp [(h i l).2.2 ((gg_ok (by omega)).2.resolve_left z.1), sub_sub]
  have s1 (f) := s f (· - 256) (256 + ·) (1, 0) fun _ _ => by and_intros <;> first | sites | omega
  --> s1 : ∀ (f : Site → ℝ), ∑ i ∈ range 65536, ↑(GG (i - 256)) * f (ps p - pt i) = ∑ i ∈ range 65536, ↑(GG i) * f (ps p - pt i - (1, 0))
  have s2 (f) := s f (256 + ·) (· - 256) (-1, 0) fun _ _ => by and_intros <;> first | sites | omega
  --> s2 : ∀ (f : Site → ℝ), ∑ i ∈ range 65536, ↑(GG (256 + i)) * f (ps p - pt i) = ∑ i ∈ range 65536, ↑(GG i) * f (ps p - pt i - (-1, 0))
  have s3 (f) := s f (· - 257) (257 + ·) (0, 1) fun _ _ => by and_intros <;> first | sites | omega
  --> s3 : ∀ (f : Site → ℝ), ∑ i ∈ range 65536, ↑(GG (i - 257)) * f (ps p - pt i) = ∑ i ∈ range 65536, ↑(GG i) * f (ps p - pt i - (0, 1))
  have s4 (f) := s f (257 + ·) (· - 257) (0, -1) fun _ _ => by and_intros <;> first | sites | omega
  --> s4 : ∀ (f : Site → ℝ), ∑ i ∈ range 65536, ↑(GG (257 + i)) * f (ps p - pt i) = ∑ i ∈ range 65536, ↑(GG i) * f (ps p - pt i - (0, -1))
  clear s
  have k {i} (l : i < 65536) : kk i = (3 * GG (i - 256) - GG (256 + i) - 2 * GG (i - 257)) / 2 ^ 64 := by
    have := (KK_eq l).2; rify at this; unfold kk; /-> this : ↑(KK i) + ↑(GG (256 + i)) + 2 * ↑(GG (i - 257)) = 2 ^ 63 + 3 * ↑(GG (i - 256))  ⊢ (↑(KK i) - 2 ^ 63) / 2 ^ 64 = (3 * ↑(GG (i - 256)) - ↑(GG (256 + i)) - 2 * ↑(GG (i - 257))) / 2 ^ 64 -/ linarith
  rw [sum_shift (m := 65536) (g := fun i => kk i * mf S (ps p - pt i)) (wide p + keyz ·) fun i => 192 * (i / 256 - p / 64) + (i % 256 - p % 64)]
  --> ⊢ mm S (ps p) = ∑ i ∈ range 65536, kk i * mf S (ps p - pt i) + ∑ i ∈ range 65536, defect i * mm S (ps p - pt i)
  · generalize hR : range 65536 = R at *
    --> R : Finset ℕ;  hR : range 65536 = R
    --> s1 : ∀ (f : Site → ℝ), ∑ i ∈ R, ↑(GG (i - 256)) * f (ps p - pt i) = ∑ i ∈ R, ↑(GG i) * f (ps p - pt i - (1, 0))
    --> s2 : ∀ (f : Site → ℝ), ∑ i ∈ R, ↑(GG (256 + i)) * f (ps p - pt i) = ∑ i ∈ R, ↑(GG i) * f (ps p - pt i - (-1, 0))
    --> s3 : ∀ (f : Site → ℝ), ∑ i ∈ R, ↑(GG (i - 257)) * f (ps p - pt i) = ∑ i ∈ R, ↑(GG i) * f (ps p - pt i - (0, 1))
    --> s4 : ∀ (f : Site → ℝ), ∑ i ∈ R, ↑(GG (257 + i)) * f (ps p - pt i) = ∑ i ∈ R, ↑(GG i) * f (ps p - pt i - (0, -1))
    --> ⊢ mm S (ps p) = ∑ i ∈ R, kk i * mf S (ps p - pt i) + ∑ i ∈ R, defect i * mm S (ps p - pt i)
    have z := sum_congr rfl fun i (_ : i ∈ R) => congrArg (GG i * · : ℝ → ℝ) ((nu_P (.mon ..)).symm.trans (P_mon ν S (ps p - pt i)))
    --> z : ∑ i ∈ R, ↑(GG i) * ν (mon S (ps p - pt i)) = ∑ i ∈ R, ↑(GG i) * ((A0 fun e => ν (mon S (ps p - pt i - e))) + A1 fun e => ν (mon (flp S (ps p - pt i - e)) (ps p - pt i - e)))
    rw [show mm S (ps p) = ∑ i ∈ R, (if i = 27242 then 1 else 0) * mm S (ps p - pt i) by simp [← hR, show pt 27242 = 0 from rfl]]
    --> ⊢ ∑ i ∈ R, (if i = 27242 then 1 else 0) * mm S (ps p - pt i) = …
    linear_combination (norm := skip) (10 * z - 4 * s1 (mm S) - 2 * s2 (mm S) - 3 * s3 (mm S) - s4 (mm S) - 3 * s1 (mf S) + s2 (mf S) + 2 * s3 (mf S)) / 2 ^ 64
    simp only [mul_sum, sum_div, ← sum_add_distrib, ← sum_sub_distrib]
    refine sum_eq_zero fun i m => ?_
    --> i : ℕ;  m : i ∈ R  ⊢ (long)
    simp only [k (mem_range.1 (hR ▸ m)), defect, A0, A1, mf, mm]; push_cast; ring
  --> ⊢ ∀ i < 36864, kk (wide p + keyz i) * mf S (-pt (keyz i)) ≠ 0 → (wide p + keyz i < 65536 ∧ 192 * ((wide p + keyz i) / 256 - p / 64) + ((wide p + keyz i) % 256 - p % 64) = i) ∧ kk (wide p + keyz i) * mf S (ps p - pt (wide p + keyz i)) = kk (wide p + keyz i) * mf S (-pt (keyz i))
  · intro k b _
    --> k : ℕ;  b : k < 36864;  a✝ : kk (wide p + keyz k) * mf S (-pt (keyz k)) ≠ 0
    --> ⊢ (wide p + keyz k < 65536 ∧ 192 * ((wide p + keyz k) / 256 - p / 64) + ((wide p + keyz k) % 256 - p % 64) = k) ∧ kk (wide p + keyz k) * mf S (ps p - pt (wide p + keyz k)) = kk (wide p + keyz k) * mf S (-pt (keyz k))
    have : (wide p + keyz k) / 256 = p / 64 + k / 192 ∧ (wide p + keyz k) % 256 = p % 64 + k % 192 := by sites
    simp [key_lt l b, this, Nat.div_add_mod]
  --> ⊢ ∀ i < 65536, kk i * mf S (ps p - pt i) ≠ 0 → (192 * (i / 256 - p / 64) + (i % 256 - p % 64) < 36864 ∧ wide p + keyz (192 * (i / 256 - p / 64) + (i % 256 - p % 64)) = i) ∧ kk (wide p + keyz (192 * (i / 256 - p / 64) + (i % 256 - p % 64))) * mf S (-pt (keyz (192 * (i / 256 - p / 64) + (i % 256 - p % 64)))) = kk i * mf S (ps p - pt i)
  intro i b z
  --> i : ℕ;  b : i < 65536;  z : kk i * mf S (ps p - pt i) ≠ 0
  have : 64 ≤ i / 256 ∧ i / 256 < 192 ∧ 64 ≤ i % 256 ∧ i % 256 < 192 ∨ i / 256 = 63 ∧ 64 ≤ i % 256 ∧ i % 256 < 192 := by
    contrapose z
    --> z : ¬(64 ≤ i / 256 ∧ i / 256 < 192 ∧ 64 ≤ i % 256 ∧ i % 256 < 192 ∨ i / 256 = 63 ∧ 64 ≤ i % 256 ∧ i % 256 < 192)
    --> ⊢ kk i * mf S (ps p - pt i) = 0
    have f (j l) := (@gg_ok _ j l).2.resolve_right
    --> f : ∀ j < 66000, ¬(64 ≤ j / 256 ∧ j / 256 ≤ 190 ∧ 64 ≤ j % 256 ∧ j % 256 ≤ 190) → GG j = 0
    rw [k b, f, f, f]; /-> ⊢ (3 * ↑0 - ↑0 - 2 * ↑0) / 2 ^ 64 * mf S (ps p - pt i) = 0 -/ simp
    --> ⊢ i - 257 < 66000
    all_goals omega
  have e (a b) (l : b < 192) : keyz (192 * a + b) = 256 * a + b := by clear * - l; sites
  have f (a b c d) (h : a ≤ c ∧ b ≤ d) : 256 * a + b + (256 * (c - a) + (d - b)) = 256 * c + d := by clear * - h; omega
  replace e : wide p + keyz (192 * (i / 256 - p / 64) + (i % 256 - p % 64)) = i := by
    rw [e _ _ (by omega), show wide p = 256 * (p / 64) + p % 64 by clear * -; sites, f _ _ _ _ (by omega), Nat.div_add_mod]
  generalize h : 192 * (i / 256 - _) + _ = j at e ⊢
  --> j : ℕ;  h : 192 * (i / 256 - p / 64) + (i % 256 - p % 64) = j;  e : wide p + keyz j = i
  --> ⊢ (j < 36864 ∧ wide p + keyz j = i) ∧ kk (wide p + keyz j) * mf S (-pt (keyz j)) = kk i * mf S (ps p - pt i)
  replace h : j < 36864 := by clear e; omega
  exact ⟨⟨h, e⟩, by simp [← e, key_lt l h]⟩

lemma defect_le {S : Finset Site} (m : ps 2080 ∈ S) (p) : |∑ i ∈ range 65536, defect i * mm S (ps p - pt i)| ≤ errG * 2 ^ (p / 64 - 32) := by
  grw [abs_sum_le_sum_abs, errG, sum_mul]
  --> ⊢ ∑ i ∈ range 65536, |defect i * mm S (ps p - pt i)| ≤ ∑ i ∈ range 65536, |defect i| * apriori i * 2 ^ (p / 64 - 32)
  refine sum_le_sum fun i l => ?_
  --> i : ℕ;  l : i ∈ range 65536
  --> ⊢ |defect i * mm S (ps p - pt i)| ≤ |defect i| * apriori i * 2 ^ (p / 64 - 32)
  grw [abs_mul, mm_le m, apriori, mul_assoc, mul_assoc]
  --> ⊢ |defect i| * (5 * (2 / 3) ^ (lev (ps 2080 - (ps p - pt i))).toNat) ≤ |defect i| * (5 * ((2 / 3) ^ (i / 256 - 106) * 2 ^ (p / 64 - 32)))
  gcongr
  --> ⊢ (2 / 3) ^ (lev (ps 2080 - (ps p - pt i))).toNat ≤ (2 / 3) ^ (i / 256 - 106) * 2 ^ (p / 64 - 32)
  have : i / 256 - 106 ≤ (lev (ps 2080 - (ps p - pt i))).toNat + (p / 64 - 32) := by rw [mem_range] at l; /-> l : i < 65536 -/ sites
  grw [← pow_le_pow_of_le_one (by norm_num) (by norm_num) this, pow_add, mul_assoc, ← mul_pow]
  --> ⊢ … ≤ (2 / 3) ^ (lev (ps 2080 - (ps p - pt i))).toNat * (2 / 3 * 2) ^ (p / 64 - 32)
  exact le_mul_of_one_le_right (by positivity) (one_le_pow₀ (by norm_num))

def flow (i k : ℕ) : ℝ := pv (HD i) k * mf (Sh i) (ps (ap (HD i) k)) - wv (HD i) k * mm (Sh i) (ps (ap (HD i) k))

lemma node_green (m : i ∈ Ico 1 NS) : |∑ k ∈ range (HD i % 2048), flow i k +
    ∑ k ∈ range 36864, res (HD i) (keyz k) * mf (Sh i) (-pt (keyz k))| ≤ errG * nodeweight (HD i) / 2 ^ 40 := by
  simp only [res, sum_mul, nodeweight, Nat.cast_sum, mul_sum, sum_div]
  --> ⊢ |∑ k ∈ range (HD i % 2048), flow i k + ∑ k ∈ range 36864, ∑ i_1 ∈ range (HD i % 2048), (wv (HD i) i_1 * kk (wide (ap (HD i) i_1) + keyz k) - if wide (ap (HD i) i_1) + keyz k = 27242 then pv (HD i) i_1 else 0) * mf (Sh i) (-pt (keyz k))| ≤ ∑ i_1 ∈ range (HD i % 2048), errG * ↑(weight (AN (HD i / 1048576 + i_1)) (P2 (22 + HD i / 2048 % 32))) / 2 ^ 40
  grw [sum_comm, ← sum_add_distrib, abs_sum_le_sum_abs]
  --> ⊢ ∑ i_1 ∈ range (HD i % 2048), |flow i i_1 + ∑ x ∈ range 36864, (wv (HD i) i_1 * kk (wide (ap (HD i) i_1) + keyz x) - if wide (ap (HD i) i_1) + keyz x = 27242 then pv (HD i) i_1 else 0) * mf (Sh i) (-pt (keyz x))| ≤ …
  refine sum_le_sum fun k _ => ?_
  --> k : ℕ;  x✝ : k ∈ range (HD i % 2048)
  --> ⊢ |flow i k + ∑ x ∈ range 36864, (wv (HD i) k * kk (wide (ap (HD i) k) + keyz x) - if wide (ap (HD i) k) + keyz x = 27242 then pv (HD i) k else 0) * mf (Sh i) (-pt (keyz x))| ≤ errG * ↑(weight (AN (HD i / 1048576 + k)) (P2 (22 + HD i / 2048 % 32))) / 2 ^ 40
  obtain ⟨j, a, -, b, c⟩ := sum_at (ap_lt (HD i) k)
  --> j : ℕ;  a : j < 36864;  b : -pt (keyz j) = ps (ap (HD i) k)
  --> c : ∀ j_1 ∈ range 36864, (wide (ap (HD i) k) + keyz j_1 = 27242 ↔ j_1 = j) ∧ (-pt (keyz j_1) = ps (ap (HD i) k) ↔ j_1 = j)
  simp +contextual only [flow, green _ (ap_lt ..), sub_mul, sum_sub_distrib, c, ite_mul, zero_mul, mul_assoc, ← mul_sum _ _ (wv ..)]
  --> ⊢ |pv (HD i) k * mf (Sh i) (ps (ap (HD i) k)) - wv (HD i) k * (∑ k_1 ∈ range 36864, kk (wide (ap (HD i) k) + keyz k_1) * mf (Sh i) (-pt (keyz k_1)) + ∑ i_1 ∈ range 65536, defect i_1 * mm (Sh i) (ps (ap (HD i) k) - pt i_1)) + (wv (HD i) k * ∑ i_1 ∈ range 36864, kk (wide (ap (HD i) k) + keyz i_1) * mf (Sh i) (-pt (keyz i_1)) - ∑ x ∈ range 36864, if x = j then pv (HD i) k * mf (Sh i) (-pt (keyz j)) else 0)| ≤ …
  grw [sum_ite_eq', if_pos (mem_range.2 a), b, show ∀ x w y z : ℝ, x - w * (y + z) + (w * y - x) = -(w * z) by intros; ring, abs_neg, abs_mul,
    defect_le (S := Sh i) (mem_image_of_mem _ ((shape_ok (Ico_subset_Icc_self m)).1.resolve_left (mem_Ico.1 m).2.ne))]
  --> ⊢ |wv (HD i) k| * (errG * 2 ^ (ap (HD i) k / 64 - 32)) ≤ …
  have f (x e : ℕ) : (x / P2 e : ℝ) ≤ (x / P2 e + 1 : ℕ) := by
    rw [div_le_iff₀' (by simp)]; /-> ⊢ ↑x ≤ ↑(P2 e) * ↑(x / P2 e + 1) -/ exact mod_cast (Nat.lt_mul_div_succ x (by simp)).le
  have : 0 ≤ errG := by unfold errG apriori; /-> ⊢ 0 ≤ ∑ i ∈ range 65536, |defect i| * (5 * (2 / 3) ^ (i / 256 - 106)) -/ positivity
  grw [weight, Nat.cast_mul, ← f, cast_dist, wv, abs_mul, abs_of_pos (scl_pos _), scl, ap]
  --> ⊢ 1 / 2 ^ 62 / 2 ^ (HD i / 2048 % 32) * |↑(AN (HD i / 1048576 + k)) - 2 ^ 63| * (errG * 2 ^ (AN (HD i / 1048576 + k) % 4096 / 64 - 32)) ≤ errG * (|↑(AN (HD i / 1048576 + k)) - ↑9223372036854775808| / ↑(P2 (22 + HD i / 2048 % 32)) * ↑(P2 (AN (HD i / 1048576 + k) % 4096 / 64 - 32))) / 2 ^ 40
  simp only [P2]; push_cast; ring_nf; /-> ⊢ 2⁻¹ ^ (HD i / 2048 % 32) * |-9223372036854775808 + ↑(AN (HD i / 1048576 + k))| * errG * … * (1 / 4611686018427387904) ≤ 2⁻¹ ^ (HD i / 2048 % 32) * |-9223372036854775808 + ↑(AN (HD i / 1048576 + k))| * errG * 2 ^ … * (1 / 4611686018427387904) -/ rfl

lemma abs_sgn : |sgn| = 1 := by rcases side_eq with h | h <;> norm_num [sgn, h]
lemma sgn_le {x c} (h : |x| ≤ c) : -c ≤ sgn * x ∧ sgn * x ≤ c := abs_le.1 (by rwa [abs_mul, abs_sgn, one_mul])

lemma node_own (m : i ∈ Ico 1 NS) : sgn * ∑ k ∈ range 36864, res (HD i) (keyz k) * mf (Sh i) (-pt (keyz k)) ≤
    ∑ k ∈ range 36864, res (HD i) (keyz k) * (NT k).of (·.chi i) + scl (HD i) * ownerr (dep i) (HD i) i := by
  let f (z) := 1024 * (coef (HD i) z / 2) + 517 * (HD i % 2048)
  have e (t) (h : t ∈ Icc 1 NS) : ∑ k ∈ range 36864, (if -pt (keyz k) ∈ Sh t then f (keyz k) else 0) ≤ ownerr (dep t) (HD i) t := by
    induction t, h using trie_ind with
    --> h✝ : NS ∈ Icc 1 NS
    --> ⊢ (∑ k ∈ range 36864, if -pt (keyz k) ∈ Sh NS then f (keyz k) else 0) ≤ ownerr (dep NS) (HD i) NS
    | root => simp [Sh]
    | step t _ _ m ih =>
      --> g✝ : par t ∈ Icc 1 NS;  m : t ∈ Ico 1 NS
      --> ih : (∑ k ∈ range 36864, if -pt (keyz k) ∈ Sh (par t) then f (keyz k) else 0) ≤ ownerr (dep (par t)) (HD i) (par t)
      obtain ⟨j, a, b, -, c⟩ := @sum_at (pos t) (by unfold pos; /-> ⊢ ND t % 4096 < 4096 -/ omega)
      --> j : ℕ;  a : j < 36864;  b : keyz j = 27242 - wide (pos t)
      --> c : ∀ j_1 ∈ range 36864, (wide (pos t) + keyz j_1 = 27242 ↔ j_1 = j) ∧ (-pt (keyz j_1) = ps (pos t) ↔ j_1 = j)
      rw [ownerr]; simp only [node_ok m, Nat.add_sub_cancel, pos_eq, par_eq, ← b, Nat.succ_ne_zero, if_false]
      --> ⊢ … ≤ 1024 * (coef (HD i) (keyz j) / 2) + 517 * (HD i % 2048) + ownerr (dep (par t)) (HD i) (par t)
      grw [← ih]
      --> ⊢ … ≤ … + ∑ k ∈ range 36864, if -pt (keyz k) ∈ Sh (par t) then f (keyz k) else 0
      refine le_trans ?_ (add_le_add (sum_ite_eq_of_mem' _ _ (fun k => f (keyz k)) (mem_range.2 a)).le le_rfl)
      --> ⊢ … ≤ (∑ x ∈ range 36864, if x = j then f (keyz x) else 0) + …
      rw [← sum_add_distrib]; refine sum_le_sum fun k l => ?_
      --> k : ℕ;  l : k ∈ range 36864
      --> ⊢ (if -pt (keyz k) ∈ Sh t then f (keyz k) else 0) ≤ (if k = j then f (keyz k) else 0) + …
      simp only [show Sh t = insert (ps (pos t)) (Sh (par t)) by simp [Sh, shape_eq m], mem_insert, c k l]
      --> ⊢ (if k = j ∨ -pt (keyz k) ∈ Sh (par t) then f (keyz k) else 0) ≤ …
      by_cases h : k = j <;> simp [h]
  grw [← e i (Ico_subset_Icc_self m), Nat.cast_sum, mul_sum, mul_sum, ← sum_add_distrib]
  swap; /-> ⊢ 0 ≤ scl (HD i) -/ exact (scl_pos _).le
  --> ⊢ ∑ i_1 ∈ range 36864, sgn * (res (HD i) (keyz i_1) * mf (Sh i) (-pt (keyz i_1))) ≤ ∑ x ∈ range 36864, ((res (HD i) (keyz x) * (NT x).of fun x => x.chi i) + scl (HD i) * ↑(if -pt (keyz x) ∈ Sh i then f (keyz x) else 0))
  refine sum_le_sum fun k l => ?_
  --> k : ℕ;  l : k ∈ range 36864
  --> ⊢ sgn * (res (HD i) (keyz k) * mf (Sh i) (-pt (keyz k))) ≤ (res (HD i) (keyz k) * (NT k).of fun x => x.chi i) + scl (HD i) * ↑(if -pt (keyz k) ∈ Sh i then f (keyz k) else 0)
  by_cases d : HD i % 2048 = 0; simp only [res, d, sum_range_zero, zero_mul, mul_zero, scl]; /-> d : HD i % 2048 = 0  ⊢ 0 ≤ 0 + 1 / 2 ^ 62 / 2 ^ (HD i / 2048 % 32) * ↑(if -pt (keyz k) ∈ Sh i then f (keyz k) else 0) -/ positivity
  --> d : ¬HD i % 2048 = 0
  rw [NT_chi k m d]; split
  --> h✝ : -pt (keyz k) ∈ Sh i  ⊢ … ≤ res (HD i) (keyz k) * (sgn * 0) + scl (HD i) * ↑(f (keyz k))
  · simp only [mul_zero, zero_add]; refine (sgn_le ?_).2
    --> ⊢ |res (HD i) (keyz k) * mf (Sh i) (-pt (keyz k))| ≤ scl (HD i) * ↑(f (keyz k))
    grw [abs_mul, mf, abs_mm, mul_one, res_le (mem_Ico.1 m).2.le (mem_range.1 l)]
  --> h✝ : -pt (keyz k) ∉ Sh i
  --> ⊢ … ≤ res (HD i) (keyz k) * (sgn * ν (mon (flp (Sh i) (-pt (keyz k))) (-pt (keyz k)))) + scl (HD i) * ↑0
  · simp [mf, mm, mul_left_comm]

lemma same_spec (n : ℕ) {i j x y} (a : i ∈ Icc 1 NS) (b : j ∈ Icc 1 NS) (l : same n i j x y < 2) (u) :
    (u + ps x ∈ Sh i ↔ u + ps y ∈ Sh j) ↔ ¬(same n i j x y = 1 ∧ u = 0) := by
  have f {i} (a : i ∈ Icc 1 NS) (l : i < NS) : par i ∈ Icc 1 NS ∧ Sh i = insert (ps (pos i)) (Sh (par i)) ∧ ps (pos i) ∉ Sh (par i) := by
    obtain ⟨m, g⟩ := (node_cases a).resolve_left l.ne
    --> m : i ∈ Ico 1 NS;  g : par i ∈ Icc 1 NS
    simp [-mem_Icc, g, Sh, shape_eq m, ps_inj.eq_iff, pos_new m]
  induction n generalizing i j with
  --> l : same 0 i j x y < 2  ⊢ (u + ps x ∈ Sh i ↔ u + ps y ∈ Sh j) ↔ ¬(same 0 i j x y = 1 ∧ u = 0)
  | zero => rw [N.same.eq] at l; /-> l : (fun n i j x y => have a := ND i; have b := ND j; if n = 0 then 2 else if i = j ∧ (i = NS ∨ x = y ∧ x < a % 4096) then 0 else if i < NS ∧ a % 4096 = x then same (n - 1) (a / 4096) j x y + 1 else if i < NS ∧ j < NS ∧ 192 * (a % 4096 / 64) + a % 4096 + (192 * (y / 64) + y) = 192 * (b % 4096 / 64) + b % 4096 + (192 * (x / 64) + x) then same (n - 1) (a / 4096) (b / 4096) x y else 2) 0 i j x y < 2 -/ simp at l
  | succ n ih =>
    --> ih : ∀ {i j : ℕ}, i ∈ Icc 1 NS → j ∈ Icc 1 NS → same n i j x y < 2 → ((u + ps x ∈ Sh i ↔ u + ps y ∈ Sh j) ↔ ¬(same n i j x y = 1 ∧ u = 0))
    --> l : same (n + 1) i j x y < 2
    --> ⊢ (u + ps x ∈ Sh i ↔ u + ps y ∈ Sh j) ↔ ¬(same (n + 1) i j x y = 1 ∧ u = 0)
    revert l; rw [N.same.eq]; simp only [pos_eq, par_eq, Nat.add_sub_cancel, n.succ_ne_zero, if_false]
    split_ifs with h g k <;> intro l
    --> h : i = j ∧ (i = NS ∨ x = y ∧ x < pos i);  l : 0 < 2
    --> ⊢ (u + ps x ∈ Sh i ↔ u + ps y ∈ Sh j) ↔ ¬(False ∧ u = 0)
    · obtain ⟨rfl, rfl | ⟨rfl, -⟩⟩ := h <;> simp [Sh]
    --> h : ¬(i = j ∧ (i = NS ∨ x = y ∧ x < pos i));  g : i < NS ∧ pos i = x
    --> l : same n (par i) j x y + 1 < 2
    --> ⊢ (u + ps x ∈ Sh i ↔ u + ps y ∈ Sh j) ↔ ¬(same n (par i) j x y + 1 = 1 ∧ u = 0)
    · obtain ⟨g, rfl⟩ := g
      --> g : i < NS
      --> ih : ∀ {i_1 j : ℕ}, i_1 ∈ Icc 1 NS → j ∈ Icc 1 NS → same n i_1 j (pos i) y < 2 → ((u + ps (pos i) ∈ Sh i_1 ↔ u + ps y ∈ Sh j) ↔ ¬(same n i_1 j (pos i) y = 1 ∧ u = 0))
      --> h : ¬(i = j ∧ (i = NS ∨ pos i = y ∧ pos i < pos i));  l : same n (par i) j (pos i) y + 1 < 2
      --> ⊢ (u + ps (pos i) ∈ Sh i ↔ u + ps y ∈ Sh j) ↔ ¬(same n (par i) j (pos i) y + 1 = 1 ∧ u = 0)
      obtain ⟨c, d, e⟩ := f a g
      --> c : par i ∈ Icc 1 NS;  d : Sh i = insert (ps (pos i)) (Sh (par i));  e : ps (pos i) ∉ Sh (par i)
      have := ih c b (by omega)
      --> this : (u + ps (pos i) ∈ Sh (par i) ↔ u + ps y ∈ Sh j) ↔ ¬(same n (par i) j (pos i) y = 1 ∧ u = 0)
      by_cases z : u = 0 <;> simpa [show same n (par i) j (pos i) y = 0 by omega, d, e, z] using this
    --> h : ¬(i = j ∧ (i = NS ∨ x = y ∧ x < pos i));  g : ¬(i < NS ∧ pos i = x)
    --> k : i < NS ∧ j < NS ∧ 192 * (pos i / 64) + pos i + (192 * (y / 64) + y) = 192 * (pos j / 64) + pos j + (192 * (x / 64) + x)
    --> l : same n (par i) (par j) x y < 2
    --> ⊢ (u + ps x ∈ Sh i ↔ u + ps y ∈ Sh j) ↔ ¬(same n (par i) (par j) x y = 1 ∧ u = 0)
    · obtain ⟨c, d⟩ := f a k.1; obtain ⟨c', d'⟩ := f b k.2.1
      --> c : par i ∈ Icc 1 NS;  d : Sh i = insert (ps (pos i)) (Sh (par i)) ∧ ps (pos i) ∉ Sh (par i)
      --> c' : par j ∈ Icc 1 NS;  d' : Sh j = insert (ps (pos j)) (Sh (par j)) ∧ ps (pos j) ∉ Sh (par j)
      have e : u + ps x = ps (pos i) ↔ u + ps y = ps (pos j) := by
        have : pos i / 64 + y / 64 = pos j / 64 + x / 64 := by omega
        sites
      refine Iff.trans ?_ (ih c c' l)
      --> ⊢ (u + ps x ∈ Sh i ↔ u + ps y ∈ Sh j) ↔ (u + ps x ∈ Sh (par i) ↔ u + ps y ∈ Sh (par j))
      by_cases z : u + ps x = ps (pos i); simp [d, d', z, e.1 z]; /-> z : ¬u + ps x = ps (pos i) -/ simp [d, d', z, ← e]
    --> h : ¬(i = j ∧ (i = NS ∨ x = y ∧ x < pos i));  g : ¬(i < NS ∧ pos i = x)
    --> k : ¬(i < NS ∧ j < NS ∧ 192 * (pos i / 64) + pos i + (192 * (y / 64) + y) = 192 * (pos j / 64) + pos j + (192 * (x / 64) + x))
    --> l : 2 < 2  ⊢ (u + ps x ∈ Sh i ↔ u + ps y ∈ Sh j) ↔ ¬(2 = 1 ∧ u = 0)
    · omega

lemma pair_sum : |∑ i ∈ range (NS + 1), ∑ k ∈ range (HD i % 2048), flow i k| ≤
    ∑ i ∈ range (NS + 1), ∑ k ∈ range (HD i % 2048), (pairerr i (HD i) k / 2 ^ 93 : ℝ) := by
  simp only [sum_sigma', flow]
  --> ⊢ |∑ x ∈ (range (NS + 1)).sigma fun a => range (HD a % 2048), (pv (HD x.fst) x.snd * mf (Sh x.fst) (ps (ap (HD x.fst) x.snd)) - wv (HD x.fst) x.snd * mm (Sh x.fst) (ps (ap (HD x.fst) x.snd)))| ≤ ∑ x ∈ (range (NS + 1)).sigma fun a => range (HD a % 2048), ↑(pairerr x.fst (HD x.fst) x.snd) / 2 ^ 93
  set A := (range (NS + 1)).sigma fun i => range (HD i % 2048)
  --> ⊢ |∑ x ∈ A, …| ≤ ∑ x ∈ A, …
  have M {a} : a ∈ A ↔ a.1 ≤ NS ∧ a.2 < HD a.1 % 2048 := by simp [A]
  have p {a} (m : a ∈ A) := pair_ok (M.1 m).1 (M.1 m).2
  simp only [Sigma.eta] at p
  have u (a) (m : a ∈ A) : mate a ∈ A := by simp [M, p m]
  have v (a) (m : a ∈ A) : mate (mate a) = a := by
    rw [mate]; simp [p m, Sigma.ext_iff]; have := M.1 m; /-> this : a.fst ≤ NS ∧ a.snd < HD a.fst % 2048  ⊢ (2048 * a.fst + a.snd) / 2048 = a.fst ∧ a.snd < 2048 -/ omega
  have z {a} (m : a ∈ A) : a.1 ∈ Icc 1 NS := mem_Icc.2 ⟨Nat.pos_of_ne_zero fun h => by simp [M, h, fact% 3] at m, (M.1 m).1⟩
  grw [sum_sub_distrib, ← sum_nbij' (g := fun a => wv _ _ * _) mate mate u u v v fun _ _ => rfl, ← sum_sub_distrib, abs_sum_le_sum_abs]
  --> ⊢ ∑ i ∈ A, |pv (HD i.fst) i.snd * mf (Sh i.fst) (ps (ap (HD i.fst) i.snd)) - wv (HD (mate i).fst) (mate i).snd * mm (Sh (mate i).fst) (ps (ap (HD (mate i).fst) (mate i).snd))| ≤ …
  refine sum_le_sum fun a m => ?_
  --> a : (_ : ℕ) × ℕ;  m : a ∈ A
  --> ⊢ |pv (HD a.fst) a.snd * mf (Sh a.fst) (ps (ap (HD a.fst) a.snd)) - wv (HD (mate a).fst) (mate a).snd * mm (Sh (mate a).fst) (ps (ap (HD (mate a).fst) (mate a).snd))| ≤ ↑(pairerr a.fst (HD a.fst) a.snd) / 2 ^ 93
  grw [mf, mm_congr (T := Sh (mate a).1) (y := ps (ap (HD (mate a).1) (mate a).2)) fun x => ?_, ← sub_mul, abs_mul, abs_mm, ← (p m).2]
  --> ⊢ |pv (HD a.fst) a.snd - wv (HD (mate a).fst) (mate a).snd| * 1 ≤ ↑(differ (PV (HD a.fst / 1048576 + a.snd)) (HD a.fst / 2048 % 32) (AN (HD (mate a).fst / 1048576 + (mate a).snd)) (HD (mate a).fst / 2048 % 32 + 10)) / 2 ^ 93
  · simp only [differ, Nat.cast_mul, cast_dist, Nat.cast_add, pv, wv, scl, P2, Nat.cast_pow, Nat.cast_ofNat, mul_one]
    have l (x) : x % 32 < 32 := by omega
    have l := And.intro (l (HD a.1 / 2048)) (l (HD (mate a).1 / 2048))
    --> l : HD a.fst / 2048 % 32 < 32 ∧ HD (mate a).fst / 2048 % 32 < 32  ⊢ (long)
    clear * - l
    generalize PV _ = x, AN _ = y, HD a.1 / _ % _ = e, HD (mate a).1 / _ % _ = f at *
    --> x y e f : ℕ;  l : e < 32 ∧ f < 32
    --> ⊢ |1 / 2 ^ 62 / 2 ^ e * (1024 * (2 ^ 52 - ↑x)) - 1 / 2 ^ 62 / 2 ^ f * (↑y - 2 ^ 63)| ≤ |↑(4503599627370496 - x) * 2 ^ (f + 10 - e) + ↑(9223372036854775808 - y) * 2 ^ (e - (f + 10)) - (↑(x - 4503599627370496) * 2 ^ (f + 10 - e) + ↑(y - 9223372036854775808) * 2 ^ (e - (f + 10)))| * 2 ^ (41 - max e (f + 10)) / 2 ^ 93
    have c (a b : ℕ) : (a - b : ℕ) = (a - b + (b - a : ℕ) : ℝ) := by rcases le_total a b with h | h <;> simp [h]
    have g (a b) (h : a + b + (41 - max e (f + 10)) = 41) : (2 : ℝ) ^ a = 2 ^ 41 / 2 ^ (41 - max e (f + 10)) / 2 ^ b := by
      generalize 41 - _ = k at *; rw [← h]; /-> k : ℕ;  h : a + b + k = 41  ⊢ 2 ^ a = 2 ^ (a + b + k) / 2 ^ k / 2 ^ b -/ simp [pow_add]
    rw [mul_div_assoc, ← abs_of_pos (a := _ / (2 : ℝ) ^ 93) (by positivity), ← abs_mul, c x, c y, g (f + 10 - e) e (by omega), g (e - _) (f + 10) (by omega)]
    --> ⊢ … ≤ |(↑(4503599627370496 - x) * (2 ^ 41 / 2 ^ (41 - max e (f + 10)) / 2 ^ e) + ↑(9223372036854775808 - y) * (2 ^ 41 / 2 ^ (41 - max e (f + 10)) / 2 ^ (f + 10)) - ((↑x - ↑4503599627370496 + ↑(4503599627370496 - x)) * (2 ^ 41 / 2 ^ (41 - max e (f + 10)) / 2 ^ e) + (↑y - ↑9223372036854775808 + ↑(9223372036854775808 - y)) * (2 ^ 41 / 2 ^ (41 - max e (f + 10)) / 2 ^ (f + 10)))) * (2 ^ (41 - max e (f + 10)) / 2 ^ 93)|
    refine (congrArg _ ?_).le; generalize 41 - _ = k; push_cast; field_simp; /-> k : ℕ  ⊢ (1024 * (2 ^ 52 - ↑x) * 2 ^ f - 2 ^ e * (↑y - 2 ^ 63)) * 2 ^ (f + 10) = 2 ^ 10 * 2 ^ f * (↑(4503599627370496 - x) * 2 ^ (f + 10) + 2 ^ e * ↑(9223372036854775808 - y) - (2 ^ (f + 10) * (↑x - 4503599627370496 + ↑(4503599627370496 - x)) + 2 ^ e * (↑y - 9223372036854775808 + ↑(9223372036854775808 - y)))) -/ ring
  --> x : Site
  --> ⊢ x + ps (ap (HD a.fst) a.snd) ∈ flp (Sh a.fst) (ps (ap (HD a.fst) a.snd)) ↔ x + ps (ap (HD (mate a).fst) (mate a).snd) ∈ Sh (mate a).fst
  have : (x + ps (ap (HD a.1) a.2) ∈ Sh a.1 ↔ x + ps (ap (HD (mate a).1) (mate a).2) ∈ Sh (mate a).1) ↔ ¬x = 0 := by
    obtain h | h := (p m).1.2.2.2.2
    --> h : (mate a).fst < a.fst
    · have g := (p (u a m)).1.2.2.2.2
      --> g : (mate (mate a)).fst < (mate a).fst ∨ same 16 (mate a).fst (mate (mate a)).fst (ap (HD (mate a).fst) (mate a).snd) (ap (HD (mate (mate a)).fst) (mate (mate a)).snd) = 1
      simp only [v a m, h.not_gt, false_or] at g
      --> g : same 16 (mate a).fst a.fst (ap (HD (mate a).fst) (mate a).snd) (ap (HD a.fst) a.snd) = 1
      simpa only [g, true_and, Iff.comm] using same_spec 16 (z (u a m)) (z m) (g.trans_lt one_lt_two) x
    --> h : same 16 a.fst (mate a).fst (ap (HD a.fst) a.snd) (ap (HD (mate a).fst) (mate a).snd) = 1
    · simpa only [h, true_and] using same_spec 16 (z m) (z (u a m)) (h.trans_lt one_lt_two) x
  clear * - this
  unfold flp; /-> ⊢ (x + ps (ap (HD a.fst) a.snd) ∈ if ps (ap (HD a.fst) a.snd) ∈ Sh a.fst then (Sh a.fst).erase (ps (ap (HD a.fst) a.snd)) else insert (ps (ap (HD a.fst) a.snd)) (Sh a.fst)) ↔ … -/ split <;> by_cases h : x = 0 <;> simp_all

/-- The residual at a key, as a function of the thinned sites. -/
def RZ (k : ℕ) (σ : Th) : ℝ := ∑ i ∈ Ico 1 NS, res (HD i) (keyz k) * σ.chi i

theorem resid : sgn * (value - 0.2) * 2.5 ≤ sgn * guess + errA + ∑ k ∈ range 36864, (NT k).of (RZ k) := by
  have a := (sgn_le pair_sum).2
  --> a : sgn * ∑ i ∈ range (NS + 1), ∑ k ∈ range (HD i % 2048), flow i k ≤ ∑ i ∈ range (NS + 1), ∑ k ∈ range (HD i % 2048), ↑(pairerr i (HD i) k) / 2 ^ 93
  have b := sum_le_sum fun i m => add_le_add (sgn_le (@node_green _ i m)).1 (node_own m)
  --> b : ∑ i ∈ Ico 1 NS, (-(errG * ↑(nodeweight (HD i)) / 2 ^ 40) + sgn * ∑ k ∈ range 36864, res (HD i) (keyz k) * mf (Sh i) (-pt (keyz k))) ≤ ∑ i ∈ Ico 1 NS, (sgn * (∑ k ∈ range (HD i % 2048), flow i k + ∑ k ∈ range 36864, res (HD i) (keyz k) * mf (Sh i) (-pt (keyz k))) + ((∑ k ∈ range 36864, res (HD i) (keyz k) * (NT k).of fun x => x.chi i) + scl (HD i) * ↑(ownerr (dep i) (HD i) i)))
  have c := (@sgn_le _ ((unity - 1) * mm {0} 0) |unity - 1| (by grw [abs_mul, abs_mm, mul_one])).1
  --> c : -|unity - 1| ≤ sgn * ((unity - 1) * mm {0} 0)
  have d : flow NS 0 = unity * mm {0} 0 - guess := by
    unfold flow mf mm mon; simp [Sh, flp, nu_const, pv, wv, scl, unity, guess]; /-> ⊢ ((2 ^ 62)⁻¹ / 2 ^ (HD NS / 2048 % 32) * (1024 * (2 ^ 52 - ↑(PV (HD NS / 1048576)))) * ν fun η => sg (η 0)) - (2 ^ 62)⁻¹ / 2 ^ (HD NS / 2048 % 32) * (↑(AN (HD NS / 1048576)) - 2 ^ 63) = ((4503599627370496 - ↑(PV (HD NS / 1048576))) / 4503599627370496 / 2 ^ (HD NS / 2048 % 32) * ν fun η => sg (η 0)) - (↑(AN (HD NS / 1048576)) - 9223372036854775808) / 4611686018427387904 / 2 ^ (HD NS / 2048 % 32) -/ ring
  have e : value = 1 / 5 + 2 / 5 * mm {0} 0 := by unfold mm mon; /-> ⊢ value = 1 / 5 + 2 / 5 * ν fun η => ∏ s ∈ {0}, sg (η (s - 0)) -/ simp [value_eq]
  have f : ∑ i ∈ Ico 1 NS, scl (HD i) * ownerr (dep i) (HD i) i ≤ ∑ i ∈ range (NS + 1), scl (HD i) * ownerr (dep i) (HD i) i :=
    sum_le_sum_of_subset_of_nonneg (by intro; simp; omega) fun _ _ _ => by unfold scl; /-> x✝² : ℕ;  x✝¹ : x✝² ∈ range (NS + 1);  x✝ : x✝² ∉ Ico 1 NS  ⊢ 0 ≤ 1 / 2 ^ 62 / 2 ^ (HD x✝² / 2048 % 32) * ↑(ownerr (dep x✝²) (HD x✝²) x✝²) -/ positivity
  have g : errN / 2 ^ 93 = ∑ i ∈ range (NS + 1), (∑ k ∈ range (HD i % 2048), (pairerr i (HD i) k / 2 ^ 93 : ℝ) + scl (HD i) * ownerr (dep i) (HD i) i) := by
    rw [errN, Nat.cast_sum, sum_div]; refine sum_congr rfl fun i _ => ?_
    --> i : ℕ;  x✝ : i ∈ range (NS + 1)  ⊢ ↑(nodeerr i (HD i)) / 2 ^ 93 = … + …
    simp only [nodeerr, Nat.cast_add, Nat.cast_sum, Nat.cast_mul, scl_eq, ← sum_div, dep]; /-> ⊢ (∑ x ∈ range (HD i % 2048), ↑(pairerr i (HD i) x) + ↑(ownerr (HD i / 65536 % 16) (HD i) i) * (2 ^ 93 * scl (HD i))) / 2 ^ 93 = (∑ i_1 ∈ range (HD i % 2048), ↑(pairerr i (HD i) i_1)) / 2 ^ 93 + scl (HD i) * ↑(ownerr (HD i / 65536 % 16) (HD i) i) -/ ring
  have h : sumW = ∑ i ∈ Ico 1 NS, (nodeweight (HD i) : ℝ) := by
    rw [sumW, sum_range_eq_add_Ico _ (fact% 3).1, nodeweight]; /-> ⊢ ↑(∑ k ∈ range (HD 0 % 2048), weight (AN (HD 0 / 1048576 + k)) (P2 (22 + HD 0 / 2048 % 32)) + ∑ x ∈ Ico 1 NS, nodeweight (HD x)) = … -/ simp [fact% 3]
  rw [sum_range_succ, sum_range_eq_add_Ico _ (fact% 3).1] at a
  --> a : sgn * (∑ k ∈ range (HD 0 % 2048), flow 0 k + ∑ x ∈ Ico 1 NS, ∑ k ∈ range (HD x % 2048), flow x k + ∑ k ∈ range (HD NS % 2048), flow NS k) ≤ …
  simp only [fact% 3, sum_range_zero, sum_range_one, d] at a
  --> a : sgn * (0 + … + (unity * mm {0} 0 - guess)) ≤ …
  simp only [sum_add_distrib, ← mul_sum, sum_neg_distrib, ← sum_div, ← h] at a b g
  --> a : … ≤ (∑ i ∈ range (NS + 1), ∑ i_1 ∈ range (HD i % 2048), ↑(pairerr i (HD i) i_1)) / 2 ^ 93
  --> b : -(errG * ↑sumW / 2 ^ 40) + sgn * ∑ i ∈ Ico 1 NS, … ≤ sgn * (∑ x ∈ Ico 1 NS, ∑ k ∈ range (HD x % 2048), flow x k + ∑ i ∈ Ico 1 NS, …) + ((∑ x ∈ Ico 1 NS, ∑ k ∈ range 36864, res (HD x) (keyz k) * (NT k).of fun x_1 => x_1.chi x) + ∑ x ∈ Ico 1 NS, scl (HD x) * ↑(ownerr (dep x) (HD x) x))
  --> g : ↑errN / 2 ^ 93 = (∑ i ∈ range (NS + 1), ∑ i_1 ∈ range (HD i % 2048), ↑(pairerr i (HD i) i_1)) / 2 ^ 93 + ∑ x ∈ range (NS + 1), scl (HD x) * ↑(ownerr (dep x) (HD x) x)
  unfold RZ errA; simp only [Mean.sum, Mean.mul]; rw [sum_comm, e]
  --> ⊢ sgn * (1 / 5 + 2 / 5 * mm {0} 0 - 0.2) * 2.5 ≤ sgn * guess + (↑errN / 9903520314283042199192993792 + errG * ↑sumW / 1099511627776 + |unity - 1|) + ∑ y ∈ Ico 1 NS, ∑ x ∈ range 36864, res (HD y) (keyz x) * (NT x).of fun x => x.chi y
  linarith

end RW

end
end

section -- Machine

/-! The steered walk with a lazily generated past, as an abstract machine, and what it pays on average. -/
open Finset Problem Numerics Chance
set_option maxHeartbeats 400000
noncomputable section
namespace RW

/-- A level. If it is `set`, `a` is the column at which it was first left upwards. If not, it is the top level,
or its past is being generated and `a` is the column above at which the suspended walk came down. -/
structure Row where
  t : ℤ → ℕ
  a : ℤ
  set : Bool
def blank : Row := ⟨0, -45, false⟩
def Row.mark (r : Row) (y : ℤ) (c : ℕ) : Row := ⟨fun x => r.t x + if x = y then c else 0, r.a, r.set⟩
@[simp] lemma mark_a (r : Row) (y c) : (r.mark y c).a = r.a := rfl
@[simp] lemma mark_set (r : Row) (y c) : (r.mark y c).set = r.set := rfl

structure St where
  dn : List Row
  cur : Row
  up : List Row
  y : ℤ
  Q : ℕ
  κ : ℕ
  W : ℝ
inductive Res | run (s : St) | wait (s : St) (c : ℕ) | done (s : St) (k : ℕ) | killed | stuck

def St.q (s : St) : ℕ := min s.Q 262144
def St.m (s : St) : ℕ := s.cur.t s.y % 4
def nextq (Q o f : ℕ) : ℕ := (if Q < 1048576 then after Q o else Q % 1048576) + 1048576 * if o < 4 then Q / 1048576 - f else Q / 1048576 + f
def St.mov (s : St) (o : ℕ) : St :=
  let r := s.cur.mark s.y (cd s.q o)
  let z := s.y + dy o - 1
  let g := s.dn.headD blank
  let w := s.W
  if o < 4 then
    if s.cur.set then ⟨r :: s.dn, s.up.headD blank, s.up.tail, z - r.a, nextq s.Q o 0, s.κ, w⟩
    else if s.Q < 1048576 then ⟨⟨r.t, z, true⟩ :: s.dn, s.up.headD blank, s.up.tail, 0, nextq s.Q o 1, s.κ, w⟩
    else ⟨s.dn, ⟨r.t, z, true⟩, s.up, z + r.a, nextq s.Q o 1, s.κ, w⟩
  else if g.set then ⟨s.dn.tail, g, r :: s.up, z + g.a, nextq s.Q o 0, s.κ, w⟩
  else ⟨s.dn.tail, ⟨g.t, z, false⟩, r :: s.up, 0, nextq s.Q o 1, s.κ, w⟩
def St.set (s : St) (Q κ : ℕ) (x : ℝ) : St := { s with Q, κ, W := s.W * x }
def St.r (s : St) (ji : ℕ) : ℕ := row (N.hit ji s.κ) s.q s.m

def ent (ji c q : ℕ) : ℕ := if c % 8 ≠ 1 ∨ q = 92778 then c / 128 % 65536 else N.lookup ji (c / 128 % 65536) (q + N.ST ji (c / 8 % 16)) - 1
irreducible_def crng (ji jk c q : ℕ) : ℕ := if c % 8 = 0 then N.jr ji jk else
  if c % 8 = 1 then sift.D (N.jh ji) (N.mass ji) (N.MX ji) (ent ji c q) * (3276800 * (EW (ent ji c q) / 512 % 64)) else
  if c % 8 = 5 then US 27242 else if c % 8 = 3 ∨ c % 8 = 4 then UF (N.ST ji (c / 8 % 16) + keyz (c / 128 % 65536)) * 3 else 1
irreducible_def ctl (ji jk c q m v : ℕ) : ℕ := if c % 8 = 0 then if ji = 0 then reveal (6 + 128 * jk) (8224 + keyz jk) v else N.first ji v else
  if c % 8 = 1 then N.arrive ji (c / 8388608) (ent ji c q) v else finish c (N.ST ji (c / 8 % 16)) m v
lemma control_eq (d ji jk n c q m) : N.control d ji jk n c q m = ctl ji jk c q m (randint d n (crng ji jk c q)) := by
  simp only [N.control.eq, ctl_def, crng_def, ent, mul_comm 3]

def evt (s : St) (c : ℕ) : Res := if c = 0 then .killed else .wait s c
def next (ji jk : ℕ) : Res → ℕ → ℕ → Res
  | .run s, u, v =>
    let o := out s.q (s.r ji) u
    let t := s.set s.Q s.κ (rt s.q (s.r ji) o)
    if o < 7 then .run (t.mov o) else if o = 7 then evt t (ctl ji jk s.κ s.q (s.r ji) v) else if border s.q = 0 then .killed else .stuck
  | .wait s c, _, _ =>
    let q := c % 2097152 / 8
    if c % 8 = 7 then .done s (c / 8) else if border q = 0 then
      .run ((s.set q (c / 2097152) (11258999068426240 / UI (after q (c % 8)))).mov (c % 8)) else .stuck
  | r, _, _ => r
def Res.rng (ji jk : ℕ) : Res → ℕ | .run s => crng ji jk s.κ s.q | _ => 0
def start : St := ⟨[], blank, [], 0, 158314, 0, 1⟩
irreducible_def state (ji jk : ℕ) (d : Draw) : ℕ → Res := runs (next ji jk) (Res.rng ji jk) (.run start) d
lemma state_succ (ji jk d t) : state ji jk d (t + 1) =
    next ji jk (state ji jk d t) (digit d t) (randint d (8000 + t) ((state ji jk d t).rng ji jk)) := by rw [state_def, runs]
lemma state_stay {ji jk d t n r} (h : state ji jk d t = r) (l : t ≤ n) (e : ∀ u v, next ji jk r u v = r := by simp [next]) : state ji jk d n = r := by
  induction n, l using Nat.le_induction <;> simp [state_succ, *]

def WF : ℕ → List Row → Prop
  | _, [] => False
  | n, r :: l => if r.set then WF n l else if n = 0 then l = [] else WF (n - 1) l
structure St.Ok (s : St) : Prop where
  wf : WF (s.Q / 1048576) (s.cur :: s.up)
  dn : ∀ r ∈ s.dn, r.set
  lt : s.Q % 1048576 < 262144

lemma St.Ok.bottom {s : St} (h : s.Ok) (g : ¬(s.dn.headD blank).set) : s.dn = [] := by
  have := h.dn; /-> this : ∀ r ∈ s.dn, r.set = true -/ cases e : s.dn <;> simp_all

lemma after_lt {q} (l : q < 262144) (b : border q = 0) (o) : after q o < 262144 := by have := (after_ok l b o).1; /-> this : after q o / 65536 = q / 65536 -/ omega

lemma St.Ok.nextq {s : St} (h : s.Ok) (b : border s.q = 0) (o f) (l : f ≤ 1) :
    nextq s.Q o f % 1048576 = (if s.Q < 1048576 then after s.Q o else s.Q % 1048576) ∧
    nextq s.Q o f / 1048576 = if o < 4 then s.Q / 1048576 - f else s.Q / 1048576 + f := by
  have := h.lt
  --> this : s.Q % 1048576 < 262144
  have (l : s.Q < 262144) := after_lt l (by rwa [St.q, min_eq_left l.le] at b) o
  --> this : s.Q < 262144 → after s.Q o < 262144
  unfold RW.nextq; /-> ⊢ (((if s.Q < 1048576 then after s.Q o else s.Q % 1048576) + 1048576 * …) % 1048576 = if s.Q < 1048576 then after s.Q o else s.Q % 1048576) ∧ ((if s.Q < 1048576 then after s.Q o else s.Q % 1048576) + 1048576 * if o < 4 then s.Q / 1048576 - f else s.Q / 1048576 + f) / 1048576 = if o < 4 then s.Q / 1048576 - f else s.Q / 1048576 + f -/ split_ifs <;> omega

lemma St.mov_eq (s : St) (o) : (s.mov o).κ = s.κ ∧ (s.mov o).W = s.W ∧ ∃ f ≤ 1, (s.mov o).Q = nextq s.Q o f := by
  simp only [mov]; split_ifs <;> exact ⟨rfl, rfl, _, by simp, rfl⟩

lemma St.Ok.q {s : St} (h : s.Ok) : s.Q < 262144 ∧ s.q = s.Q ∨ 1048576 ≤ s.Q ∧ s.q = 262144 := by
  have := h.lt; unfold St.q; /-> this : s.Q % 1048576 < 262144  ⊢ s.Q < 262144 ∧ min s.Q 262144 = s.Q ∨ 1048576 ≤ s.Q ∧ min s.Q 262144 = 262144 -/ omega

lemma St.Ok.mov {s : St} (h : s.Ok) (b : border s.q = 0) (o) : (s.mov o).Ok := by
  refine ⟨?_, ?_, by 
    --> ⊢ (s.mov o).Q % 1048576 < 262144
    obtain ⟨-, -, f, l, e⟩ := s.mov_eq o
    --> f : ℕ;  l : f ≤ 1;  e : (s.mov o).Q = RW.nextq s.Q o f
    rw [e, (h.nextq b o f l).1]; split; swap; /-> h✝ : ¬s.Q < 1048576  ⊢ s.Q % 1048576 < 262144 -/ exact h.lt
    --> h✝ : s.Q < 1048576  ⊢ after s.Q o < 262144
    obtain ⟨x, y⟩ := h.q.resolve_right (by omega); /-> x : s.Q < 262144;  y : s.q = s.Q -/ exact after_lt x (y ▸ b) o⟩
  --> ⊢ WF ((s.mov o).Q / 1048576) ((s.mov o).cur :: (s.mov o).up)
  · have w := h.wf
    --> w : WF (s.Q / 1048576) (s.cur :: s.up)
    have a := (h.nextq b o 0 (by simp)).2; have c := (h.nextq b o 1 le_rfl).2
    --> a : RW.nextq s.Q o 0 / 1048576 = if o < 4 then s.Q / 1048576 - 0 else s.Q / 1048576 + 0
    --> c : RW.nextq s.Q o 1 / 1048576 = if o < 4 then s.Q / 1048576 - 1 else s.Q / 1048576 + 1
    simp only [St.mov]; split_ifs
    --> h✝¹ : o < 4;  h✝ : s.cur.set = true  ⊢ (long)
    cases e : s.up
    --> e : s.up = []  ⊢ (long)
    all_goals simp_all [WF, blank, -not_lt]
    --> w : s.up = [];  a : RW.nextq s.Q o 0 / 1048576 = s.Q / 1048576
    --> c : RW.nextq s.Q o 1 / 1048576 = s.Q / 1048576 - 1;  h✝¹ : s.cur.set = false;  h✝ : s.Q < 1048576
    --> ⊢ s.Q / 1048576 - 1 = 0
    omega
  --> ⊢ ∀ r ∈ (s.mov o).dn, r.set = true
  · have := h.dn
    --> this : ∀ r ∈ s.dn, r.set = true
    simp only [St.mov]; split_ifs <;> try exact fun r m => this r (List.mem_of_mem_tail m)
    --> h✝¹ : o < 4;  h✝ : s.cur.set = true
    --> ⊢ ∀ r ∈ { dn := s.cur.mark s.y (cd s.q o) :: s.dn, cur := s.up.headD blank, up := s.up.tail, y := s.y + ↑(dy o) - 1 - (s.cur.mark s.y (cd s.q o)).a, Q := RW.nextq s.Q o 0, κ := s.κ, W := s.W }.dn, r.set = true
    exacts [List.forall_mem_cons.2 ⟨‹_›, this⟩, List.forall_mem_cons.2 ⟨rfl, this⟩, this]

def rowc (t : ℤ → ℕ) : Cfg := fun x => if lev x = 0 then t x.2 else 0
def above : List Row → Cfg
  | [] => 0
  | r :: l => rowc r.t + if r.set then sh (above l) (-vec 1 r.a) else 0
def under (η : Cfg) : List Row → Cfg
  | [] => η
  | r :: l => sh (under η l + rowc r.t) (vec 1 r.a)
def St.view (s : St) (η : Cfg) : Cfg := sh (under η s.dn + above (s.cur :: s.up)) (vec 0 s.y)
def St.top (s : St) : Cfg := sh (above (s.cur :: s.up)) (vec 0 s.y)
def exc (H : Cfg → ℝ) : ℕ → Cfg → ℝ := (exists_ex 0 H).choose
def cont (G : Cfg → ℝ) : ℕ → List Row → ℕ → Cfg → ℝ
  | _, [], _ => G
  | n, r :: l, k => if r.set then cont G n l (k + 1) else if n = 0 then G else
    exc (fun η => cont G (n - 1) l 2 (sh (η + above l) (vec (-1) r.a))) k
def St.sem (s : St) (G : Cfg → ℝ) : ℝ := μ fun η => cont G (s.Q / 1048576) (s.cur :: s.up) 1 (s.view η)

variable {F G : Cfg → ℝ}
lemma exc_spec (b : Bdd G) : IsEx 0 G (exc G) := (exists_ex 0 G).choose_spec (.const 0) b
lemma cont_zero (l k) : cont G 0 l k = G := by induction l generalizing k <;> simp [cont, *]
lemma cont_bdd (b : Bdd G) (n l k) : Bdd (cont G n l k) := by
  induction l generalizing n k with
  --> ⊢ Bdd (cont G n [] k)
  | nil => exact b
  --> r : Row;  ih : ∀ (n k : ℕ), Bdd (cont G n l k)  ⊢ Bdd (cont G n (r :: l) k)
  | cons r l ih => rw [cont]; split_ifs; /-> h✝ : r.set = true  ⊢ Bdd (cont G n l (k + 1)) -/ exacts [ih .., b, (exc_spec ((ih ..).comp _)).1.choose_spec.bdd _]

lemma cont_step (b : Bdd G) {n l} (w : WF n l) (z : n ≠ 0) (k) (p : k ≠ 0) (η) :
    cont G n l k η = PP (fun o => cont G n l (dnk k o)) η := by
  induction l generalizing k with
  --> w : WF n []  ⊢ cont G n [] k η = PP (fun o => cont G n [] (dnk k o)) η
  | nil => cases w
  | cons r l ih =>
    --> r : Row;  ih : WF n l → ∀ (k : ℕ), k ≠ 0 → cont G n l k η = PP (fun o => cont G n l (dnk k o)) η
    --> w : WF n (r :: l)  ⊢ cont G n (r :: l) k η = PP (fun o => cont G n (r :: l) (dnk k o)) η
    by_cases h : r.set <;> simp [cont, WF, h, z] at w ⊢
    --> h : r.set = true;  w : WF n l  ⊢ cont G n l (k + 1) η = PP (fun o => cont G n l (dnk k o + 1)) η
    · simp [ih w (k + 1) (by simp), show ∀ o, dnk (k + 1) o = dnk k o + 1 from fun o => by unfold dnk; /-> o : ℕ  ⊢ (if o < 4 then k + 1 - 1 else k + 1 + 1) = (if o < 4 then k - 1 else k + 1) + 1 -/ split <;> omega]
    --> h : ¬r.set = true;  w : WF (n - 1) l
    --> ⊢ exc (fun η => cont G (n - 1) l 2 (sh (η + above l) (vec (-1) r.a))) k η = PP (fun o => exc (fun η => cont G (n - 1) l 2 (sh (η + above l) (vec (-1) r.a))) (dnk k o)) η
    · simpa using (exc_spec ((cont_bdd b ..).comp _)).2.2 k p η

lemma sh_add (a b e) : sh (a + b) e = sh a e + sh b e := rfl
lemma sh_nil (e) : sh 0 e = 0 := rfl
lemma sh_sh (a e f) : sh (sh a e) f = sh a (f + e) := by ext; /-> ⊢ sh (sh a e) f x✝ = sh a (f + e) x✝ -/ simp [sh, add_assoc]
lemma sh_zero (a) : sh a 0 = a := by ext; /-> x✝ : Site  ⊢ sh a 0 x✝ = a x✝ -/ simp [sh]

lemma St.Ok.sem {s : St} (h : s.Ok) (b : border s.q = 0) (o) (g : Bdd G) : (s.mov o).sem G =
    μ fun η => cont G (s.Q / 1048576) (s.cur :: s.up) (dnk 1 o) (sh (put (s.view η) (cd s.q o)) (mv o)) := by
  have m (η c) : put (s.view η) c = sh (under η s.dn + above (s.cur.mark s.y c :: s.up)) (vec 0 s.y) := by
    ext x
    --> x : Site  ⊢ put (s.view η) c x = sh (under η s.dn + above (s.cur.mark s.y c :: s.up)) (vec 0 s.y) x
    have : x = 0 ↔ lev (x + vec 0 s.y) = 0 ∧ (x + vec 0 s.y).2 = s.y := by sites
    by_cases t : s.cur.set <;> simp only [put, St.view, sh, above, Pi.add_apply, Row.mark, rowc, this, t, reduceIte, Bool.false_eq_true] <;>
      split_ifs <;> omega
  have w := h.wf
  --> w : WF (s.Q / 1048576) (s.cur :: s.up)
  have a := (h.nextq b o 0 (by simp)).2; have c := (h.nextq b o 1 le_rfl).2
  --> a : RW.nextq s.Q o 0 / 1048576 = if o < 4 then s.Q / 1048576 - 0 else s.Q / 1048576 + 0
  --> c : RW.nextq s.Q o 1 / 1048576 = if o < 4 then s.Q / 1048576 - 1 else s.Q / 1048576 + 1
  have z : rowc 0 = 0 := by ext; /-> x✝ : Site  ⊢ rowc 0 x✝ = 0 x✝ -/ simp [rowc]
  have v (a b c d) : vec a b + vec c d = vec (a + c) (b + d) := by sites
  have n (a b) : -vec a b = vec (-a) (-b) := by sites
  simp only [St.mov, m, mv_eq, dnk]
  split_ifs with x y q y <;> simp only [St.sem, St.view, a, c, x, if_true, if_false]
  --> x : o < 4;  y : s.cur.set = true
  --> ⊢ (μ fun η => cont G (s.Q / 1048576 - 0) (s.up.headD blank :: s.up.tail) 1 (sh (under η (s.cur.mark s.y (cd s.q o) :: s.dn) + above (s.up.headD blank :: s.up.tail)) (vec 0 (s.y + ↑(dy o) - 1 - (s.cur.mark s.y (cd s.q o)).a)))) = μ fun η => cont G (s.Q / 1048576) (s.cur :: s.up) (1 - 1) (sh (sh (under η s.dn + above (s.cur.mark s.y (cd s.q o) :: s.up)) (vec 0 s.y)) (vec 1 (↑(dy o) - 1)))
  · cases e : s.up; /-> e : s.up = []  ⊢ (μ fun η => cont G (s.Q / 1048576 - 0) ([].headD blank :: [].tail) 1 (sh (… + above ([].headD blank :: [].tail)) …)) = μ fun η => cont G (s.Q / 1048576) [s.cur] (1 - 1) (sh (sh (under η s.dn + above [s.cur.mark s.y (cd s.q o)]) (vec 0 s.y)) (vec 1 (↑(dy o) - 1))) -/ simp [WF, e, y] at w
    --> head✝ : Row;  tail✝ : List Row;  e : s.up = head✝ :: tail✝
    --> ⊢ (μ fun η => cont G (s.Q / 1048576 - 0) ((head✝ :: tail✝).headD blank :: (head✝ :: tail✝).tail) 1 (sh (… + above ((head✝ :: tail✝).headD blank :: (head✝ :: tail✝).tail)) …)) = μ fun η => cont G (s.Q / 1048576) (s.cur :: head✝ :: tail✝) (1 - 1) (sh (sh (under η s.dn + above (s.cur.mark s.y (cd s.q o) :: head✝ :: tail✝)) (vec 0 s.y)) (vec 1 (↑(dy o) - 1)))
    rw [cont.eq_2 _ _ _ s.cur, above.eq_2 (Row.mark ..)]
    simp [y, under, sh_add, sh_sh, v, n]; ring_nf; try simp only [add_comm, add_left_comm, add_assoc]
  --> x : o < 4;  y : ¬s.cur.set = true;  q : s.Q < 1048576
  --> ⊢ (μ fun η => cont G (s.Q / 1048576 - 1) (s.up.headD blank :: s.up.tail) 1 (sh (under η ({ t := (s.cur.mark s.y (cd s.q o)).t, a := s.y + ↑(dy o) - 1, set := true } :: s.dn) + above (s.up.headD blank :: s.up.tail)) (vec 0 0))) = μ fun η => cont G (s.Q / 1048576) (s.cur :: s.up) (1 - 1) (sh (sh (under η s.dn + above (s.cur.mark s.y (cd s.q o) :: s.up)) (vec 0 s.y)) (vec 1 (↑(dy o) - 1)))
  · simp [WF, y, q] at w
    --> w : s.up = []
    simp [Nat.div_eq_of_lt q, cont_zero, w, y, under, above, blank, z, sh_add, sh_sh, v, n]; ring_nf; /-> ⊢ (μ fun η => G (sh (under η s.dn) (vec 1 (-1 + s.y + ↑(dy o))) + sh (rowc (s.cur.mark s.y (cd s.q o)).t) (vec 1 (-1 + s.y + ↑(dy o))))) = μ fun η => G (sh (rowc (s.cur.mark s.y (cd s.q o)).t) (vec 1 (-1 + s.y + ↑(dy o))) + sh (under η s.dn) (vec 1 (-1 + s.y + ↑(dy o)))) -/ try simp only [add_comm, add_left_comm, add_assoc]
  --> x : o < 4;  y : ¬s.cur.set = true;  q : ¬s.Q < 1048576  ⊢ (long)
  · have e (k) := (exc_spec ((cont_bdd g (s.Q / 1048576 - 1) s.up 2).comp k)).2.1
    --> e : ∀ (k : Cfg → Cfg), exc (fun x => cont G (s.Q / 1048576 - 1) s.up 2 (k x)) 0 = fun x => cont G (s.Q / 1048576 - 1) s.up 2 (k x)
    --> ⊢ (long)
    simp [e, cont, y, q, above, sh_add, sh_sh, v, n]; ring_nf; try simp only [add_comm, add_left_comm, add_assoc]
  --> x : ¬o < 4;  y : (s.dn.headD blank).set = true
  --> ⊢ (μ fun η => cont G (s.Q / 1048576 + 0) (s.dn.headD blank :: s.cur.mark s.y (cd s.q o) :: s.up) 1 (sh (under η s.dn.tail + above (s.dn.headD blank :: s.cur.mark s.y (cd s.q o) :: s.up)) (vec 0 (s.y + ↑(dy o) - 1 + (s.dn.headD blank).a)))) = μ fun η => cont G (s.Q / 1048576) (s.cur :: s.up) (1 + 1) (sh (sh (under η s.dn + above (s.cur.mark s.y (cd s.q o) :: s.up)) (vec 0 s.y)) (vec (-1) (↑(dy o) - 1)))
  · cases e : s.dn; /-> e : s.dn = []  ⊢ (μ fun η => cont G (s.Q / 1048576 + 0) ([].headD blank :: s.cur.mark s.y (cd s.q o) :: s.up) 1 (sh (under η [].tail + above ([].headD blank :: s.cur.mark s.y (cd s.q o) :: s.up)) (vec 0 (s.y + ↑(dy o) - 1 + ([].headD blank).a)))) = μ fun η => cont G (s.Q / 1048576) (s.cur :: s.up) (1 + 1) (sh (sh (under η [] + …) (vec 0 s.y)) (vec (-1) (↑(dy o) - 1))) -/ simp [e, blank] at y
    --> head✝ : Row;  tail✝ : List Row;  e : s.dn = head✝ :: tail✝  ⊢ (long)
    simp [e] at y
    --> y : head✝.set = true  ⊢ (long)
    rw [above.eq_2 _ (_ :: s.up)]
    simp [y, cont, under, sh_add, sh_sh, v, n]; ring_nf; try simp only [add_comm, add_left_comm, add_assoc]; rfl
  --> x : ¬o < 4;  y : ¬(s.dn.headD blank).set = true  ⊢ (long)
  · rw [cont, above.eq_2 _ (_ :: s.up)]
    simp [h.bottom y, under, blank, z, show vec 0 0 = 0 from rfl, sh_zero]
    --> ⊢ (μ fun η => exc (fun η => cont G (s.Q / 1048576) (s.cur.mark s.y (cd s.q o) :: s.up) 2 (sh (η + above (s.cur.mark s.y (cd s.q o) :: s.up)) (vec (-1) (s.y + ↑(dy o) - 1)))) 1 η) = μ fun η => cont G (s.Q / 1048576) (s.cur :: s.up) 2 (sh (sh (η + above (s.cur.mark s.y (cd s.q o) :: s.up)) (vec 0 s.y)) (vec (-1) (↑(dy o) - 1)))
    rw [(exc_spec ((cont_bdd g ..).comp _)).renew (.const 0)]
    --> ⊢ (ν 0 + μ fun x => cont G (s.Q / 1048576) (s.cur.mark s.y (cd s.q o) :: s.up) 2 (sh (x + …) (vec (-1) (s.y + ↑(dy o) - 1)))) = …
    simp [cont, sh_sh, v]; ring_nf; simp only [add_comm (above _)]; rfl

lemma mu_le (b : Bdd G) {c} (h : ∀ η, G η ≤ c) : μ G ≤ c * μ1 := by
  rw [μ1, μ, μ, ← nu_mul]; /-> ⊢ (ν fun η => ind (Clear 0 η) * G η) ≤ ν fun η => c * (ind (Clear 0 η) * 1) -/ exact nu_mono fun η => by unfold ind; /-> η : Cfg  ⊢ (if Clear 0 η then 1 else 0) * G η ≤ c * ((if Clear 0 η then 1 else 0) * 1) -/ split <;> simp [h]
lemma mu_mono (h : ∀ η, F η ≤ G η) (a : Bdd F) (b : Bdd G) : μ F ≤ μ G :=
  nu_mono fun η => mul_le_mul_of_nonneg_left (h η) (ind_nonneg _)
lemma mu_sum {ι : Type} (s : Finset ι) (c : ι → ℝ) (F : ι → Cfg → ℝ) : μ (fun η => ∑ o ∈ s, c o * F o η) = ∑ o ∈ s, c o * μ (F o) := by
  simp only [μ, mul_sum, nu_sum, mul_left_comm (ind _), nu_mul]

lemma St.view_top (s : St) {η} (c : Clear 0 η) (x) (l : 0 ≤ lev x) : s.view η x = s.top x := by
  have h (l) : Clear 0 (under η l) := by
    induction l with
    --> l : 0 ≤ lev x  ⊢ Clear 0 (under η [])
    | nil => exact c
    | cons r l ih =>
      --> r : Row;  ih : Clear 0 (under η l)  ⊢ Clear 0 (under η (r :: l))
      intro x h
      --> l✝ : 0 ≤ lev x✝;  h : 0 ≤ lev x  ⊢ under η (r :: l) x = 0
      have : 0 < lev (x + vec 1 r.a) := by revert h; /-> ⊢ 0 ≤ lev x → 0 < lev (x + vec 1 r.a) -/ sites
      simp only [under, sh, Pi.add_apply, rowc, this.ne', ih _ this.le]; /-> ⊢ (0 + if False then r.t (x + vec 1 r.a).2 else 0) = 0 -/ rfl
  simpa [view, top, sh] using h _ _ (by revert l; /-> ⊢ 0 ≤ lev x → 0 ≤ lev (x + vec 0 s.y) -/ sites)

lemma St.view_m (s : St) {η} (c : Clear 0 η) : s.view η 0 % 4 = s.m := by
  have h (l x) (h : lev x < 0) : above l x = 0 := by
    induction l generalizing x with
    --> ⊢ above [] x = 0
    | nil => rfl
    --> r : Row;  ih : ∀ (x : Site), lev x < 0 → above l x = 0  ⊢ above (r :: l) x = 0
    | cons r l ih => rw [above]; split <;> simp [rowc, h.ne]; /-> h✝ : r.set = true  ⊢ sh (above l) (-vec 1 r.a) x = 0 -/ exact ih _ (by revert h; /-> ⊢ lev x < 0 → lev (x + -vec 1 r.a) < 0 -/ sites)
  rw [s.view_top c 0 le_rfl, top, above, m]
  --> ⊢ sh (rowc s.cur.t + if s.cur.set = true then sh (above s.up) (-vec 1 s.cur.a) else 0) (vec 0 s.y) 0 % 4 = s.cur.t s.y % 4
  split <;> simp [sh, rowc, lev, vec]; rw [h _ _ (by sites)]; /-> h✝ : s.cur.set = true  ⊢ (s.cur.t s.y + 0) % 4 = s.cur.t s.y % 4 -/ rfl

lemma St.mono (s : St) (a : Bdd F) (b : Bdd G) (h : ∀ η : Cfg, η 0 % 4 = s.m → F η ≤ G η) :
    μ (fun η => F (s.view η)) ≤ μ fun η => G (s.view η) := by
  refine nu_mono (fun η => ?_) (.mul (.ind _) (a.comp _)) (.mul (.ind _) (b.comp _))
  --> η : Cfg  ⊢ ind (Clear 0 η) * (fun η => F (s.view η)) η ≤ ind (Clear 0 η) * (fun η => G (s.view η)) η
  by_cases c : Clear 0 η <;> simp [c]; /-> c : Clear 0 η  ⊢ F (s.view η) ≤ G (s.view η) -/ exact h _ (s.view_m c)

variable {s : St}
lemma St.rw (s : St) (ji) : Rw s.q (s.r ji) := row_ok (min_le_right ..) ..
lemma St.Ok.set (h : s.Ok) {Q} (l : Q = s.Q ∨ Q < 262144 ∧ s.Q < 262144) (κ x) : (s.set Q κ x).Ok := by
  refine ⟨?_, h.dn, ?_⟩ <;> dsimp only [St.set]
  --> ⊢ WF (Q / 1048576) (s.cur :: s.up)
  · rw [show Q / 1048576 = s.Q / 1048576 by omega]; /-> ⊢ WF (s.Q / 1048576) (s.cur :: s.up) -/ exact h.wf
  --> ⊢ Q % 1048576 < 262144
  · have := h.lt; /-> this : s.Q % 1048576 < 262144 -/ omega
lemma start_ok : start.Ok := by constructor <;> simp [start, WF, blank]

lemma St.sem_le {w B} (g : Bdd G) (a : ∀ η, G η ≤ B) (z : 0 ≤ w) (l : w * B ≤ 1) : w / μ1 * s.sem G ≤ 1 := by
  have e (n l k η) : cont G n l k η ≤ max B 0 := by
    induction l generalizing n k η with
    --> l : w * B ≤ 1  ⊢ cont G n [] k η ≤ max B 0
    | nil => simp [cont, a]
    | cons r l ih =>
      --> r : Row;  ih : ∀ (n k : ℕ) (η : Cfg), cont G n l k η ≤ max B 0  ⊢ cont G n (r :: l) k η ≤ max B 0
      rw [cont]; split_ifs; apply ih; /-> h✝¹ : ¬r.set = true;  h✝ : n = 0  ⊢ G η ≤ max B 0 -/ simp [a]
      --> h✝¹ : ¬r.set = true;  h✝ : ¬n = 0
      --> ⊢ exc (fun η => cont G (n - 1) l 2 (sh (η + above l) (vec (-1) r.a))) k η ≤ max B 0
      obtain ⟨⟨c, v⟩, e0, e⟩ := exc_spec ((cont_bdd g (n - 1) l 2).comp fun η => sh (η + above l) (vec (-1) r.a))
      --> c : ℝ;  v : Sm (fun k => -↑k) c (exc fun x => cont G (n - 1) l 2 (sh (x + above l) (vec (-1) r.a)))
      --> e0 : exc (fun x => cont G (n - 1) l 2 (sh (x + above l) (vec (-1) r.a))) 0 = fun x => cont G (n - 1) l 2 (sh (x + above l) (vec (-1) r.a))
      --> e : ∀ (k : ℕ), k ≠ 0 → ∀ (η : Cfg), exc (fun x => cont G (n - 1) l 2 (sh (x + above l) (vec (-1) r.a))) k η = 0 η + PP (fun o => exc (fun x => cont G (n - 1) l 2 (sh (x + above l) (vec (-1) r.a))) (dnk k o)) η
      refine v.cmp (fun _ => max B 0) (fun _ _ => True) (by simp) dnk (fun _ η => pw (η 0)) (fun n η _ => ?_) _ η trivial
      --> h✝ : ¬n✝ = 0
      --> v : Sm (fun k => -↑k) c (exc fun x => cont G (n✝ - 1) l 2 (sh (x + above l) (vec (-1) r.a)))
      --> e0 : exc (fun x => cont G (n✝ - 1) l 2 (sh (x + above l) (vec (-1) r.a))) 0 = fun x => cont G (n✝ - 1) l 2 (sh (x + above l) (vec (-1) r.a))
      --> e : ∀ (k : ℕ), k ≠ 0 → ∀ (η : Cfg), exc (fun x => cont G (n✝ - 1) l 2 (sh (x + above l) (vec (-1) r.a))) k η = 0 η + PP (fun o => exc (fun x => cont G (n✝ - 1) l 2 (sh (x + above l) (vec (-1) r.a))) (dnk k o)) η
      --> x✝ : True
      --> ⊢ exc (fun x => cont G (n✝ - 1) l 2 (sh (x + above l) (vec (-1) r.a))) n η ≤ max B 0 ∨ (∀ o < 7, pw (η 0) o = 0 ∨ pw (η 0) o = pw (η 0) o ∧ -↑(dnk n o) = -↑n + lev (mv o) ∧ True) ∧ exc (fun x => cont G (n✝ - 1) l 2 (sh (x + above l) (vec (-1) r.a))) n η - max B 0 ≤ ∑ o ∈ range 7, pw (η 0) o * (exc (fun x => cont G (n✝ - 1) l 2 (sh (x + above l) (vec (-1) r.a))) (dnk n o) (nxt η o) - max B 0)
      by_cases h : n = 0
      --> h : n = 0
      · rw [h, e0]; /-> ⊢ … η ≤ max B 0 ∨ (∀ o < 7, pw (η 0) o = 0 ∨ pw (η 0) o = pw (η 0) o ∧ -↑(dnk 0 o) = -↑0 + lev (mv o) ∧ True) ∧ … η - max B 0 ≤ ∑ o ∈ range 7, pw (η 0) o * (exc … (dnk 0 o) (nxt η o) - max B 0) -/ exact .inl (ih ..)
      --> h : ¬n = 0
      exact .inr ⟨fun o _ => .inr ⟨rfl, by rw [lev_mv, dnk]; split <;> omega, trivial⟩, by simp [e n h, PP, mul_sub, sum_pw]⟩
  have := μ1_pos
  --> this : 0 < μ1
  rw [div_mul_eq_mul_div, div_le_one this, St.sem]
  --> ⊢ (w * μ fun η => cont G (s.Q / 1048576) (s.cur :: s.up) 1 (s.view η)) ≤ μ1
  grw [mu_le ((cont_bdd g ..).comp _) fun _ => e ..]
  --> ⊢ w * (max B 0 * μ1) ≤ μ1
  rw [max_def]; /-> ⊢ w * ((if B ≤ 0 then 0 else B) * μ1) ≤ μ1 -/ split <;> nlinarith

/-- A kind of trial; `D s k` is the mean factor if it ends in the state `s` with the key `k`. -/
structure Job where
  (ji jk : ℕ) (w : ℝ) (D : St → ℕ → ℝ)
  le : ji ≠ 0 → ∀ s k, D s k ≤ 1
def pay (D : St → ℕ → ℝ) : Res → ℝ | .killed => 1 | .done s k => D s k | _ => 0
variable (J : Job)
irreducible_def val (n : ℕ) : Res → ℝ := (TT (next J.ji J.jk) (Res.rng J.ji J.jk))^[n] (pay J.D)
lemma val_succ (n) : val J (n + 1) = TT (next J.ji J.jk) (Res.rng J.ji J.jk) (val J n) := by simp only [val_def, Function.iterate_succ_apply']
lemma val_stay (n r) (h : ∀ u v, next J.ji J.jk r u v = r := by simp [next]) : val J n r = pay J.D r := by
  induction n; simp [val_def]; /-> a✝ : val J n✝ r = pay J.D r  ⊢ val J (n✝ + 1) r = pay J.D r -/ simp [val_succ, TT, Mean.const, *]

/-- A moment at which the controller is asked: its answer `c` lowers the mean factor by `p c`, and `E` is the weighted mean
over the unexplored past. The degenerate case `pt` makes each inequality between the two yield a pointwise bound. -/
inductive Ev | pt (η : Cfg) | st (n : ℕ) (s : St) (h : s.Ok ∧ s.Q < 262144 ∧ 0 ≤ J.w * s.W ∧ J.w * s.W ≤ 1)
variable {J} (e : Ev J)
def Ev.m : Ev J → ℕ | .pt η => η 0 % 4 | .st _ s _ => s.m
def Ev.p : Ev J → ℕ → ℝ | .pt _, _ => 1 | .st n s _, c => 1 - val J n (evt s c)
def Ev.E : Ev J → (Cfg → ℝ) → ℝ | .pt η, K => K η | .st _ s _, K => J.w * s.W / μ1 * μ fun η => K (s.view η)
lemma Ev.mono (h : ∀ η : Cfg, η 0 % 4 = e.m → F η ≤ G η) (a : Bdd F := by bdd) (b : Bdd G := by bdd) : e.E F ≤ e.E G := by
  rcases e with η | ⟨n, s, k⟩; /-> η : Cfg;  h : ∀ (η_1 : Cfg), η_1 0 % 4 = (pt η).m → F η_1 ≤ G η_1  ⊢ (pt η).E F ≤ (pt η).E G -/ exacts [h _ rfl, mul_le_mul_of_nonneg_left (s.mono a b h) (div_nonneg k.2.2.1 μ1_pos.le)]
lemma Ev.sum {ι : Type} (s : Finset ι) (c : ι → ℝ) (F : ι → Cfg → ℝ) : e.E (fun η => ∑ o ∈ s, c o * F o η) = ∑ o ∈ s, c o * e.E (F o) := by
  cases e <;> simp only [E, mu_sum, mul_sum, mul_left_comm (c _)]
lemma Ev.mul (c) (F : Cfg → ℝ) : e.E (fun η => c * F η) = c * e.E F := by simpa using e.sum {0} (fun _ => c) fun _ => F
lemma Ev.add : e.E (fun η => F η + G η) = e.E F + e.E G := by simpa using e.sum {0, (1 : ℕ)} 1 fun i => if i = 0 then F else G
lemma Ev.zero : e.E (fun _ => 0) = 0 := by simpa using e.mul 0 0
lemma Ev.nonneg (h : J.ji ≠ 0) (c) : 0 ≤ e.p c := by
  have this (n) : ∀ r, val J n r ≤ 1 := by
    induction n with
    --> ⊢ ∀ (r : Res), val J 0 r ≤ 1
    | zero => rintro (_ | _ | _ | _ | _) <;> simp [val_def, pay, J.le h]
    --> ih : ∀ (r : Res), val J n r ≤ 1  ⊢ ∀ (r : Res), val J (n + 1) r ≤ 1
    | succ n ih => intro r; rw [val_succ]; /-> r : Res  ⊢ TT (next J.ji J.jk) (Res.rng J.ji J.jk) (val J n) r ≤ 1 -/ exact Mean.le _ fun _ => Mean.le _ fun _ => ih _
  cases e <;> simp [p, this]
lemma Ev.le1 (b : Bdd G) (l : ∀ η, G η ≤ 1) : e.E G ≤ 1 := by
  rcases e with η | ⟨n, s, k⟩; /-> η : Cfg  ⊢ (pt η).E G ≤ 1 -/ exact l η
  --> n : ℕ;  s : St;  k : s.Ok ∧ s.Q < 262144 ∧ 0 ≤ J.w * s.W ∧ J.w * s.W ≤ 1  ⊢ (st n s k).E G ≤ 1
  simpa only [E, St.sem, show s.Q / 1048576 = 0 by omega, cont_zero] using s.sem_le b l k.2.2.1 (by simp [k])
lemma Ev.halt {c} (b : Bdd G) (l : ∀ η, G η ≤ 1) (z : c ≠ 0) (h : if c % 8 = 7 then ∀ s : St, 0 ≤ J.w * s.W → J.w * s.W ≤ 1 →
    J.w * s.W / μ1 * μ (fun η => G (s.view η)) ≤ 1 - J.D s (c / 8) else border (c % 2097152 / 8) ≠ 0) : e.E G ≤ e.p c := by
  have := e.le1 b l
  --> this : e.E G ≤ 1
  rcases e with η | ⟨_ | n, s, k⟩; exact l η; /-> s : St;  k : s.Ok ∧ s.Q < 262144 ∧ 0 ≤ J.w * s.W ∧ J.w * s.W ≤ 1;  this : (st 0 s k).E G ≤ 1  ⊢ (st 0 s k).E G ≤ (st 0 s k).p c -/ simpa [p, evt, z, val_def, pay]
  --> s : St;  k : s.Ok ∧ s.Q < 262144 ∧ 0 ≤ J.w * s.W ∧ J.w * s.W ≤ 1;  n : ℕ
  --> this : (st (n + 1) s k).E G ≤ 1  ⊢ (st (n + 1) s k).E G ≤ (st (n + 1) s k).p c
  split at h <;> rename_i g
  --> g : c % 8 = 7
  --> h : ∀ (s : St), 0 ≤ J.w * s.W → J.w * s.W ≤ 1 → (J.w * s.W / μ1 * μ fun η => G (s.view η)) ≤ 1 - J.D s (c / 8)
  · simpa [E, p, evt, z, g, val_succ, TT, next, val_stay J _ (.done s (c / 8)), pay, Mean.const] using h s k.2.2.1 k.2.2.2
  --> g : ¬c % 8 = 7;  h : border (c % 2097152 / 8) ≠ 0
  · simpa [p, evt, z, g, h, val_succ, TT, next, val_stay J _ .stuck, pay, Mean.const]

variable (J) in
def Take (κ ty : ℕ) (K : ℕ → Cfg → ℝ) : Prop := ∀ (e : Ev J) q, q / 65536 = ty → rate q (row (N.hit J.ji κ) q e.m) 7 ≠ 0 →
  e.E (K q) ≤ (avg (crng J.ji J.jk κ q)).of fun v => e.p (ctl J.ji J.jk κ q (row (N.hit J.ji κ) q e.m) v)

variable [Fact Facts] {κ ty : ℕ} {K V : ℕ → Cfg → ℝ}
lemma St.Ok.take (h : s.Ok) {ji u} (e : out s.q (s.r ji) u = 7) : s.Q < 262144 := by
  have := (rate_eq (out_ok (s.rw ji) e (by simp)).2.1).2.1 rfl
  --> this : s.q < 262144 ∨ s.r ji = 3
  have := h.q; have := s.rw ji; /-> this✝ : s.Q < 262144 ∧ s.q = s.Q ∨ 1048576 ≤ s.Q ∧ s.q = 262144;  this : Rw s.q (s.r ji) -/ omega

variable (t : Take J κ ty K) (v : Leg (N.hit J.ji κ) ty K V) (lt : ty < 4)
include t v lt
lemma Take.le {q} : q / 65536 = ty → ∀ η, V q η ≤ UU q := v.le lt fun q η a b => (t (.pt η) q a b).trans (Mean.const _ 1).le

lemma Take.live (n s q) (k : s.Ok) (hq : s.κ = κ ∧ s.Q % 1048576 = q ∧ q / 65536 = ty) (z : 0 ≤ J.w * s.W) (l : J.w * s.W * UU q ≤ 1) :
    val J n (.run s) ≤ 1 - J.w * s.W / μ1 * s.sem (V q) := by
  have bV := v.2.1.choose_spec.bdd
  --> bV : ∀ (u : ℕ), Bdd (V u)
  have u0 := μ1_pos
  --> u0 : 0 < μ1
  induction n generalizing s q with have p := s.sem_le (bV q) (t.le v lt hq.2.2) z l
  --> p : J.w * s.W / μ1 * s.sem (V q) ≤ 1  ⊢ val J 0 (Res.run s) ≤ 1 - J.w * s.W / μ1 * s.sem (V q)
  | zero => simpa [val_def, pay]
  | succ n ih => ?_
  --> ih : ∀ (s : St) (q : ℕ), s.Ok → s.κ = κ ∧ s.Q % 1048576 = q ∧ q / 65536 = ty → 0 ≤ J.w * s.W → J.w * s.W * UU q ≤ 1 → val J n (Res.run s) ≤ 1 - J.w * s.W / μ1 * s.sem (V q)
  --> p : J.w * s.W / μ1 * s.sem (V q) ≤ 1  ⊢ val J (n + 1) (Res.run s) ≤ 1 - J.w * s.W / μ1 * s.sem (V q)
  rw [val_succ, TT]; obtain ⟨rfl, hq, ht⟩ := hq
  --> t : Take J s.κ ty K;  v : Leg (N.hit J.ji s.κ) ty K V
  --> ih : ∀ (s_1 : St) (q : ℕ), s_1.Ok → s_1.κ = s.κ ∧ s_1.Q % 1048576 = q ∧ q / 65536 = ty → 0 ≤ J.w * s_1.W → J.w * s_1.W * UU q ≤ 1 → val J n (Res.run s_1) ≤ 1 - J.w * s_1.W / μ1 * s_1.sem (V q)
  --> hq : s.Q % 1048576 = q;  ht : q / 65536 = ty
  --> ⊢ ((avg 1600).of fun u => (avg (Res.rng J.ji J.jk (Res.run s))).of fun v => val J n (next J.ji J.jk (Res.run s) u v)) ≤ 1 - J.w * s.W / μ1 * s.sem (V q)
  have m := s.rw J.ji
  --> m : Rw s.q (s.r J.ji)
  by_cases r : border s.q = 0
  swap
  --> r : ¬border s.q = 0
  · refine Mean.le _ fun u => Mean.le _ fun _ => ?_
    --> u : ℕ  ⊢ val J n (next J.ji J.jk (Res.run s) u x✝) ≤ 1 - J.w * s.W / μ1 * s.sem (V q)
    have := mt (fun l => (@out_ok _ _ _ m u _ rfl l).1) r
    --> this : ¬out s.q (s.r J.ji) u < 8
    simp only [next]; rw [if_neg (by omega), if_neg (by omega), if_neg r, val_stay ..]; /-> ⊢ pay J.D Res.stuck ≤ 1 - J.w * s.W / μ1 * s.sem (V q) -/ simpa [pay]
  --> r : border s.q = 0
  let q' (o) := if s.Q < 1048576 then after s.Q o else q
  let X (o) := if o = 7 then K q else fun η => cont (V (q' o)) (s.Q / 1048576) (s.cur :: s.up) (dnk 1 o) (sh (put η (cd s.q o)) (mv o))
  have bX (o) : Bdd (X o) := by unfold X; split; /-> h✝ : o = 7  ⊢ Bdd (K q) -/ exacts [v.1 _, (cont_bdd (bV _) ..).comp _]
  have cs : q < 262144 ∧ s.q = q ∧ s.Q = q ∧ q < 1048576 ∧ q / 1048576 = 0 ∨ s.q = 262144 ∧ ¬s.Q < 1048576 := by have := k.q; /-> this : s.Q < 262144 ∧ s.q = s.Q ∨ 1048576 ≤ s.Q ∧ s.q = 262144 -/ omega
  have key := ((s.mono (cont_bdd (bV q) (s.Q / 1048576) (s.cur :: s.up) 1)
      (G := fun η => ∑ o ∈ range 8, rate s.q (s.r J.ji) o / 1600 * X o η) (.sum fun o => .mul (.const _) (bX o)) fun η h => by
    --> η : Cfg;  h : η 0 % 4 = s.m
    --> ⊢ cont (V q) (s.Q / 1048576) (s.cur :: s.up) 1 η ≤ ∑ o ∈ range 8, ↑(rate s.q (s.r J.ji) o) / 1600 * X o η
    rw [St.r, ← h]; rcases cs with ⟨l, e⟩ | e
    --> l : q < 262144;  e : s.q = q ∧ s.Q = q ∧ q < 1048576 ∧ q / 1048576 = 0
    --> ⊢ … ≤ ∑ o ∈ range 8, ↑(rate s.q (row (N.hit J.ji s.κ) s.q (η 0 % 4)) o) / 1600 * X o η
    · refine le_trans ?_ (((v.2.2 q ht η).2 (e.1 ▸ r)).trans ?_) <;> simp [e, X, q', cont_zero, sum_range_succ_comm]
    --> e : s.q = 262144 ∧ ¬s.Q < 1048576
    --> ⊢ … ≤ ∑ o ∈ range 8, ↑(rate s.q (row (N.hit J.ji s.κ) s.q (η 0 % 4)) o) / 1600 * X o η
    · rw [cont_step (bV q) k.wf (by omega) 1 (by simp)]
      --> ⊢ PP (fun o => cont (V q) (s.Q / 1048576) (s.cur :: s.up) (dnk 1 o)) η ≤ …
      simp [PP, e, X, q', rate, cd, Gh, pw_row0, nxt, pw_row, show ∀ h t, row h 262144 t ≠ 3 by simp [row]; omega, sum_range_succ]).trans_eq (mu_sum ..)).trans
    (avg_rt m r _ fun l o _ h => by
      --> l : s.q < 262144;  o : ℕ;  x✝ : o < 8;  h : UN s.q o ≤ 0  ⊢ (μ fun η => X o (s.view η)) ≤ 0
      obtain ⟨l, e⟩ := cs.resolve_right (by omega)
      --> l : q < 262144;  e : s.q = q ∧ s.Q = q ∧ q < 1048576 ∧ q / 1048576 = 0
      rw [← zero_mul μ1]; refine mu_le ((bX o).comp _) fun η => le_trans ?_ h
      --> η : Cfg  ⊢ X o (s.view η) ≤ UN s.q o
      simp only [X, UN, q', e, cont_zero, if_true] at h ⊢; split_ifs at h ⊢; /-> h✝ : o = 7;  h : 1 ≤ 0  ⊢ K q (s.view η) ≤ 1 -/ linarith
      --> h✝ : ¬o = 7;  h : UU (after q o) ≤ 0
      --> ⊢ (fun η => V (after q o) (sh (put η (cd q o)) (mv o))) (s.view η) ≤ UU (after q o)
      exact t.le v lt ((after_ok l (e.1 ▸ r) o).1.trans ht) _)
  --> key : (μ fun η => cont (V q) (s.Q / 1048576) (s.cur :: s.up) 1 (s.view η)) ≤ (avg 1600).of fun u => if out s.q (s.r J.ji) u < 8 then rt s.q (s.r J.ji) (out s.q (s.r J.ji) u) * μ fun η => X (out s.q (s.r J.ji) u) (s.view η) else 0
  grw [St.sem, key, ← Mean.mul, ← (avg 1600).const 1, ← Mean.sub]; clear key
  --> ⊢ … ≤ (avg 1600).of fun x => 1 - J.w * s.W / μ1 * if out s.q (s.r J.ji) x < 8 then rt s.q (s.r J.ji) (out s.q (s.r J.ji) x) * μ fun η => X (out s.q (s.r J.ji) x) (s.view η) else 0
  refine Mean.mono _ fun u => ?_
  --> u : ℕ
  --> ⊢ (… …) ≤ 1 - J.w * s.W / μ1 * if out s.q (s.r J.ji) u < 8 then rt s.q (s.r J.ji) (out s.q (s.r J.ji) u) * μ fun η => X (out s.q (s.r J.ji) u) (s.view η) else 0
  simp only [next]; generalize e : out _ _ u = o
  --> o : ℕ;  e : out s.q (s.r J.ji) u = o
  --> ⊢ (… fun v => val J n (if o < 7 then Res.run ((s.set s.Q s.κ (rt s.q (s.r J.ji) o)).mov o) else if o = 7 then evt (s.set s.Q s.κ (rt s.q (s.r J.ji) o)) (ctl J.ji J.jk s.κ s.q (s.r J.ji) v) else if border s.q = 0 then Res.killed else Res.stuck)) ≤ 1 - J.w * s.W / μ1 * if o < 8 then rt s.q (s.r J.ji) o * μ fun η => X o (s.view η) else 0
  have y := @rt_super _ _ _ m r o
  --> y : o < 8 → rt s.q (s.r J.ji) o * UN s.q o ≤ UU s.q
  have x := fun l => (out_ok m e l).2.2
  --> x : o < 8 → 196608 ≤ s.q → rt s.q (s.r J.ji) o = 1
  have z' : 0 ≤ J.w * (s.W * rt s.q (s.r J.ji) o) := by rw [← mul_assoc, rt]; /-> ⊢ 0 ≤ J.w * s.W * (↑(rate s.q (s.r J.ji) o) / ↑(width s.q (s.r J.ji) o)) -/ positivity
  generalize rt _ _ o = c at *
  --> c : ℝ;  y : o < 8 → c * UN s.q o ≤ UU s.q;  x : o < 8 → 196608 ≤ s.q → c = 1
  --> z' : 0 ≤ J.w * (s.W * c)
  --> ⊢ (… fun v => val J n (if o < 7 then Res.run ((s.set s.Q s.κ c).mov o) else if o = 7 then evt (s.set s.Q s.κ c) … else …)) ≤ 1 - J.w * s.W / μ1 * if o < 8 then c * μ fun η => X o (s.view η) else 0
  have k' := k.set (.inl rfl) s.κ c
  --> k' : (s.set s.Q s.κ c).Ok
  rcases lt_trichotomy o 7 with i | rfl | i
  --> i : o < 7
  · obtain ⟨a1, a2, f, a3, a4⟩ := (s.set s.Q s.κ c).mov_eq o
    --> a1 : ((s.set s.Q s.κ c).mov o).κ = (s.set s.Q s.κ c).κ
    --> a2 : ((s.set s.Q s.κ c).mov o).W = (s.set s.Q s.κ c).W;  f : ℕ;  a3 : f ≤ 1
    --> a4 : ((s.set s.Q s.κ c).mov o).Q = nextq (s.set s.Q s.κ c).Q o f
    simp only [i, i.step, if_true, Mean.const, true_implies] at x y ⊢
    --> x : 196608 ≤ s.q → c = 1;  y : c * UN s.q o ≤ UU s.q
    --> ⊢ val J n (Res.run ((s.set s.Q s.κ c).mov o)) ≤ 1 - J.w * s.W / μ1 * (c * μ fun η => X o (s.view η))
    have g : q' o / 65536 = ty ∧ c * UU (q' o) ≤ UU q := by
      rcases cs with ⟨l, g⟩ | g
      --> l : q < 262144;  g : s.q = q ∧ s.Q = q ∧ q < 1048576 ∧ q / 1048576 = 0
      · simpa [q', g, after_ok l (g.1 ▸ r), UN, i.ne, ht] using y
      --> g : s.q = 262144 ∧ ¬s.Q < 1048576
      · simp [q', g.2, x (by omega), ht]
    refine (ih _ (q' o) (k'.mov r o) ⟨a1, by rw [a4, (k'.nextq r o f a3).1]; subst hq; rfl, g.1⟩ (a2 ▸ z') ?_).trans_eq ?_ <;> rw [a2]
    --> ⊢ J.w * (s.set s.Q s.κ c).W * UU (q' o) ≤ 1
    · rw [St.set]; /-> ⊢ J.w * { dn := s.dn, cur := s.cur, up := s.up, y := s.y, Q := s.Q, κ := s.κ, W := s.W * c }.W * UU (q' o) ≤ 1 -/ nlinarith [g.2]
    --> ⊢ 1 - J.w * (s.set s.Q s.κ c).W / μ1 * ((s.set s.Q s.κ c).mov o).sem (V (q' o)) = …
    · rw [k'.sem r o (bV _)]; simp only [X, i.ne, if_false, St.set, St.view, St.q]; /-> ⊢ (1 - J.w * (s.W * c) / μ1 * μ fun η => cont (V (q' o)) (s.Q / 1048576) (s.cur :: s.up) (dnk 1 o) (sh (put (sh (under η s.dn + above (s.cur :: s.up)) (vec 0 s.y)) (cd (min s.Q 262144) o)) (mv o))) = 1 - J.w * s.W / μ1 * (c * μ fun η => cont (V (q' o)) (s.Q / 1048576) (s.cur :: s.up) (dnk 1 o) (sh (put (sh (under η s.dn + above (s.cur :: s.up)) (vec 0 s.y)) (cd (min s.Q 262144) o)) (mv o))) -/ ring
  --> e : out s.q (s.r J.ji) u = 7;  y : 7 < 8 → c * UN s.q 7 ≤ UU s.q;  x : 7 < 8 → 196608 ≤ s.q → c = 1
  --> ⊢ (… fun v => val J n (if 7 < 7 then Res.run ((s.set s.Q s.κ c).mov 7) else if 7 = 7 then … else …)) ≤ 1 - J.w * s.W / μ1 * if 7 < 8 then c * μ fun η => X 7 (s.view η) else 0
  · obtain ⟨lq, g⟩ := cs.resolve_right (by have := k.take e; /-> this : s.Q < 262144  ⊢ ¬(s.q = 262144 ∧ ¬s.Q < 1048576) -/ omega)
    --> lq : q < 262144;  g : s.q = q ∧ s.Q = q ∧ q < 1048576 ∧ q / 1048576 = 0
    simp [UN, g] at y
    --> y : c ≤ UU q
    have := t (.st n _ ⟨k', k.take e, z', by rw [St.set]; nlinarith⟩) s.q (g.1 ▸ ht) (out_ok m e (by simp)).2.1
    --> this : (Ev.st n (s.set s.Q s.κ c) ⋯).E (K s.q) ≤ (avg (crng J.ji J.jk s.κ s.q)).of fun v => (Ev.st n (s.set s.Q s.κ c) ⋯).p (ctl J.ji J.jk s.κ s.q (row (N.hit J.ji s.κ) s.q (Ev.st n (s.set s.Q s.κ c) ⋯).m) v)
    simp [Ev.E, Ev.p, Ev.m, Mean.sub, Mean.const, X, Res.rng, St.r, g.1, St.set, St.view, St.m] at this ⊢
    --> this : (J.w * (s.W * c) / μ1 * μ fun η => K q (sh (under η s.dn + above (s.cur :: s.up)) (vec 0 s.y))) ≤ 1 - (avg (crng J.ji J.jk s.κ q)).of fun x => val J n (evt { dn := s.dn, cur := s.cur, up := s.up, y := s.y, Q := s.Q, κ := s.κ, W := s.W * c } (ctl J.ji J.jk s.κ q (row (N.hit J.ji s.κ) q (s.cur.t s.y % 4)) x))
    --> ⊢ ((avg (crng J.ji J.jk s.κ q)).of fun v => val J n (evt { dn := s.dn, cur := s.cur, up := s.up, y := s.y, Q := s.Q, κ := s.κ, W := s.W * c } (ctl J.ji J.jk s.κ q (row (N.hit J.ji s.κ) q (s.cur.t s.y % 4)) v))) ≤ 1 - J.w * s.W / μ1 * (c * μ fun η => K q (sh (under η s.dn + above (s.cur :: s.up)) (vec 0 s.y)))
    linear_combination this
  --> i : 7 < o
  · simp [i.not_gt, i.ne', show ¬o < 8 by omega, r, val_stay J _ .killed, pay, Mean.const]

/-- The controller may start a leg with any move. -/
theorem Take.go {q o} (h : q / 65536 = ty) (b : border q = 0) (l : o < 7) :
    11258999068426240 * e.E (fun η => V (after q o) (sh (put η (cd q o)) (mv o))) ≤ UI (after q o) * e.p (8 * q + (o + 2097152 * κ)) := by
  have a := (after_ok (by omega) b o).1.trans h
  --> a : after q o / 65536 = ty
  obtain ⟨u, x, -⟩ := (UU_ok (q := after q o) (by omega)).2.2.resolve_left (by omega)
  --> u : 0 < UI (after q o);  x : 11258999068426240 * UU (after q o) ≤ ↑(UI (after q o))
  rw [← div_le_iff₀' (by simpa), mul_div_right_comm]; rw [← div_le_one (by simpa), mul_div_right_comm] at x
  --> x : 11258999068426240 / ↑(UI (after q o)) * UU (after q o) ≤ 1
  --> ⊢ (11258999068426240 / ↑(UI (after q o)) * …) ≤ e.p (8 * q + (o + 2097152 * κ))
  have c0 : (0 : ℝ) ≤ 11258999068426240 / UI (after q o) := by positivity
  generalize hc : (11258999068426240 / _ : ℝ) = c at *
  --> c : ℝ;  hc : 11258999068426240 / ↑(UI (after q o)) = c;  x : c * UU (after q o) ≤ 1;  c0 : 0 ≤ c
  --> ⊢ (c * e.E fun η => V (after q o) (sh (put η (cd q o)) (mv o))) ≤ e.p (8 * q + (o + 2097152 * κ))
  rcases e with η | ⟨n, s, k, lq, z, w⟩
  --> η : Cfg  ⊢ (c * (Ev.pt η).E …) ≤ (Ev.pt η).p (8 * q + (o + 2097152 * κ))
  · grw [Ev.E, Ev.p, t.le v lt a, x]
  --> n : ℕ;  s : St;  k : s.Ok;  lq : s.Q < 262144;  z : 0 ≤ J.w * s.W;  w : J.w * s.W ≤ 1
  --> ⊢ (c * (Ev.st n s ⋯).E …) ≤ (Ev.st n s ⋯).p (8 * q + (o + 2097152 * κ))
  have k' := k.set (Q := q) (by omega) κ c
  --> k' : (s.set q κ c).Ok
  have y : (s.set q κ c).q = q := min_eq_left (show q ≤ 262144 by omega)
  have b' := (congrArg border y).trans b
  --> b' : border (s.set q κ c).q = 0
  obtain ⟨a1, a2, f, a3, a4⟩ := (s.set q κ c).mov_eq o
  --> a1 : ((s.set q κ c).mov o).κ = (s.set q κ c).κ;  a2 : ((s.set q κ c).mov o).W = (s.set q κ c).W
  --> f : ℕ;  a3 : f ≤ 1;  a4 : ((s.set q κ c).mov o).Q = nextq (s.set q κ c).Q o f
  have i : 0 ≤ J.w * ((s.set q κ c).mov o).W ∧ J.w * ((s.set q κ c).mov o).W * UU (after q o) ≤ 1 := by
    rw [a2, St.set]; /-> ⊢ 0 ≤ J.w * { dn := s.dn, cur := s.cur, up := s.up, y := s.y, Q := q, κ := κ, W := s.W * c }.W ∧ J.w * { dn := s.dn, cur := s.cur, up := s.up, y := s.y, Q := q, κ := κ, W := s.W * c }.W * UU (after q o) ≤ 1 -/ constructor <;> nlinarith
  have bV := v.2.1.choose_spec.bdd (after q o)
  --> bV : Bdd (V (after q o))
  refine le_trans (b := J.w * ((s.set q κ c).mov o).W / μ1 * ((s.set q κ c).mov o).sem (V (after q o))) (le_of_eq ?_) ?_
  --> ⊢ … = J.w * ((s.set q κ c).mov o).W / μ1 * ((s.set q κ c).mov o).sem (V (after q o))
  · rw [k'.sem b' o bV, y, a2]; simp only [Ev.E, St.set, St.view, show q / 1048576 = 0 by omega, cont_zero]; /-> ⊢ c * (J.w * s.W / μ1 * μ fun η => V (after q o) (sh (put (sh (under η s.dn + above (s.cur :: s.up)) (vec 0 s.y)) (cd q o)) (mv o))) = J.w * (s.W * c) / μ1 * μ fun η => V (after q o) (sh (put (sh (under η s.dn + above (s.cur :: s.up)) (vec 0 s.y)) (cd q o)) (mv o)) -/ ring
  --> ⊢ J.w * ((s.set q κ c).mov o).W / μ1 * ((s.set q κ c).mov o).sem (V (after q o)) ≤ …
  generalize g : 8 * q + (o + 2097152 * κ) = C
  --> C : ℕ;  g : 8 * q + (o + 2097152 * κ) = C
  --> ⊢ J.w * ((s.set q κ c).mov o).W / μ1 * ((s.set q κ c).mov o).sem (V (after q o)) ≤ (Ev.st n s ⋯).p C
  replace g : C ≠ 0 ∧ C % 8 = o ∧ C % 2097152 / 8 = q ∧ C / 2097152 = κ := by rw [border_zero] at b; /-> b : q < 262144 → 0 < q % 256 ∧ q % 256 < 255 ∧ 256 ≤ q % 65536 ∧ q % 65536 < 65280 -/ omega
  obtain _ | n := n
  --> ⊢ J.w * ((s.set q κ c).mov o).W / μ1 * ((s.set q κ c).mov o).sem (V (after q o)) ≤ (Ev.st 0 s ⋯).p C
  · simpa [Ev.p, evt, g, val_def, pay] using St.sem_le bV (t.le v lt a) i.1 i.2
  --> ⊢ J.w * ((s.set q κ c).mov o).W / μ1 * ((s.set q κ c).mov o).sem (V (after q o)) ≤ (Ev.st (n + 1) s ⋯).p C
  simp only [Ev.p, evt, g, if_false, if_true, val_succ, TT, next, l.ne, b, Mean.const, hc]
  --> ⊢ … ≤ 1 - val J n (Res.run ((s.set q κ c).mov o))
  exact le_sub_comm.1 (t.live v lt n _ _ (k'.mov b' o) ⟨a1, by rw [a4, (k'.nextq b' o f a3).1]; exact if_pos (show q < 1048576 by omega), a⟩ i.1 i.2)

omit t v lt
theorem Take.start (t : Take J 0 2 fun _ => G) (b : Bdd G) (z : ∀ η : Cfg, ind (η 0 % 4 = 0) * G η = G η) (w : J.w = U1⁻¹) (n) :
    val J n (.run start) ≤ 1 - ν G / U1 / μ1 := by
  obtain ⟨E, e⟩ := exists_ex G 0
  --> E : ℕ → Cfg → ℝ;  e : Bdd G → Bdd 0 → IsEx G 0 E
  have e := e b (.const 0)
  --> e : IsEx G 0 E
  have u := (fact% 9).2
  --> u : 0 < UU 158314
  have v (η) : RW.start.view η = η := by ext; /-> x✝ : Site  ⊢ RW.start.view η x✝ = η x✝ -/ simp [RW.start, St.view, under, above, blank, sh, rowc, vec, Prod.mk_zero_zero]
  refine (t.live (leg_ex (E := E) b (fun η => ?_) _ (by simpa only [z])) (by simp) n _ 158314 start_ok ⟨rfl, rfl, rfl⟩ ?_ ?_).trans_eq ?_
  --> η : Cfg  ⊢ G η ≤ 1
  · by_cases h : η 0 % 4 = 0
    --> h : η 0 % 4 = 0
    · exact (t (.pt η) 158314 rfl (by simp [rate, row, Ev.m, h])).trans (Mean.const _ 1).le
    --> h : ¬η 0 % 4 = 0
    · rw [← z]; /-> ⊢ ind (η 0 % 4 = 0) * G η ≤ 1 -/ simp [h]
  --> ⊢ 0 ≤ J.w * RW.start.W
  all_goals simp only [St.sem, v, w, U1]; simp [RW.start, cont_zero, e.renew b, u.le, u.ne']
  --> ⊢ (UU 158314)⁻¹ / μ1 * (ν G + μ 0) = ν G / UU 158314 / μ1
  simp [μ, nu_const]; /-> ⊢ (UU 158314)⁻¹ / μ1 * ν G = ν G / UU 158314 / μ1 -/ ring

end RW

end
end

section -- Slow

/-! The slow machine keeps the state of the abstract one in linked records. -/
open Finset Problem Numerics Chance
set_option maxHeartbeats 400000
noncomputable section
namespace RW

def Mem (d : Draw) (ji jk tb tl : ℕ) : ℕ → ℕ := sift.M d (N.hit ji) (N.control d ji jk) tb tl
lemma mem_eq (d ji jk tb tl) : sift.M d (N.hit ji) (N.control d ji jk) tb tl = Mem d ji jk tb tl := (rfl)
attribute [irreducible] Mem

section
variable (M : ℕ → ℕ)
def tal (p : ℕ) (x : ℤ) : ℕ := if M (3 * p + 1) / 8589934592 % 1024 < p then
  tal (M (3 * p + 1) / 8589934592 % 1024) x + HT (M (3 * p + 1) / 524288 % 2048) / 256 * if (HT (M (3 * p + 1) / 524288 % 2048) % 256 : ℕ) = x then 1 else 0 else 0
def Good (p : ℕ) : Prop := (M 1 = 7864320 ∧ M 2 = 0) ∧ ∀ j ≤ p, M (3 * j + 1) / 8589934592 % 1024 ≤ j - 1
def cells (n : ℕ) (t : ℤ → ℕ) : ℕ := ∑ i ∈ range n, t (i - 7) % 4 * 4 ^ i
lemma cells_spec (n t) : cells n t < 4 ^ n ∧ ∀ i < n, cells n t / 4 ^ i % 4 = t (i - 7) % 4 := by
  induction n with
  --> ⊢ cells 0 t < 4 ^ 0 ∧ ∀ i < 0, cells 0 t / 4 ^ i % 4 = t (↑i - 7) % 4
  | zero => simp [cells]
  | succ n ih =>
    --> ih : cells n t < 4 ^ n ∧ ∀ i < n, cells n t / 4 ^ i % 4 = t (↑i - 7) % 4
    --> ⊢ cells (n + 1) t < 4 ^ (n + 1) ∧ ∀ i < n + 1, cells (n + 1) t / 4 ^ i % 4 = t (↑i - 7) % 4
    rw [cells, sum_range_succ, ← cells.eq_1]
    --> ⊢ cells n t + t (↑n - 7) % 4 * 4 ^ n < 4 ^ (n + 1) ∧ ∀ i < n + 1, (cells n t + t (↑n - 7) % 4 * 4 ^ n) / 4 ^ i % 4 = t (↑i - 7) % 4
    refine ⟨by rw [pow_succ]; nlinarith [ih.1, (t (n - 7)).mod_lt four_pos], Nat.forall_lt_succ_right.2 ⟨fun i l => ?_, ?_⟩⟩
    --> i : ℕ;  l : i < n
    · obtain ⟨k, rfl⟩ := Nat.exists_eq_add_of_lt l
      --> k : ℕ
      --> ih : cells (i + k + 1) t < 4 ^ (i + k + 1) ∧ ∀ i_1 < i + k + 1, cells (i + k + 1) t / 4 ^ i_1 % 4 = t (↑i_1 - 7) % 4
      --> l : i < i + k + 1
      --> ⊢ (cells (i + k + 1) t + t (↑(i + k + 1) - 7) % 4 * 4 ^ (i + k + 1)) / 4 ^ i % 4 = t (↑i - 7) % 4
      simpa [show ∀ x, x * 4 ^ (i + k + 1) = 4 * (x * 4 ^ k) * 4 ^ i by intro; ring, Nat.add_mul_div_right] using ih.2 i l
    --> ⊢ (cells n t + t (↑n - 7) % 4 * 4 ^ n) / 4 ^ n % 4 = t (↑n - 7) % 4
    · simp [Nat.add_mul_div_right, Nat.div_eq_of_lt ih.1]
def RowAt (p : ℕ) (r : Row) : Prop := (∀ x, r.t x = tal M p (x + 64)) ∧ M (3 * p + 2) / 8589934592 = cells 15 r.t ∧
  r.set = decide (M (3 * p + 2) / 67108864 % 128 ≠ 0) ∧ (r.set → r.a = (M (3 * p + 2) / 67108864 % 128 : ℕ) - 65)
def Up (p Q : ℕ) (b : Bool) (a : ℤ) : List Row → Prop
  | [] => p = 0
  | r :: l => (M (3 * p + 1) / 8796093022208 % 1024 ≤ p ∧ RowAt M p r ∧ Up (M (3 * p + 1) / 8796093022208 % 1024) (if b then Q else Q - 1048576) r.set r.a l) ∧
    (b = false → a = (M (3 * p + 1) / 8388608 % 128 : ℕ) - 65 ∧ M (3 * p + 1) % 524288 = min (Q - 1048576) 262144)
def Dn (p : ℕ) : List Row → Prop
  | [] => p = 0
  | r :: l => p ≠ 0 ∧ M (3 * p + 1) / 9007199254740992 % 1024 ≤ p ∧ RowAt M p r ∧ Dn (M (3 * p + 1) / 9007199254740992 % 1024) l
def Rows (t : ℕ) (s : St) (c u n : ℕ) : Prop := (c ≤ t ∧ u ≤ t ∧ n ≤ t) ∧ RowAt M c s.cur ∧ Up M u s.Q s.cur.set s.cur.a s.up ∧ Dn M n s.dn
variable {M}

lemma Good.le {p q} (h : Good M p) (l : q ≤ p) : Good M q := ⟨h.1, fun j g => h.2 j (g.trans l)⟩
lemma Good.tal {p} (h : Good M p) (x) :
    tal M p x = tal M (M (3 * p + 1) / 8589934592 % 1024) x + HT (M (3 * p + 1) / 524288 % 2048) / 256 * if (HT (M (3 * p + 1) / 524288 % 2048) % 256 : ℕ) = x then 1 else 0 := by
  obtain rfl | z := p.eq_zero_or_pos; /-> h : Good M 0  ⊢ RW.tal M 0 x = RW.tal M (M (3 * 0 + 1) / 8589934592 % 1024) x + HT (M (3 * 0 + 1) / 524288 % 2048) / 256 * if ↑(HT (M (3 * 0 + 1) / 524288 % 2048) % 256) = x then 1 else 0 -/ simp [h.1, HT]
  --> z : p > 0
  rw [RW.tal, if_pos]; have := h.2 p le_rfl; /-> this : M (3 * p + 1) / 8589934592 % 1024 ≤ p - 1  ⊢ M (3 * p + 1) / 8589934592 % 1024 < p -/ omega
@[simp] lemma tal_zero (x) : tal M 0 x = 0 := by rw [tal]; /-> ⊢ (if M (3 * 0 + 1) / 8589934592 % 1024 < 0 then tal M (M (3 * 0 + 1) / 8589934592 % 1024) x + HT (M (3 * 0 + 1) / 524288 % 2048) / 256 * if ↑(HT (M (3 * 0 + 1) / 524288 % 2048) % 256) = x then 1 else 0 else 0) = 0 -/ simp

lemma loop_spec {H hop : ℕ → ℕ} {s} {I : ℕ → Prop} (i : I s) (h : ∀ s, I s → I (hop s) ∧ hop s % 1024 ≤ s % 1024 - 1)
    (e : H = fun j => have x := if j = 0 then s else H (j - 1); if x % 1024 = 0 then x else hop x) (j) :
    I (H j) ∧ H j % 1024 ≤ s % 1024 - j := by
  induction j with rw [e]
  --> ⊢ I ((fun j => have x := if j = 0 then s else H (j - 1); if x % 1024 = 0 then x else hop x) 0) ∧ (fun j => have x := if j = 0 then s else H (j - 1); if x % 1024 = 0 then x else hop x) 0 % 1024 ≤ s % 1024 - 0
  | zero => have := h s i; simp only [if_true]; split; simpa; /-> this : I (hop s) ∧ hop s % 1024 ≤ s % 1024 - 1;  h✝ : ¬s % 1024 = 0  ⊢ I (hop s) ∧ hop s % 1024 ≤ s % 1024 - 0 -/ exact ⟨this.1, by omega⟩
  --> ih : I (H j) ∧ H j % 1024 ≤ s % 1024 - j
  --> ⊢ I ((fun j => have x := if j = 0 then s else H (j - 1); if x % 1024 = 0 then x else hop x) (j + 1)) ∧ (fun j => have x := if j = 0 then s else H (j - 1); if x % 1024 = 0 then x else hop x) (j + 1) % 1024 ≤ s % 1024 - (j + 1)
  | succ j ih => have := h _ ih.1; simp; split; /-> this : I (hop (H j)) ∧ hop (H j) % 1024 ≤ H j % 1024 - 1;  h✝ : H j % 1024 = 0  ⊢ I (H j) ∧ H j % 1024 ≤ s % 1024 - (j + 1) -/ exacts [⟨ih.1, by omega⟩, ⟨this.1, by omega⟩]

lemma Good.four {p} (h : Good M p) : let c (p) := M (3 * p + 1) / 8589934592 % 1024
    Good M (c p) ∧ Good M (c (c p)) ∧ Good M (c (c (c p))) ∧ Good M (c (c (c (c p)))) ∧
    c p ≤ p - 1 ∧ c (c p) ≤ p - 2 ∧ c (c (c p)) ≤ p - 3 ∧ c (c (c (c p))) ≤ p - 4 := by
  intro c
  --> c : ℕ → ℕ
  --> ⊢ Good M (c p) ∧ Good M (c (c p)) ∧ Good M (c (c (c p))) ∧ Good M (c (c (c (c p)))) ∧ c p ≤ p - 1 ∧ c (c p) ≤ p - 2 ∧ c (c (c p)) ≤ p - 3 ∧ c (c (c (c p))) ≤ p - 4
  have f {j k} (l : j ≤ p - k) : c j ≤ p - (k + 1) := (h.2 j (by omega)).trans (by omega)
  have g {j k} (l : j ≤ p - k) : Good M j := h.le (by omega)
  have a := @f p 0 le_rfl
  --> a : c p ≤ p - (0 + 1)
  exact ⟨g a, g (f a), g (f (f a)), g (f (f (f a))), a, f a, f (f a), f (f (f a))⟩
end

variable {d : Draw} {ji jk tb tl : ℕ} {s : St}
local notation "M" => Mem d ji jk tb tl

local notation "HALT" => 16777216000000000000
local notation:max "A " f:max => f d (N.hit ji) (N.control d ji jk) tb tl
local notation:max "St% " k:max => state ji jk (lane d (tb + k))

lemma mem_def (i) : M i = let a := wr M i (i - 1); let p := wr M i (i - 3)
    if HALT ≤ a then a else if i < 3 then 7864320 * (i % 2) else if i % 3 = 1 then A N.record i a p (wr M i (i - 2)) else if i % 3 = 2 then
      if a / 524288 % 8 = 7 then A N.event i a p (p % 65536) else N.mark i a p (wr M i (3 * (a / 8589934592 % 1024) + 2))
    else if a % 1024 % 6 ≠ 0 then p / 1600 else randint d (16384 * (tb + a / 1024 % 64) + a % 1024 / 6) HALT := by
  rw [← mem_eq]; conv_lhs => rw [N.M.eq]

lemma chain_spec {i c} (y : ℕ) (g : Good M c) (l : c < 1024 ∧ 3 * c + 1 < i) : A N.chain i c y = tal M c y := by
  let I (x) := x % 1024 ≤ c ∧ x / 1024 + tal M (x % 1024) y = tal M c y
  have z {x} (h : I x) (l : x % 1024 = 0) : x / 1024 = tal M c y := by simp [← h.2, l]
  have h (x) (h : I x) : I (A N.hop i y x) ∧ A N.hop i y x % 1024 ≤ x % 1024 - 1 := by
    obtain ⟨a, b⟩ := h
    --> a : x % 1024 ≤ c;  b : x / 1024 + tal M (x % 1024) ↑y = tal M c ↑y
    have := g.2 _ a
    --> this : M (3 * (x % 1024) + 1) / 8589934592 % 1024 ≤ x % 1024 - 1
    simp only [I, ← b, N.hop.eq, mem_eq, show 3 * (x % 1024) + 1 < i by omega, if_true, Nat.add_mul_mod_self_left, Nat.mod_mod,
      (g.le a).tal, Nat.cast_inj, mul_boole]
    omega
  have D {x} (j : I x) := loop_spec j h (congrFun₂ N.H1.eq _ _)
  --> D : ∀ {x : ℕ}, I x → ∀ (j : ℕ), I (sift.M.H1 x (N.hop d (N.hit ji) (N.control d ji jk) tb tl i y) j) ∧ sift.M.H1 x (N.hop d (N.hit ji) (N.control d ji jk) tb tl i y) j % 1024 ≤ x % 1024 - j
  have a := (@D c (by simp [I, Nat.mod_eq_of_lt l.1, l]) 20).1
  --> a : I (sift.M.H1 c (N.hop d (N.hit ji) (N.control d ji jk) tb tl i y) 20)
  simp only [N.chain.eq, N.deep.eq]; split
  --> h✝ : sift.M.H1 c (N.hop d (N.hit ji) (N.control d ji jk) tb tl i y) 20 % 1024 = 0
  --> ⊢ sift.M.H1 c (N.hop d (N.hit ji) (N.control d ji jk) tb tl i y) 20 / 1024 = tal M c ↑y
  exacts [z a ‹_›, z (D a _).1 (Nat.le_zero.1 ((D a _).2.trans (by simp)))]

/-- A record: state, outcome, column, row of rates, and the latest records of this level, the next and the previous. -/
abbrev Fld (x q o z r c u n : ℕ) : Prop := ¬HALT ≤ x ∧ x % 524288 = q ∧ x / 524288 % 8 = o % 8 ∧ x / 524288 % 16 = o ∧ x / 524288 % 2048 = o + 16 * z ∧
  x % 8388608 = q + 524288 * o ∧ x / 8388608 % 128 = z ∧ x / 1073741824 % 8 = r ∧ x / 8589934592 % 1024 = c ∧ x / 8796093022208 % 1024 = u ∧
  x / 9007199254740992 % 1024 = n ∧ x / 8796093022208 = u + 1024 * n ∧ u % 1024 = u ∧ 8589934592 * (x / 8589934592) = 8589934592 * c + 8796093022208 * u + 9007199254740992 * n
lemma fld {x} (q o z r c u n) (h : (q < 524288 ∧ o < 16 ∧ z < 128 ∧ r < 8 ∧ c < 1024 ∧ u < 1024 ∧ n < 1024) ∧
    x = q + 524288 * o + 8388608 * z + 1073741824 * r + 8589934592 * c + 8796093022208 * u + 9007199254740992 * n) : Fld x q o z r c u n := by
  and_intros <;> omega

def oz (q o : ℕ) : ℕ := if Gh q then o + 8 else o
lemma word_eq {q o} (l : q ≤ 262144) (h : o < 7) : word q o = after q o + 524288 * oz q o + 8388608 * dy o ∧
    after q o < 524288 ∧ oz q o < 16 ∧ oz q o % 8 = o ∧ dy o ≤ 2 ∧ (o < 4 → 1 ≤ dy o) := by
  refine ⟨if_pos h, ?_⟩; unfold after dq oz dy; /-> ⊢ (if q < 262144 then q + ((if o < 4 then 512 else 0) + if o < 2 then 2 else if o < 6 then 1 else 0) - 257 else q) < 524288 ∧ (if Gh q then o + 8 else o) < 16 ∧ (if Gh q then o + 8 else o) % 8 = o ∧ (if o < 2 then 2 else if o < 6 then 1 else 0) ≤ 2 ∧ (o < 4 → 1 ≤ if o < 2 then 2 else if o < 6 then 1 else 0) -/ split_ifs <;> omega
lemma alias_eq {q r} (h : Rw q r) (u) : (let f := AL (32 * q + 8 * r + u % 8)
    if u % 1600 < f % 4096 then f / 4096 else f / 274877906944) % 67108864 = word q (out q r (u % 1600)) := by
  have w (o) : word q o < 67108864 := by
    by_cases l : o < 7; have := word_eq h.1 l; /-> l : o < 7;  this : word q o = after q o + 524288 * oz q o + 8388608 * dy o ∧ after q o < 524288 ∧ oz q o < 16 ∧ oz q o % 8 = o ∧ dy o ≤ 2 ∧ (o < 4 → 1 ≤ dy o) -/ omega
    --> l : ¬o < 7
    rw [word, if_neg l, border]; /-> ⊢ (if o = 7 then 3670016 + q else 7864320 + if q < 262144 ∧ (q % 256 = 0 ∨ q % 256 = 255 ∨ q % 65536 < 256 ∨ 65280 ≤ q % 65536) then 1 else 0) < 67108864 -/ split_ifs <;> omega
  simp only [AL, out, show (32 * q + 8 * r + u % 8) / 32 = q ∧ u % 1600 % 8 = u % 8 by omega]; generalize TH _ = t
  --> t : ℕ
  --> ⊢ (if u % 1600 < (8 * min (t / 256) 200 + 4096 * word q (t % 16) + 274877906944 * word q (t / 16 % 16)) % 4096 then (8 * min (t / 256) 200 + 4096 * word q (t % 16) + 274877906944 * word q (t / 16 % 16)) / 4096 else (8 * min (t / 256) 200 + 4096 * word q (t % 16) + 274877906944 * word q (t / 16 % 16)) / 274877906944) % 67108864 = word q (if u % 1600 % 1600 < 8 * min (t / 256) 200 then t % 16 else t / 16 % 16)
  have := w (t % 16); have := w (t / 16 % 16); /-> this✝ : word q (t % 16) < 67108864;  this : word q (t / 16 % 16) < 67108864 -/ split_ifs <;> omega

variable (d ji jk tb tl)
def wgt (t : ℕ) : ℝ := ∏ j ∈ range t, if 196608 ≤ M (3 * j + 4) % 524288 then 1 else (ratio (M (3 * j + 4)) 0 / ratio (M (3 * j + 4)) 1 : ℝ)
def Pos (t : ℕ) (s : St) (w : ℕ) : Prop := ∃ c u n, Rows M t s c u n ∧ ∃ y : ℕ,
  w = s.q + 8388608 * y + 8589934592 * c + 8796093022208 * u + 9007199254740992 * n ∧ y < 256 ∧ (1 ≤ y → s.y + 64 = y)
def Run (t : ℕ) (s : St) (e b : ℕ) : Prop := ¬(e / 524288 % 8 = 7 ∧ 65536 ≤ b) ∧ (b / 65536 % 1024 ≤ t ∧ M (3 * (b / 65536 % 1024) + 2) / 137438953472 = s.κ) ∧
  Pos d ji jk tb tl t s (if e / 524288 % 8 < 4 then A N.rise (3 * t + 4) b e (e / 8796093022208 % 1024) else
    if e / 524288 % 8 < 7 then A N.fall (3 * t + 4) e (e / 9007199254740992 % 1024) else 537029226)
def At (t : ℕ) (s : St) : Prop := s.Q < 262144 ∧ ∃ y r c u n, Fld (M (3 * t + 1)) s.q 7 y r c u n ∧
  (s.y + 64 = y ∧ 1 ≤ y ∧ y ≤ 125) ∧ r % 3 = s.m ∧ Rows M t s c u n
def Fin' (f : ℕ) : Prop := (∀ j < f / 1024 % 64, St% j 1020 = .killed) ∧ (16777216000000065536 ≤ f →
  ∃ k t s, (f - HALT) / 67108864 = k ∧ f / 65536 % 1024 = t ∧ (k < 36864 ∧ t ≤ 1020) ∧ St% (f / 1024 % 64) 1020 = .done s k ∧
    Good M t ∧ s.Ok ∧ At d ji jk tb tl t s ∧ (f / 1024 % 64 = 0 → wgt d ji jk tb tl t = s.W))
def Halt (f : ℕ) : Prop := HALT ≤ f ∧ Fin' d ji jk tb tl f
def Ctl (t : ℕ) : Prop := ∃ k τ s, (M (3 * t + 2) < HALT ∧ M (3 * t + 2) % 65536 = 1024 * k + τ ∧ τ ≤ t ∧ k < 63) ∧ Good M t ∧
  (τ % 6 ≠ 0 → M (3 * t) / 1600 = randint (lane d (tb + k)) (τ / 6) HALT / 1600 ^ (τ % 6)) ∧ (∀ j < k, St% j 1020 = .killed) ∧
  s.Ok ∧ (k = 0 → wgt d ji jk tb tl t = s.W) ∧ (St% k τ = .run s ∧ Run d ji jk tb tl t s (M (3 * t + 1)) (M (3 * t + 2)) ∨
    St% k τ = .wait s (M (3 * t + 2) / 65536) ∧ 65536 ≤ M (3 * t + 2) ∧ At d ji jk tb tl t s)
variable {d ji jk tb tl} {t o y r c u n : ℕ}

lemma Halt.succ {i} (h : Halt d ji jk tb tl (M i)) : Halt d ji jk tb tl (M (i + 1)) := by rw [mem_def]; simpa [wr, h.1]
lemma halt_stuck : Halt d ji jk tb tl HALT := by simp [Halt, Fin']

lemma mark_spec (h : Rows M t s c u n) (f : Fld (M (3 * t + 4)) (after s.q o) (oz s.q o) (y + dy o) r c u n) (i : o < 7)
    (hy : s.y + 64 = y ∧ 1 ≤ y ∧ y ≤ 125) (m : s.m = 0 ∨ cd s.q o % 4 = 0) {L} (l : L < 67108863)
    (e : (if r < 4 then M (3 * t + 2) % 67108864 else M (3 * t + 2) % 65536 + 65536 * t) = L) :
    (M (3 * t + 5) < HALT ∧ M (3 * t + 5) % 67108864 = L + 1) ∧
    RowAt M (t + 1) (if o < 4 ∧ ¬s.cur.set then ⟨(s.cur.mark s.y (cd s.q o)).t, s.y + dy o - 1, true⟩ else s.cur.mark s.y (cd s.q o)) := by
  obtain ⟨b, ⟨c1, c2, c3, c4⟩, -⟩ := h
  --> b : c ≤ t ∧ u ≤ t ∧ n ≤ t;  c1 : ∀ (x : ℤ), s.cur.t x = tal M c (x + 64)
  --> c2 : M (3 * c + 2) / 8589934592 = cells 15 s.cur.t
  --> c3 : s.cur.set = decide (M (3 * c + 2) / 67108864 % 128 ≠ 0)
  --> c4 : s.cur.set = true → s.cur.a = ↑(M (3 * c + 2) / 67108864 % 128) - 65
  obtain ⟨-, w⟩ := word_eq (s.rw 0).1 i
  --> w : after s.q o < 524288 ∧ oz s.q o < 16 ∧ oz s.q o % 8 = o ∧ dy o ≤ 2 ∧ (o < 4 → 1 ≤ dy o)
  have ht : HT (oz s.q o + 16 * (y + dy o)) % 256 = y ∧ HT (oz s.q o + 16 * (y + dy o)) / 256 = cd s.q o := by
    clear * - w hy i; rw [HT, show (oz s.q o + 16 * (y + dy o)) % 8 = o by omega, Nat.add_mul_mod_self_left _ 16, Nat.mod_eq_of_lt w.2.1, cd, oz, CODE_eq]
    --> ⊢ (((if Gh s.q then o + 8 else o) + 16 * (y + dy o)) / 16 - dy o + 256 * if (if Gh s.q then o + 8 else o) < 7 then code (if Gh s.q then o + 8 else o) else 0) % 256 = y ∧ (((if Gh s.q then o + 8 else o) + 16 * (y + dy o)) / 16 - dy o + 256 * if (if Gh s.q then o + 8 else o) < 7 then code (if Gh s.q then o + 8 else o) else 0) / 256 = if Gh s.q then 0 else code o
    split_ifs <;> omega
  have t1 (x) : (s.cur.mark s.y (cd s.q o)).t x = tal M (t + 1) (x + 64) := by
    rw [tal]; simp only [show 3 * (t + 1) + 1 = 3 * t + 4 from rfl, f, ht, Row.mark, c1, ← hy.1]; /-> ⊢ (tal M c (x + 64) + if x = s.y then cd s.q o else 0) = if c < t + 1 then tal M c (x + 64) + cd s.q o * if s.y + 64 = x + 64 then 1 else 0 else 0 -/ simp [eq_comm, b]
  have t2 : cells 15 (s.cur.mark s.y (cd s.q o)).t = cells 15 s.cur.t + if 56 < y ∧ y < 72 then cd s.q o % 4 * 4 ^ (y - 57) else 0 := by
    clear * - m hy; rw [St.m] at m
    --> m : s.cur.t s.y % 4 = 0 ∨ cd s.q o % 4 = 0
    have (j : ℕ) : (s.cur.mark s.y (cd s.q o)).t (j - 7) % 4 = s.cur.t (j - 7) % 4 + if 56 < y ∧ j = y - 57 then cd s.q o % 4 else 0 := by
      by_cases h : j - 7 = s.y <;> simp only [Row.mark, h, reduceIte] <;> split <;> omega
    simp [cells, this, add_mul, sum_add_distrib, ite_and, show y - 57 < 15 ↔ y < 72 by omega]
  have t3 := (cells_spec 15 (s.cur.mark s.y (cd s.q o)).t).1
  --> t3 : cells 15 (s.cur.mark s.y (cd s.q o)).t < 4 ^ 15
  have Y (k) : let x := oz s.q o + 16 * (y + dy o); x % 2048 = x ∧ 3 * c + 2 < 3 * t + 5 ∧ (3 * t + 5) / 3 - 1 = t ∧
      (if x + 2048 * k < 2048 ∧ (x + 2048 * k) % 8 < 4 then (x + 2048 * k) / 16 else 0) = if o < 4 ∧ k = 0 then y + dy o else 0 := by
    clear * - w hy b; dsimp only; /-> ⊢ (oz s.q o + 16 * (y + dy o)) % 2048 = oz s.q o + 16 * (y + dy o) ∧ 3 * c + 2 < 3 * t + 5 ∧ (3 * t + 5) / 3 - 1 = t ∧ (if oz s.q o + 16 * (y + dy o) + 2048 * k < 2048 ∧ (oz s.q o + 16 * (y + dy o) + 2048 * k) % 8 < 4 then (oz s.q o + 16 * (y + dy o) + 2048 * k) / 16 else 0) = … -/ split_ifs <;> omega
  have x : M (3 * t + 5) = N.mark (3 * t + 5) (M (3 * t + 4)) (M (3 * t + 2)) (M (3 * c + 2)) := by rw [mem_def]; simp [wr_lt, f, w, i.ne, Y 0]
  simp only [N.mark.eq, YT, f, Nat.add_mul_mod_self_left, Y 0, Y, ht, e] at x
  --> x : M (3 * t + 5) = 67108864 * (M (3 * c + 2) / 67108864) + ((1 + 67108864 * if o < 4 ∧ (if M (3 * c + 2) / 67108864 % 128 = 0 then 0 else 1) = 0 then y + dy o else 0) + if 56 < y ∧ y < 72 then 8589934592 * (cd s.q o % 4 * 4 ^ (y - 57)) else 0) + L
  clear f Y e ht m; rw [RowAt, show 3 * (t + 1) + 2 = 3 * t + 5 from rfl]
  by_cases a : o < 4 <;> by_cases b : M (3 * c + 2) / 67108864 % 128 = 0 <;> by_cases c : 56 < y ∧ y < 72 <;>
    simp [a, b, c, c3, t1] at x t2 c4 ⊢ <;> omega

lemma St.Ok.up (ok : s.Ok) (h : s.Q < 1048576) {Q a} (U : Up M u s.Q s.cur.set a s.up) : Up M u Q s.cur.set a s.up := by
  have wf := ok.wf
  --> wf : WF (s.Q / 1048576) (s.cur :: s.up)
  rw [Nat.div_eq_of_lt h] at wf; generalize s.up = l, s.cur = r at *
  --> l : List Row;  r : Row;  U : Up M u s.Q r.set a l;  wf : WF 0 (r :: l)  ⊢ Up M u Q r.set a l
  induction l generalizing r u a with
  --> U : Up M u s.Q r.set a [];  wf : WF 0 [r]  ⊢ Up M u Q r.set a []
  | nil => exact U
  --> ih : ∀ {u : ℕ} {a : ℤ} (r : Row), Up M u s.Q r.set a l → WF 0 (r :: l) → Up M u Q r.set a l
  --> U : Up M u s.Q r.set a (r✝ :: l);  wf : WF 0 (r :: r✝ :: l)  ⊢ Up M u Q r.set a (r✝ :: l)
  | cons r l ih => rw [WF] at wf; simp at wf; simp only [Up, wf.1] at U ⊢; exact ⟨⟨U.1.1, U.1.2.1, ih _ U.1.2.2 wf.2⟩, nofun⟩

lemma ctl_start (k) (g : Good M t) (a : M (3 * t + 1) / 524288 % 8 = 7) (b : M (3 * t + 2) = 1024 * k) (l : k < 63 ∧ (k = 0 → t = 0))
    (h : ∀ j < k, St% j 1020 = .killed) : Ctl d ji jk tb tl t := by
  refine ⟨k, 0, _, by omega, g, nofun, h, start_ok, fun _ => ?_, .inl ⟨by rw [state_def, runs], by omega, ?_, 0, 0, 0, ?_, 64, ?_⟩⟩ <;>
    simp [*, show 1024 * k / 65536 = 0 by omega, g.1, start, wgt, Rows, RowAt, Up, Dn, blank, cells, St.q]

lemma move_spec (g : Good M t) (ok : s.Ok) (bo : border s.q = 0) (h : Rows M t s c u n) (lt : t < 1020) (i : o < 7)
    (f : Fld (M (3 * (t + 1) + 1)) (after s.q o) (oz s.q o) (y + dy o) r c u n) (hy : s.y + 64 = y ∧ 1 ≤ y ∧ y ≤ 125)
    (m : RowAt M (t + 1) (if o < 4 ∧ ¬s.cur.set then ⟨(s.cur.mark s.y (cd s.q o)).t, s.y + dy o - 1, true⟩ else s.cur.mark s.y (cd s.q o))) :
    Pos d ji jk tb tl (t + 1) (s.mov o) (if o < 4 then A N.rise (3 * (t + 1) + 4) (M (3 * (t + 1) + 2)) (M (3 * (t + 1) + 1)) u
      else A N.fall (3 * (t + 1) + 4) (M (3 * (t + 1) + 1)) n) := by
  obtain ⟨b, ⟨-, -, c3, -⟩, U, D⟩ := h
  --> b : c ≤ t ∧ u ≤ t ∧ n ≤ t;  c3 : s.cur.set = decide (M (3 * c + 2) / 67108864 % 128 ≠ 0)
  --> U : Up M u s.Q s.cur.set s.cur.a s.up;  D : Dn M n s.dn
  obtain ⟨-, -, -, -, w⟩ := word_eq (s.rw 0).1 i
  --> w : dy o ≤ 2 ∧ (o < 4 → 1 ≤ dy o)
  have e : 3 * c + 2 < 3 * (t + 1) + 4 ∧ 3 * u + 1 < 3 * (t + 1) + 4 ∧ 3 * n + 1 < 3 * (t + 1) + 4 ∧ 3 * n + 2 < 3 * (t + 1) + 4 ∧
    ((3 * (t + 1) + 4) / 3 - 1) % 1024 = t + 1 ∧ u ≤ t + 1 ∧ n ≤ t + 1 := by clear f; omega
  simp only [N.rise.eq, N.fall.eq, mem_eq, wr, f, e, if_true]
  have z (a) : RowAt M 0 ⟨0, a, false⟩ := by simp [RowAt, g.1, cells]
  have wf := ok.wf; have m4 := m.2.2.2; obtain ⟨Y, hY⟩ : ∃ Y, 64 = Y := ⟨_, rfl⟩
  --> wf : WF (s.Q / 1048576) (s.cur :: s.up)
  --> m4 : (if o < 4 ∧ ¬s.cur.set = true then { t := (s.cur.mark s.y (cd s.q o)).t, a := s.y + ↑(dy o) - 1, set := true } else s.cur.mark s.y (cd s.q o)).set = true → (if o < 4 ∧ ¬s.cur.set = true then { t := (s.cur.mark s.y (cd s.q o)).t, a := s.y + ↑(dy o) - 1, set := true } else s.cur.mark s.y (cd s.q o)).a = ↑(M (3 * (t + 1) + 2) / 67108864 % 128) - 65
  --> ⊢ (long)
  have q : s.Q < 262144 ∧ after s.q o = after s.Q o ∧ after s.Q o < 262144 ∨ 1048576 ≤ s.Q ∧ after s.q o = 262144 :=
    ok.q.imp (fun h => by simp [h, after_lt h.1 (h.2 ▸ bo)]) fun h => by simp [h, after]
  generalize after s.q o = a at *
  --> a : ℕ;  f : Fld (M (3 * (t + 1) + 1)) a (oz s.q o) (y + dy o) r c u n
  --> q : s.Q < 262144 ∧ a = after s.Q o ∧ after s.Q o < 262144 ∨ 1048576 ≤ s.Q ∧ a = 262144  ⊢ (long)
  replace q : min (nextq s.Q o 0) 262144 = a ∧ (a = 262144 ↔ ¬s.Q < 1048576) ∧ (¬o < 4 → min (nextq s.Q o 1 - 1048576) 262144 = a) ∧
      min (nextq s.Q o 1) 262144 = if o < 4 then if s.Q < 1048576 then a else min (s.Q - 1048576) 262144 else 262144 := by
    clear * - q; unfold nextq; split_ifs <;> and_intros <;> omega
  have V (Q) (h : 1048576 ≤ s.Q → Q = s.Q) : Up M u Q s.cur.set s.cur.a s.up := (lt_or_ge ..).elim (ok.up · U) (h · ▸ U)
  have V0 := V (nextq s.Q o 0) (by clear * -; unfold nextq; /-> ⊢ 1048576 ≤ s.Q → ((if s.Q < 1048576 then after s.Q o else s.Q % 1048576) + 1048576 * if o < 4 then s.Q / 1048576 - 0 else s.Q / 1048576 + 0) = s.Q -/ split_ifs <;> omega)
  --> V0 : Up M u (nextq s.Q o 0) s.cur.set s.cur.a s.up  ⊢ (long)
  by_cases x : o < 4
  --> x : o < 4  ⊢ (long)
  · have P : s.cur.set ∨ s.Q < 1048576 → ∀ R y k, RowAt M (t + 1) R → (s.cur.set → k = 0) → Rows M (t + 1)
        ⟨R :: s.dn, s.up.headD blank, s.up.tail, y, nextq s.Q o k, s.κ, s.W⟩ u (M (3 * u + 1) / 8796093022208 % 1024) (t + 1) := fun h R y k m j => by
      --> hy : s.y + 64 = ↑y✝ ∧ 1 ≤ y✝ ∧ y✝ ≤ 125
      --> f : Fld (M (3 * (t + 1) + 1)) a (oz s.q o) (y✝ + dy o) r c u n;  h : s.cur.set = true ∨ s.Q < 1048576
      --> R : Row;  y : ℤ;  k : ℕ;  m : RowAt M (t + 1) R;  j : s.cur.set = true → k = 0
      --> ⊢ Rows M (t + 1) { dn := R :: s.dn, cur := s.up.headD blank, up := s.up.tail, y := y, Q := nextq s.Q o k, κ := s.κ, W := s.W } u (M (3 * u + 1) / 8796093022208 % 1024) (t + 1)
      cases v : s.up <;> rw [v, Up] at V0
      --> V0 : u = 0;  v : s.up = []
      --> ⊢ Rows M (t + 1) { dn := R :: s.dn, cur := [].headD blank, up := [].tail, y := y, Q := nextq s.Q o k, κ := s.κ, W := s.W } u … (t + 1)
      · simp [Rows, Up, Dn, V0, g.1, z, blank, f, e, m, D]
      --> tail✝ : List Row
      --> V0 : (M (3 * u + 1) / 8796093022208 % 1024 ≤ u ∧ RowAt M u head✝ ∧ Up M (M (3 * u + 1) / 8796093022208 % 1024) (if s.cur.set = true then nextq s.Q o 0 else nextq s.Q o 0 - 1048576) head✝.set head✝.a tail✝) ∧ (s.cur.set = false → s.cur.a = ↑(M (3 * u + 1) / 8388608 % 128) - 65 ∧ M (3 * u + 1) % 524288 = min (nextq s.Q o 0 - 1048576) 262144)
      --> v : s.up = head✝ :: tail✝
      --> ⊢ Rows M (t + 1) { dn := R :: s.dn, cur := (head✝ :: tail✝).headD blank, up := (head✝ :: tail✝).tail, y := y, Q := nextq s.Q o k, κ := s.κ, W := s.W } u … (t + 1)
      have h : s.cur.set := h.elim id fun h => by rw [WF] at wf; simp [v, h] at wf; /-> h : s.Q < 1048576;  wf : s.cur.set = true ∧ WF (s.Q / 1048576) (head✝ :: tail✝)  ⊢ s.cur.set = true -/ exact wf.1
      simp only [h, if_true] at V0; /-> V0 : (… ∧ RowAt M u head✝ ∧ Up M … (nextq s.Q o 0) head✝.set head✝.a tail✝) ∧ (true = false → …) -/ simp [Rows, Dn, V0.1, j h, f, e, m, D, V0.1.1.trans]
    by_cases j : s.cur.set; swap; by_cases k : s.Q < 1048576
    --> j : ¬s.cur.set = true;  k : s.Q < 1048576  ⊢ (long)
    all_goals simp [j] at c3; simp [x, j] at m m4; simp only [St.mov, x, j, if_true, if_false, Bool.false_eq_true]
    --> c3 : M (3 * c + 2) / 67108864 % 128 = 0
    --> m : RowAt M (t + 1) { t := (s.cur.mark s.y (cd s.q o)).t, a := s.y + ↑(dy o) - 1, set := true }
    --> m4 : s.y + ↑(dy o) - 1 = ↑(M (3 * (t + 1) + 2)) / 67108864 % 128 - 65  ⊢ (long)
    · rw [if_pos k]; refine ⟨_, _, _, P (.inr k) _ _ _ m (by simp [j]), Y, ?_⟩
      simp only [St.q, q, x, k, not_true, if_true, if_false, one_ne_zero, show 64 + (y + dy o) - M (3 * (t + 1) + 2) / 67108864 % 128 = Y by clear * - m4 hy hY; omega]
      --> ⊢ True ∧ Y < 256 ∧ (1 ≤ Y → 0 + 64 = ↑Y)
      simp [← hY]
    --> k : ¬s.Q < 1048576;  c3 : M (3 * c + 2) / 67108864 % 128 = 0
    --> m : RowAt M (t + 1) { t := (s.cur.mark s.y (cd s.q o)).t, a := s.y + ↑(dy o) - 1, set := true }
    --> m4 : s.y + ↑(dy o) - 1 = ↑(M (3 * (t + 1) + 2)) / 67108864 % 128 - 65  ⊢ (long)
    · rw [if_neg k]; rcases v : s.up with _ | ⟨R, L⟩ <;> simp [v, Up, j, WF, k] at U wf
      --> R : Row;  L : List Row;  v : s.up = R :: L
      --> U : (M (3 * u + 1) / 8796093022208 % 1024 ≤ u ∧ RowAt M u R ∧ Up M (M (3 * u + 1) / 8796093022208 % 1024) (s.Q - 1048576) R.set R.a L) ∧ s.cur.a = ↑(M (3 * u + 1)) / 8388608 % 128 - 65 ∧ M (3 * u + 1) % 524288 = min (s.Q - 1048576) 262144
      --> wf : if R.set = true then WF (s.Q / 1048576 - 1) L else if s.Q / 1048576 - 1 = 0 then L = [] else WF (s.Q / 1048576 - 1 - 1) L
      --> ⊢ (long)
      have q1 : nextq s.Q o 1 = s.Q - 1048576 := by clear * - k x; unfold nextq; split_ifs; /-> ⊢ s.Q % 1048576 + 1048576 * (s.Q / 1048576 - 1) = s.Q - 1048576 -/ omega
      refine ⟨t + 1, u, n, by simp [Rows, Up, q1, U.1, e, m, D], M (3 * u + 1) / 8388608 % 128 + (y + dy o) - 66, ?_⟩
      simp [St.q, q, x, k, c3, U.2, show M (3 * (t + 1) + 2) / 67108864 % 128 = y + dy o by clear * - m4 hy; omega]; clear * - U hy i; have := (word_eq (s.rw 0).1 i).2.2.2.2.1; /-> this : dy o ≤ 2  ⊢ (long) -/ exact ⟨by ring, by omega⟩
    --> j : s.cur.set = true;  c3 : ¬M (3 * c + 2) / 67108864 % 128 = 0
    --> m : RowAt M (t + 1) (s.cur.mark s.y (cd s.q o))
    --> m4 : s.cur.a = ↑(M (3 * (t + 1) + 2)) / 67108864 % 128 - 65  ⊢ (long)
    · refine ⟨_, _, _, P (.inl j) _ _ _ m (by simp), 64 + (y + dy o) - M (3 * (t + 1) + 2) / 67108864 % 128, ?_⟩
      simp [St.q, q, ite_eq_iff (b := 1), c3]; clear * - hy m4; have : dy o ≤ 2 := (by unfold dy; split_ifs <;> simp); /-> ⊢ 64 + (y + dy o) - M (3 * (t + 1) + 2) / 67108864 % 128 < 256 ∧ (1 ≤ 64 + (y + dy o) - M (3 * (t + 1) + 2) / 67108864 % 128 → s.y + ↑(dy o) - 1 - s.cur.a + 64 = ↑(64 + (y + dy o) - M (3 * (t + 1) + 2) / 67108864 % 128)) -/ omega
  --> x : ¬o < 4  ⊢ (long)
  have V1 := V (nextq s.Q o 1 - 1048576) (by clear * - x; unfold nextq; /-> ⊢ 1048576 ≤ s.Q → ((if s.Q < 1048576 then after s.Q o else s.Q % 1048576) + 1048576 * if o < 4 then s.Q / 1048576 - 1 else s.Q / 1048576 + 1) - 1048576 = s.Q -/ split_ifs <;> omega)
  --> V1 : Up M u (nextq s.Q o 1 - 1048576) s.cur.set s.cur.a s.up  ⊢ (long)
  simp [x] at m; rw [add_comm _ (ite (n = 0) ..), show 537133056 = 262144 + 8388608 * Y by subst hY; /-> m : RowAt M (t + 1) (s.cur.mark s.y (cd s.q o))  ⊢ 537133056 = 262144 + 8388608 * 64 -/ norm_num]
  --> m : RowAt M (t + 1) (s.cur.mark s.y (cd s.q o))  ⊢ (long)
  rcases v : s.dn with _ | ⟨R, L⟩ <;> rw [v, Dn] at D
  --> D : n = 0;  v : s.dn = []  ⊢ (long)
  · refine ⟨0, t + 1, 0, ?_, Y, ?_⟩ <;> simp [St.mov, x, v, blank, Rows, Up, Dn, f, z, e, m, V1, D, St.q, q]
    --> ⊢ RowAt M (t + 1) (s.cur.mark s.y (cd (min s.Q 262144) o)) ∧ s.y + ↑(dy o) - 1 = ↑y + ↑(dy o) - 65
    exact ⟨m, by linarith only [hy.1]⟩; /-> ⊢ Y < 256 ∧ (1 ≤ Y → 64 = ↑Y) -/ simp [← hY]
  --> R : Row;  L : List Row
  --> D : n ≠ 0 ∧ M (3 * n + 1) / 9007199254740992 % 1024 ≤ n ∧ RowAt M n R ∧ Dn M (M (3 * n + 1) / 9007199254740992 % 1024) L
  --> v : s.dn = R :: L  ⊢ (long)
  have j := ok.dn R (by simp [v]); have := D.2.2.1.2.2.2 j
  --> j : R.set = true;  this : R.a = ↑(M (3 * n + 2) / 67108864 % 128) - 65  ⊢ (long)
  refine ⟨n, t + 1, M (3 * n + 1) / 9007199254740992 % 1024, ?_, y + dy o + M (3 * n + 2) / 67108864 % 128 - 66, ?_⟩ <;>
    simp [St.mov, x, v, j, Rows, Up, f, e, m, V0, D, D.2.1.trans, St.q, q]
  --> ⊢ RowAt M (t + 1) (s.cur.mark s.y (cd (min s.Q 262144) o))
  exact m; have := (word_eq (s.rw 0).1 i).2.2.2.2.1; rename_i h; clear * - this h hy; /-> h : R.a = ↑(M (3 * n + 2) / 67108864 % 128) - 65;  this : dy o ≤ 2  ⊢ (long) -/ and_intros <;> omega

lemma visit_spec {e b} (g : Good M t) (lt : t < 1020) (h : Run d ji jk tb tl t s e b) (v) : A N.visit (3 * t + 4) b e v = HALT ∨ ∃ y c u n : ℕ,
    A N.visit (3 * t + 4) b e v = word s.q (out s.q (s.r ji) (v % 1600)) + 8388608 * y + 1073741824 * s.r ji + 8589934592 * c + 8796093022208 * u + 9007199254740992 * n ∧
    (s.y + 64 = y ∧ 1 ≤ y ∧ y ≤ 125) ∧ s.r ji % 3 = s.m ∧ Rows M t s c u n := by
  obtain ⟨-, k, c, u, n, R, y, hw, hy⟩ := h
  --> k : b / 65536 % 1024 ≤ t ∧ M (3 * (b / 65536 % 1024) + 2) / 137438953472 = s.κ;  c u n : ℕ
  --> R : Rows M t s c u n;  y : ℕ
  --> hw : (if e / 524288 % 8 < 4 then N.rise d (N.hit ji) (N.control d ji jk) tb tl (3 * t + 4) b e (e / 8796093022208 % 1024) else if e / 524288 % 8 < 7 then N.fall d (N.hit ji) (N.control d ji jk) tb tl (3 * t + 4) e (e / 9007199254740992 % 1024) else 537029226) = s.q + 8388608 * y + 8589934592 * c + 8796093022208 * u + 9007199254740992 * n
  --> hy : y < 256 ∧ (1 ≤ y → s.y + 64 = ↑y)
  have l := R.1; have lq := (s.rw ji).1
  --> l : c ≤ t ∧ u ≤ t ∧ n ≤ t;  lq : s.q ≤ 262144
  rw [N.visit.eq]; beta_reduce; extract_lets w Y m r f
  --> w Y m r f : ℕ
  --> ⊢ (if m = 3 then 16777216000000000000 else 524288 * (w / 524288) + (1073741824 * r + (if v % 1600 < f % 4096 then f / 4096 else f / 274877906944) % 67108864)) = 16777216000000000000 ∨ ∃ y c u n, (if m = 3 then 16777216000000000000 else 524288 * (w / 524288) + (1073741824 * r + (if v % 1600 < f % 4096 then f / 4096 else f / 274877906944) % 67108864)) = … ∧ …
  change w = _ at hw; clear_value w
  --> hw : w = s.q + 8388608 * y + 8589934592 * c + 8796093022208 * u + 9007199254740992 * n
  have F : w % 524288 = s.q ∧ Y = y ∧ w / 8589934592 % 1024 = c ∧ 3 * c + 2 < 3 * t + 4 ∧ 3 * (b / 65536 % 1024) + 2 < 3 * t + 4 := by and_intros <;> omega
  by_cases z : m = 3; /-> z : m = 3 -/ exact .inl (if_pos z)
  --> z : ¬m = 3
  have a : m = s.m ∧ 1 ≤ y ∧ y ≤ 125 := by
    simp only [m, F, wr_lt, mem_eq] at z ⊢; clear k F hw f r m Y
    --> z : ¬(if 56 < y ∧ y < 72 then M (3 * c + 2) / 8589934592 * PY y / 268435456 else if y < 1 ∨ 125 < y then 3 else N.chain d (N.hit ji) (N.control d ji jk) tb tl (3 * t + 4) c (y - 0)) % 4 = 3
    --> ⊢ (if 56 < y ∧ y < 72 then M (3 * c + 2) / 8589934592 * PY y / 268435456 else if y < 1 ∨ 125 < y then 3 else N.chain d (N.hit ji) (N.control d ji jk) tb tl (3 * t + 4) c (y - 0)) % 4 = s.m ∧ 1 ≤ y ∧ y ≤ 125
    split_ifs at z ⊢; swap; /-> h✝¹ : ¬(56 < y ∧ y < 72);  h✝ : y < 1 ∨ 125 < y;  z : ¬3 % 4 = 3  ⊢ 3 % 4 = s.m ∧ 1 ≤ y ∧ y ≤ 125 -/ omega
    --> h✝ : 56 < y ∧ y < 72;  z : ¬M (3 * c + 2) / 8589934592 * PY y / 268435456 % 4 = 3
    --> ⊢ M (3 * c + 2) / 8589934592 * PY y / 268435456 % 4 = s.m ∧ 1 ≤ y ∧ y ≤ 125
    all_goals refine ⟨?_, by omega⟩
    --> ⊢ M (3 * c + 2) / 8589934592 * PY y / 268435456 % 4 = s.m
    · rw [show 268435456 = 4 ^ (y - 57) * PY y by rw [PY, ← pow_add]; rw [show y - 57 + min (71 - y) 14 = 14 by omega]; /-> ⊢ 268435456 = 4 ^ 14 -/ rfl,
        Nat.mul_div_mul_right _ _ (by simp [PY]), R.2.1.2.1, (cells_spec ..).2 _ (by omega)]
      --> ⊢ s.cur.t (↑(y - 57) - 7) % 4 = s.m
      exact congrArg (s.cur.t · % 4) (by omega)
    --> h✝¹ : ¬(56 < y ∧ y < 72);  h✝ : ¬(y < 1 ∨ 125 < y)
    --> z : ¬N.chain d (N.hit ji) (N.control d ji jk) tb tl (3 * t + 4) c (y - 0) % 4 = 3
    --> ⊢ N.chain d (N.hit ji) (N.control d ji jk) tb tl (3 * t + 4) c (y - 0) % 4 = s.m
    · rw [chain_spec _ (g.le l.1) (by omega), St.m, R.2.1.1, hy.2 (by omega)]; /-> ⊢ tal M c ↑(y - 0) % 4 = tal M c ↑y % 4 -/ rfl
  have b : min s.m 2 = s.m := by have := a.1 ▸ z; clear * - this; unfold St.m at *; /-> this : ¬s.cur.t s.y % 4 = 3  ⊢ min (s.cur.t s.y % 4) 2 = s.cur.t s.y % 4 -/ omega
  have e : r = s.r ji := by simp only [r, F, wr_lt, mem_eq, k, a, St.r, row, b]
  refine .inr ⟨y, c, u, n, ?_, ⟨hy.2 a.2.1, a.2⟩, (row_mod ..).trans b, R⟩
  --> ⊢ (if m = 3 then 16777216000000000000 else 524288 * (w / 524288) + (1073741824 * r + (if v % 1600 < f % 4096 then f / 4096 else f / 274877906944) % 67108864)) = word s.q (out s.q (s.r ji) (v % 1600)) + 8388608 * y + 1073741824 * s.r ji + 8589934592 * c + 8796093022208 * u + 9007199254740992 * n
  simp only [z, if_false, f, e, F, alias_eq (s.rw ji)]; clear * - hw lq; /-> ⊢ 524288 * (w / 524288) + (1073741824 * s.r ji + …) = word s.q (out s.q (s.r ji) (v % 1600)) + 8388608 * y + 1073741824 * s.r ji + 8589934592 * c + 8796093022208 * u + 9007199254740992 * n -/ omega

lemma ratio_eq {x q z} (f : Fld x q o z r c u n) : (ratio x 0 / ratio x 1 : ℝ) =
    if r = 4 then (11258999068426240 / UI q : ℝ) else rt (if o % 8 = 7 then q else 257 + q - dq (o % 8)) r (o % 8) := by
  by_cases h : r = 4 <;> simp [ratio, f, h, rt]

variable [Fact Facts] (ll : tl ≤ 63)
include ll
lemma Ctl.step (h : Ctl d ji jk tb tl t) (lt : t < 1020) : Halt d ji jk tb tl (M (3 * t + 5)) ∨ Ctl d ji jk tb tl (t + 1) := by
  obtain ⟨k, τ, s, hb, g, hd, hk, ok, hw, h⟩ := h
  --> k τ : ℕ;  s : St
  --> hb : M (3 * t + 2) < 16777216000000000000 ∧ M (3 * t + 2) % 65536 = 1024 * k + τ ∧ τ ≤ t ∧ k < 63
  --> g : Good M t
  --> hd : τ % 6 ≠ 0 → M (3 * t) / 1600 = randint (lane d (tb + k)) (τ / 6) 16777216000000000000 / 1600 ^ (τ % 6)
  --> hk : ∀ j < k, St% j 1020 = Res.killed;  ok : s.Ok;  hw : k = 0 → wgt d ji jk tb tl t = s.W
  --> h : St% k τ = Res.run s ∧ Run d ji jk tb tl t s (M (3 * t + 1)) (M (3 * t + 2)) ∨ St% k τ = Res.wait s (M (3 * t + 2) / 65536) ∧ 65536 ≤ M (3 * t + 2) ∧ At d ji jk tb tl t s
  have I : (3 * t + 4) / 3 - 1 = t ∧ M (3 * t + 2) % 1024 = τ ∧ M (3 * t + 2) / 1024 % 64 = k ∧ τ / 6 < 16384 ∧ 8000 + τ < 16384 ∧
    (1024 * k + τ) / 1024 = k ∧ (1024 * k + τ) % 1024 = τ ∧ ¬3 * t + 5 < 3 ∧ ¬3 * t + 4 < 3 := by clear hd; omega
  have h3 : M (3 * t + 3) = randint (lane d (tb + k)) (τ / 6) HALT / 1600 ^ (τ % 6) := by
    rw [mem_def]; by_cases h : τ % 6 = 0 <;> simp [wr, hb.1.not_ge, I, h, hd, randint_lane]
  replace hd (h : (τ + 1) % 6 ≠ 0) : M (3 * t + 3) / 1600 = randint (lane d (tb + k)) ((τ + 1) / 6) HALT / 1600 ^ ((τ + 1) % 6) := by
    simp only [h3, show (τ + 1) / 6 = τ / 6 ∧ (τ + 1) % 6 = τ % 6 + 1 by clear * - h; omega, pow_succ, Nat.div_div_eq_div_mul]
  have h4 := @mem_def d ji jk tb tl (3 * t + 4)
  simp [wr, (h3.trans_lt ((Nat.div_le_self ..).trans_lt (randint_lt _ _ (by simp)))).not_ge, N.record.eq] at h4
  --> h4 : M (3 * t + 4) = if 3 * t + 4 < 3 then 7864320 * ((3 * t + 4) % 2) else if M (3 * t + 1) / 524288 % 8 = 7 ∧ 65536 ≤ M (3 * t + 2) then N.forced (3 * t + 4) (M (3 * t + 1)) (M (3 * t + 2)) else N.visit d (N.hit ji) (N.control d ji jk) tb tl (3 * t + 4) (M (3 * t + 2)) (M (3 * t + 1)) (M (3 * t + 3))
  have nx := state_succ ji jk (lane d (tb + k)) τ
  --> nx : St% k (τ + 1) = next ji jk (St% k τ) (digit (lane d (tb + k)) τ) (randint (lane d (tb + k)) (8000 + τ) (Res.rng ji jk (St% k τ)))
  rw [digit, ← h3] at nx; clear h3
  --> nx : St% k (τ + 1) = next ji jk (St% k τ) (M (3 * t + 3) % 1600) …
  have lτ := hb.2.2.1.trans_lt lt
  --> lτ : τ < 1020
  have G {q o z r c u n} (f : Fld (M (3 * t + 4)) q o z r c u n) (l : c ≤ t) : Good M (t + 1) :=
    ⟨g.1, fun j h => (Nat.of_le_succ h).elim (g.2 j) (by rintro rfl; /-> q o z r c u n : ℕ;  f : Fld (M (3 * t + 4)) q o z r c u n;  l : c ≤ t;  h : t.succ ≤ t + 1  ⊢ M (3 * t.succ + 1) / 8589934592 % 1024 ≤ t.succ - 1 -/ exact f.2.2.2.2.2.2.2.2.1.trans_le l)⟩
  have W {q o z r c u n x} (f : Fld (M (3 * t + 4)) q o z r c u n) (a : 196608 ≤ q → x = 1)
      (b : q < 196608 → x = (ratio (M (3 * t + 4)) 0 / ratio (M (3 * t + 4)) 1 : ℝ)) (z : k = 0) : wgt d ji jk tb tl (t + 1) = s.W * x := by
    rw [← hw z, wgt, prod_range_succ, f.2.1, wgt]; split; rw [a ‹_›]; /-> h✝ : ¬196608 ≤ q  ⊢ (∏ x ∈ range t, if 196608 ≤ M (3 * x + 4) % 524288 then 1 else ↑(ratio (M (3 * x + 4)) 0) / ↑(ratio (M (3 * x + 4)) 1)) * (↑(ratio (M (3 * t + 4)) 0) / ↑(ratio (M (3 * t + 4)) 1)) = (∏ x ∈ range t, if 196608 ≤ M (3 * x + 4) % 524288 then 1 else ↑(ratio (M (3 * x + 4)) 0) / ↑(ratio (M (3 * x + 4)) 1)) * x -/ rw [b (not_le.1 ‹_›)]
  have kill (g : Good M (t + 1)) (a : M (3 * t + 4) / 524288 % 8 = 7) (b : St% k (τ + 1) = .killed)
      (h : M (3 * t + 5) = if k + 1 < tl then 1024 * (k + 1) else HALT + 1024 * (k + 1)) : Halt d ji jk tb tl (M (3 * t + 5)) ∨ Ctl d ji jk tb tl (t + 1) := by
    have b := Nat.forall_lt_succ_right.2 ⟨hk, state_stay b lτ⟩
    --> b : ∀ m < k + 1, St% m 1020 = Res.killed
    split at h; /-> h✝ : k + 1 < tl;  h : M (3 * t + 5) = 1024 * (k + 1) -/ exacts [.inr (ctl_start _ g a h (by omega) b), .inl ⟨by omega, fun j _ => b j (by omega), fun _ => by omega⟩]
  have mv {s o} {y c u n : ℕ} (r) (nx : St% k (τ + 1) = .run (St.mov s o)) (ok : s.Ok) (bo : border s.q = 0) (R : Rows M t s c u n) (i : o < 7)
      (hy : s.y + 64 = y ∧ 1 ≤ y ∧ y ≤ 125) (m : s.m = 0 ∨ code o % 4 = 0)
      (e : M (3 * t + 4) = word s.q o + 8388608 * y + 1073741824 * r + 8589934592 * c + 8796093022208 * u + 9007199254740992 * n)
      (v) (hv : r < 4 ∧ v = M (3 * t + 2) / 65536 % 1024 ∨ r = 4 ∧ v = t) (κ : v ≤ t ∧ M (3 * v + 2) / 137438953472 = s.κ)
      (w : Fld (M (3 * t + 4)) (after s.q o) (oz s.q o) (y + dy o) r c u n → k = 0 → wgt d ji jk tb tl (t + 1) = s.W) : Ctl d ji jk tb tl (t + 1) := by
    clear I h h4
    have f := @fld (M (3 * t + 4)) (after s.q o) (oz s.q o) (y + dy o) r c u n (by have := word_eq (s.rw 0).1 i; have := R.1; omega)
    --> f : Fld (M (3 * t + 4)) (after s.q o) (oz s.q o) (y + dy o) r c u n
    obtain ⟨a, b⟩ := mark_spec R f i hy (m.imp id fun _ => by unfold cd; split <;> trivial) (L := 1024 * k + τ + 65536 * v) (by clear f; omega) (by clear f; /-> ⊢ (if r < 4 then M (3 * t + 2) % 67108864 else M (3 * t + 2) % 65536 + 65536 * t) = 1024 * k + τ + 65536 * v -/ split <;> omega)
    --> a : M (3 * t + 5) < 16777216000000000000 ∧ M (3 * t + 5) % 67108864 = 1024 * k + τ + 65536 * v + 1
    --> b : RowAt M (t + 1) (if o < 4 ∧ ¬s.cur.set = true then { t := (s.cur.mark s.y (cd s.q o)).t, a := s.y + ↑(dy o) - 1, set := true } else s.cur.mark s.y (cd s.q o))
    refine ⟨k, τ + 1, _, by rw [show 3 * (t + 1) + 2 = 3 * t + 5 from rfl]; clear f; omega, G f R.1.1, hd, hk, ok.mov bo o, (s.mov_eq o).2.1 ▸ w f, .inl ⟨nx, ?_⟩⟩
    --> ⊢ Run d ji jk tb tl (t + 1) (s.mov o) (M (3 * (t + 1) + 1)) (M (3 * (t + 1) + 2))
    have := move_spec g ok bo R lt i f hy b
    --> this : Pos d ji jk tb tl (t + 1) (s.mov o) (if o < 4 then N.rise d (N.hit ji) (N.control d ji jk) tb tl (3 * (t + 1) + 4) (M (3 * (t + 1) + 2)) (M (3 * (t + 1) + 1)) u else N.fall d (N.hit ji) (N.control d ji jk) tb tl (3 * (t + 1) + 4) (M (3 * (t + 1) + 1)) n)
    change Fld (M (3 * (t + 1) + 1)) .. at f
    simpa [Run, f, word_eq (s.rw 0).1 i, i, i.ne, show M (3 * (t + 1) + 2) / 65536 % 1024 = v by change M (3 * t + 5) / _ % _ = _; clear f; omega, κ, s.mov_eq, κ.1.trans]
  obtain ⟨e, r⟩ | ⟨e, nz, A'⟩ := h <;> simp only [e, next, Res.rng] at nx
  --> e : St% k τ = Res.run s;  r : Run d ji jk tb tl t s (M (3 * t + 1)) (M (3 * t + 2))
  · rw [if_neg r.1] at h4
    --> h4 : M (3 * t + 4) = if 3 * t + 4 < 3 then 7864320 * ((3 * t + 4) % 2) else …
    obtain h | ⟨y, c, u, n, h, hy, m, R⟩ := visit_spec g lt r (M (3 * t + 3)) <;> replace h := h4.trans h
    --> h : M (3 * t + 4) = 16777216000000000000
    · exact .inl (.succ (h ▸ halt_stuck))
    --> y c u n : ℕ;  hy : s.y + 64 = ↑y ∧ 1 ≤ y ∧ y ≤ 125;  m : s.r ji % 3 = s.m;  R : Rows M t s c u n
    --> h : M (3 * t + 4) = word s.q (out s.q (s.r ji) (M (3 * t + 3) % 1600)) + 8388608 * y + 1073741824 * s.r ji + 8589934592 * c + 8796093022208 * u + 9007199254740992 * n
    clear h4; generalize eo : out _ _ _ = o at h nx
    --> o : ℕ;  eo : out s.q (s.r ji) (M (3 * t + 3) % 1600) = o
    --> h : M (3 * t + 4) = word s.q o + 8388608 * y + 1073741824 * s.r ji + 8589934592 * c + 8796093022208 * u + 9007199254740992 * n
    --> nx : St% k (τ + 1) = if o < 7 then Res.run ((s.set s.Q s.κ (rt s.q (s.r ji) o)).mov o) else if o = 7 then evt (s.set s.Q s.κ (rt s.q (s.r ji) o)) (ctl ji jk s.κ s.q (s.r ji) (randint (lane d (tb + k)) (8000 + τ) (crng ji jk s.κ s.q))) else if border s.q = 0 then Res.killed else Res.stuck
    have p := s.rw ji; have O := out_ok p eo; have l := R.1
    --> p : Rw s.q (s.r ji)
    --> O : o < 8 → border s.q = 0 ∧ rate s.q (s.r ji) o ≠ 0 ∧ (196608 ≤ s.q → rt s.q (s.r ji) o = 1)
    --> l : c ≤ t ∧ u ≤ t ∧ n ≤ t
    have h5 := @mem_def d ji jk tb tl (3 * t + 5)
    have r4 : s.r ji < 4 := by omega
    rcases lt_trichotomy o 7 with i | rfl | i
    --> i : o < 7
    · obtain ⟨a, b, c⟩ := O i.step
      --> R : Rows M t s c✝ u n
      --> h : M (3 * t + 4) = … + 8589934592 * c✝ + 8796093022208 * u + 9007199254740992 * n
      --> l : c✝ ≤ t ∧ u ≤ t ∧ n ≤ t;  a : border s.q = 0;  b : rate s.q (s.r ji) o ≠ 0
      --> c : 196608 ≤ s.q → rt s.q (s.r ji) o = 1
      refine .inr (mv _ (nx.trans (if_pos i)) (ok.set (.inl rfl) ..) a R i hy ((rate_star b i).2.imp m.symm.trans id) h _ (.inl ⟨r4, rfl⟩) r.2.1 fun f => ?_)
      --> f : Fld (M (3 * t + 4)) (after (s.set s.Q s.κ (rt s.q (s.r ji) o)).q o) (oz (s.set s.Q s.κ (rt s.q (s.r ji) o)).q o) (y + dy o) (s.r ji) c✝ u n
      --> ⊢ k = 0 → wgt d ji jk tb tl (t + 1) = (s.set s.Q s.κ (rt s.q (s.r ji) o)).W
      change Fld _ (after s.q o) (oz s.q o) .. at f
      --> f : Fld (M (3 * t + 4)) (after s.q o) (oz s.q o) (y + dy o) (s.r ji) c✝ u n
      have : (196608 ≤ after s.q o → 196608 ≤ s.q) ∧ (after s.q o < 196608 → 257 + after s.q o - dq o = s.q) := by
        have := fun l => (after_ok l a o).1; have := border_zero.1 a; clear f h5; unfold after at *; split_ifs at * <;> omega
      exact W f (c ∘ this.1) fun l => by simp [ratio_eq f, r4.ne, word_eq p.1 i, i.ne, this.2 l]
    --> eo : out s.q (s.r ji) (M (3 * t + 3) % 1600) = 7
    --> h : M (3 * t + 4) = word s.q 7 + 8388608 * y + 1073741824 * s.r ji + 8589934592 * c + 8796093022208 * u + 9007199254740992 * n
    --> nx : St% k (τ + 1) = if 7 < 7 then Res.run ((s.set s.Q s.κ (rt s.q (s.r ji) 7)).mov 7) else if 7 = 7 then evt (s.set s.Q s.κ (rt s.q (s.r ji) 7)) … else …
    --> O : 7 < 8 → border s.q = 0 ∧ rate s.q (s.r ji) 7 ≠ 0 ∧ (196608 ≤ s.q → rt s.q (s.r ji) 7 = 1)
    · have f := @fld (M (3 * t + 4)) s.q 7 y (s.r ji) c u n (by simp [word] at h; /-> h : M (3 * t + 4) = 3670016 + s.q + 8388608 * y + 1073741824 * s.r ji + 8589934592 * c + 8796093022208 * u + 9007199254740992 * n  ⊢ (s.q < 524288 ∧ 7 < 16 ∧ y < 128 ∧ s.r ji < 8 ∧ c < 1024 ∧ u < 1024 ∧ n < 1024) ∧ M (3 * t + 4) = s.q + 524288 * 7 + 8388608 * y + 1073741824 * s.r ji + 8589934592 * c + 8796093022208 * u + 9007199254740992 * n -/ omega)
      --> f : Fld (M (3 * t + 4)) s.q 7 y (s.r ji) c u n
      simp [wr, f] at h5; simp only [N.event.eq, f, hb, I, control_eq, randint_lane, mem_eq, wr_lt (show 3 * (M (3 * t + 2) / 65536 % 1024) + 2 < 3 * t + 5 by linarith [r.2.1.1]), r.2.1] at h5
      generalize ctl _ _ _ _ _ _ = C at h5 nx
      --> C : ℕ
      --> h5 : M (3 * t + 5) = if False then 7864320 * ((3 * t + 5) % 2) else if (if 7 = 15 then 0 else C) ≠ 0 then if (if 7 = 15 then 0 else C) < 35184372088832 then 1024 * k + τ + 1 + 65536 * if 7 = 15 then 0 else C else 16777216000000000000 else if s.q + 524288 * 7 = 7864321 then 16777216000000000000 else if k + 1 < tl then 1024 * (k + 1) else 16777216000000000000 + 1024 * (k + 1)
      --> nx : St% k (τ + 1) = if 7 < 7 then … else if 7 = 7 then evt (s.set s.Q s.κ (rt s.q (s.r ji) 7)) C else …
      simp [evt, show s.q ≠ 4194305 by clear * - p; omega] at h5 nx
      --> h5 : M (3 * t + 5) = if C = 0 then … else if C < 35184372088832 then 1024 * k + τ + 1 + 65536 * C else 16777216000000000000
      --> nx : St% k (τ + 1) = if C = 0 then Res.killed else Res.wait (s.set s.Q s.κ (rt s.q (s.r ji) 7)) C
      split at h5; swap; split at h5
      --> h✝¹ : ¬C = 0;  h✝ : C < 35184372088832;  h5 : M (3 * t + 5) = 1024 * k + τ + 1 + 65536 * C
      · refine .inr ⟨k, τ + 1, _, ?_, G f l.1, hd, hk, ok.set (.inl rfl) s.κ _, W f (O (by simp)).2.2 (by simp [ratio_eq f, r4.ne]),
          .inr ⟨nx.trans ((if_neg ‹_›).trans (congrArg _ ?_)), ?_, ok.take eo, _, _, _, _, _, f, hy, m, l.imp .step (.imp .step .step), R.2⟩⟩
        --> ⊢ M (3 * (t + 1) + 2) < 16777216000000000000 ∧ M (3 * (t + 1) + 2) % 65536 = 1024 * k + (τ + 1) ∧ τ + 1 ≤ t + 1 ∧ k < 63
        all_goals rw [show 3 * (t + 1) + 2 = 3 * t + 5 from rfl]; clear f; omega
      --> h✝¹ : ¬C = 0;  h✝ : ¬C < 35184372088832;  h5 : M (3 * t + 5) = 16777216000000000000
      · exact .inl (h5 ▸ halt_stuck)
      --> h✝ : C = 0
      --> h5 : M (3 * t + 5) = if k + 1 < tl then 1024 * (k + 1) else 16777216000000000000 + 1024 * (k + 1)
      exact kill (G f l.1) f.2.2.1 (nx.trans (if_pos ‹_›)) h5
    --> i : 7 < o
    have b : border s.q ≤ 1 := by unfold border; /-> ⊢ (if s.q < 262144 ∧ (s.q % 256 = 0 ∨ s.q % 256 = 255 ∨ s.q % 65536 < 256 ∨ 65280 ≤ s.q % 65536) then 1 else 0) ≤ 1 -/ split <;> simp
    have f := @fld (M (3 * t + 4)) (border s.q) 15 y (s.r ji) c u n (by simp [word, i.ne', i.not_gt] at h; /-> h : M (3 * t + 4) = 7864320 + border s.q + 8388608 * y + 1073741824 * s.r ji + 8589934592 * c + 8796093022208 * u + 9007199254740992 * n  ⊢ (border s.q < 524288 ∧ 15 < 16 ∧ y < 128 ∧ s.r ji < 8 ∧ c < 1024 ∧ u < 1024 ∧ n < 1024) ∧ M (3 * t + 4) = border s.q + 524288 * 15 + 8388608 * y + 1073741824 * s.r ji + 8589934592 * c + 8796093022208 * u + 9007199254740992 * n -/ omega)
    --> f : Fld (M (3 * t + 4)) (border s.q) 15 y (s.r ji) c u n
    simp [wr, f] at h5; simp only [N.event.eq, f, hb, I, if_true, ne_self_iff_false, if_false, i.ne', i.not_gt, add_comm (border _)] at h5 nx
    --> h5 : M (3 * t + 5) = if 524288 * 15 + border s.q = 7864321 then 16777216000000000000 else if k + 1 < tl then 1024 * (k + 1) else 16777216000000000000 + 1024 * (k + 1)
    --> nx : St% k (τ + 1) = if border s.q = 0 then Res.killed else Res.stuck
    split at h5; /-> h✝ : 524288 * 15 + border s.q = 7864321;  h5 : M (3 * t + 5) = 16777216000000000000 -/ exact .inl (h5 ▸ halt_stuck)
    --> h✝ : ¬524288 * 15 + border s.q = 7864321
    --> h5 : M (3 * t + 5) = if k + 1 < tl then 1024 * (k + 1) else 16777216000000000000 + 1024 * (k + 1)
    exact kill (G f l.1) f.2.2.1 (nx.trans (if_pos (by clear f; omega))) h5
  --> e : St% k τ = Res.wait s (M (3 * t + 2) / 65536);  nz : 65536 ≤ M (3 * t + 2)
  --> A' : At d ji jk tb tl t s
  --> nx : St% k (τ + 1) = if M (3 * t + 2) / 65536 % 8 = 7 then Res.done s (M (3 * t + 2) / 65536 / 8) else if border (M (3 * t + 2) / 65536 % 2097152 / 8) = 0 then Res.run ((s.set (M (3 * t + 2) / 65536 % 2097152 / 8) (M (3 * t + 2) / 65536 / 2097152) (11258999068426240 / ↑(UI (after (M (3 * t + 2) / 65536 % 2097152 / 8) (M (3 * t + 2) / 65536 % 8))))).mov (M (3 * t + 2) / 65536 % 8)) else Res.stuck
  have ⟨lq, y, r, c, u, n, f, hy, m, R⟩ := A'
  --> lq : s.Q < 262144;  y r c u n : ℕ;  f : Fld (M (3 * t + 1)) s.q 7 y r c u n
  --> hy : s.y + 64 = ↑y ∧ 1 ≤ y ∧ y ≤ 125;  m : r % 3 = s.m;  R : Rows M t s c u n
  simp only [f, nz, N.forced.eq, I, m, Nat.reduceMod, if_false, and_self, if_true, FW, CODE_eq, Nat.mod_mod_of_dvd _ (show 8 ∣ 2097152 by simp)] at h4; clear f
  generalize eq : M (3 * t + 2) / 65536 % 2097152 / 8 = q, M (3 * t + 2) / 65536 % 8 = o at h4 nx
  --> q o : ℕ;  eq : M (3 * t + 2) / 65536 % 2097152 / 8 = q
  --> nx : St% k (τ + 1) = if o = 7 then … else if border q = 0 then Res.run ((s.set q (M (3 * t + 2) / 65536 / 2097152) (11258999068426240 / ↑(UI (after q o)))).mov o) else Res.stuck
  have l : q < 262144 := by omega
  obtain ⟨a, h⟩ | ⟨-, h⟩ := ite_eq_iff.1 h4.symm <;> clear h4
  --> a : s.m < (if o < 7 ∧ border q = 0 then word q o + 4294967296 * if code o % 4 = 0 then 3 else 1 else 0) / 4294967296
  --> h : 4294967296 + ((if o < 7 ∧ border q = 0 then word q o + 4294967296 * if code o % 4 = 0 then 3 else 1 else 0) % 4294967296 + 8388608 * y) + (8589934592 * c + 8796093022208 * u + 9007199254740992 * n) = M (3 * t + 4)
  · split at a; swap; /-> h✝ : ¬(o < 7 ∧ border q = 0);  a : s.m < 0 / 4294967296 -/ simp at a
    --> h✝ : o < 7 ∧ border q = 0
    --> a : s.m < (word q o + 4294967296 * if code o % 4 = 0 then 3 else 1) / 4294967296
    rename_i b; rw [if_pos b] at h; rw [if_neg b.1.ne, if_pos b.2] at nx
    --> nx : St% k (τ + 1) = …
    --> h : 4294967296 + ((word q o + …) % 4294967296 + 8388608 * y) + … = M (3 * t + 4)
    --> b : o < 7 ∧ border q = 0
    have w := word_eq l.le b.1; have z := (after_ok l b.2 o).1
    --> w : word q o = after q o + 524288 * oz q o + 8388608 * dy o ∧ after q o < 524288 ∧ oz q o < 16 ∧ oz q o % 8 = o ∧ dy o ≤ 2 ∧ (o < 4 → 1 ≤ dy o)
    --> z : after q o / 65536 = q / 65536
    have Q (κ x) : (s.set q κ x).q = q := min_eq_left l.le
    refine .inr (mv (c := c) (u := u) (n := n) 4 nx (ok.set (.inr ⟨l, lq⟩) ..) (by rw [Q, b.2]) ⟨R.1, R.2.1, ok.up (by omega) R.2.2.1, R.2.2.2⟩ b.1 hy
      (show s.m = 0 ∨ _ by split at a <;> omega) (by rw [Q]; omega) t (by simp) ⟨le_rfl, (Nat.div_div_eq_div_mul _ 65536 2097152).symm⟩ fun f => ?_)
    --> f : Fld (M (3 * t + 4)) (after (s.set q (M (3 * t + 2) / 65536 / 2097152) (11258999068426240 / ↑(UI (after q o)))).q o) (oz (s.set q (M (3 * t + 2) / 65536 / 2097152) (11258999068426240 / ↑(UI (after q o)))).q o) (y + dy o) 4 c u n
    --> ⊢ k = 0 → wgt d ji jk tb tl (t + 1) = (s.set q (M (3 * t + 2) / 65536 / 2097152) (11258999068426240 / ↑(UI (after q o)))).W
    rw [Q] at f
    --> f : Fld (M (3 * t + 4)) (after q o) (oz q o) (y + dy o) 4 c u n
    exact W f (fun h => by simp [((@UU_ok _ (after q o) (by omega)).2.2.resolve_left (by omega)).2.2.resolve_left h.not_gt]) (by simp [ratio_eq f])
  --> h : (if o = 7 ∧ M (3 * t + 2) / 524288 < 36864 then 16777216000000000000 + M (3 * t + 2) % 65536 + 65536 * t + 67108864 * (M (3 * t + 2) / 524288) else 16777216000000000000) = M (3 * t + 4)
  refine .inl (.succ (h ▸ ?_)); clear h eq; split; swap; /-> h✝ : ¬(o = 7 ∧ M (3 * t + 2) / 524288 < 36864)  ⊢ Halt d ji jk tb tl 16777216000000000000 -/ exact halt_stuck
  --> h✝ : o = 7 ∧ M (3 * t + 2) / 524288 < 36864
  --> ⊢ Halt d ji jk tb tl (16777216000000000000 + M (3 * t + 2) % 65536 + 65536 * t + 67108864 * (M (3 * t + 2) / 524288))
  rename_i a; rw [Halt, Fin', show (HALT + _ + _ + _) / 1024 % 64 = k by omega]
  --> a : o = 7 ∧ M (3 * t + 2) / 524288 < 36864  ⊢ (long)
  exact ⟨by omega, hk, fun _ => ⟨M (3 * t + 2) / 65536 / 8, t, s, by simp only [Nat.add_assoc, Nat.add_sub_cancel_left, Nat.div_div_eq_div_mul]; clear * - lt; omega, by omega, by omega, state_stay (nx.trans (if_pos a.1)) lτ, g, ok, A', hw⟩⟩

theorem fin_spec {nt} (l : nt ≤ 1020) : Fin' d ji jk tb tl (N.fin d ji jk tb tl nt) := by
  simp only [N.fin.eq, mem_eq]
  --> ⊢ Fin' d ji jk tb tl (M (3 * nt + 2))
  suffices Halt d ji jk tb tl (M (3 * nt + 2)) ∨ Ctl d ji jk tb tl nt by
    --> this : Halt d ji jk tb tl (M (3 * nt + 2)) ∨ Ctl d ji jk tb tl nt
    obtain h | ⟨k, τ, _, _, -, -, h, -⟩ := this
    --> h : Halt d ji jk tb tl (M (3 * nt + 2))
    exacts [h.2, ⟨fun j _ => h j (by omega), fun _ => by omega⟩]
  induction nt with
  --> t : ℕ;  ih : t ≤ 1020 → Halt d ji jk tb tl (M (3 * t + 2)) ∨ Ctl d ji jk tb tl t;  l : t + 1 ≤ 1020
  --> ⊢ Halt d ji jk tb tl (M (3 * (t + 1) + 2)) ∨ Ctl d ji jk tb tl (t + 1)
  | succ t ih => exact (ih (by omega)).elim (.inl ·.succ.succ.succ) (·.step ll l)
  | zero =>
    --> l : 0 ≤ 1020  ⊢ Halt d ji jk tb tl (M (3 * 0 + 2)) ∨ Ctl d ji jk tb tl 0
    have a : M 0 = 0 := by rw [mem_def]; simp [wr]
    have b : M 1 = 7864320 := by rw [mem_def]; simp [wr, a]
    have c : M 2 = 0 := by rw [mem_def]; simp [wr, b]
    exact .inr (ctl_start 0 ⟨⟨b, c⟩, by simp [b]⟩ (by simp [b]) c (by simp) (by simp))

omit ll [Fact Facts]

lemma whole_eq : N.whole d ji jk tb tl t 0 / N.whole d ji jk tb tl t 1 = wgt d ji jk tb tl t := by
  have f (f : ℕ → ℕ) (n) : ∏ j ∈ range n, quad (f (4 * j + 1)) (f (4 * j + 2)) (f (4 * j + 3)) (f (4 * j + 4)) = ∏ j ∈ range (4 * n), (f (j + 1) : ℝ) := by
    induction n; rfl; /-> a✝ : ∏ j ∈ range n✝, quad (f (4 * j + 1)) (f (4 * j + 2)) (f (4 * j + 3)) (f (4 * j + 4)) = ∏ j ∈ range (4 * n✝), ↑(f (j + 1))  ⊢ ∏ j ∈ range (n✝ + 1), … = ∏ j ∈ range (4 * (n✝ + 1)), ↑(f (j + 1)) -/ simp_all [quad, mul_add, prod_range_succ, mul_assoc]
  simp only [N.whole.eq, fun k => f (N.rat d ji jk tb tl t · k), ← prod_div_distrib]
  --> ⊢ ∏ x ∈ range (4 * (t / 4 + 1)), ↑(N.rat d ji jk tb tl t (x + 1) 0) / ↑(N.rat d ji jk tb tl t (x + 1) 1) = wgt d ji jk tb tl t
  refine (prod_subset_one_on_sdiff (range_mono (by omega)) ?_ fun j m => ?_).symm
  --> ⊢ ∀ x ∈ range (4 * (t / 4 + 1)) \ range t, … = 1
  · simp +contextual [N.rat.eq]
  --> j : ℕ;  m : j ∈ range t
  --> ⊢ (if 196608 ≤ M (3 * j + 4) % 524288 then 1 else ↑(ratio (M (3 * j + 4)) 0) / ↑(ratio (M (3 * j + 4)) 1)) = ↑(N.rat d ji jk tb tl t (j + 1) 0) / ↑(N.rat d ji jk tb tl t (j + 1) 1)
  simp at m; simp [N.rat.eq, m, m.not_ge, mem_eq, mul_add]; /-> m : j < t  ⊢ … = (if 196608 ≤ M (3 * j + 3 + 1) % 524288 then 1 else ↑(ratio (M (3 * j + 3 + 1)) 0)) / if 196608 ≤ M (3 * j + 3 + 1) % 524288 then 1 else ↑(ratio (M (3 * j + 3 + 1)) 1) -/ split <;> simp

variable (g : Good (Mem d ji jk tb tl) t) (ok : s.Ok) (h : At d ji jk tb tl t s) (lt : t ≤ 1020)
include g ok h lt
lemma At.rt (i) (l : i < 1000) : ∃ p n Y : ℕ, A group.RT t i = p + 1024 * n + 1048576 * Y ∧ (p < 1024 ∧ n < 1024) ∧ Good M p ∧
    ∀ x, s.top (vec i x) = tal M p (x + Y - 131072) := by
  obtain ⟨q, y, _, c, u, _, fa, hy, -, ln, ls⟩ := h
  --> q : s.Q < 262144;  y c u : ℕ;  fa : Fld (M (3 * t + 1)) s.q 7 y w✝¹ c u w✝
  --> hy : s.y + 64 = ↑y ∧ 1 ≤ y ∧ y ≤ 125;  ln : c ≤ t ∧ u ≤ t ∧ w✝ ≤ t
  --> ls : RowAt M c s.cur ∧ Up M u s.Q s.cur.set s.cur.a s.up ∧ Dn M w✝ s.dn
  have n (l k x) (h : k < 0) : above l (vec k x) = 0 := by
    induction l generalizing k x with
    --> l : i < 1000  ⊢ above [] (vec k x) = 0
    | nil => rfl
    | cons r l ih =>
      --> r : Row;  ih : ∀ (k x : ℤ), k < 0 → above l (vec k x) = 0  ⊢ above (r :: l) (vec k x) = 0
      rw [above]; split <;> simp [rowc, show lev (vec k x) ≠ 0 by sites]
      --> h✝ : r.set = true  ⊢ sh (above l) (-vec 1 r.a) (vec k x) = 0
      exact (congrArg (above l) (by sites)).trans (ih (k - 1) (x - r.a) (by omega))
  have v (r l k x) : above (r :: l) (vec k x) = (if k = 0 then r.t x else 0) + if r.set then above l (vec (k - 1) (x - r.a)) else 0 := by
    rw [above]; split <;> simp [rowc, lev, vec, sh]; /-> h✝ : r.set = true  ⊢ above l (k - x + (r.a - 1), x + -r.a) = above l (k - 1 - (x - r.a), x - r.a) -/ ring_nf
  suffices ∃ (p n Y : ℕ) (r l : _), A group.RT t i = p + 1024 * n + 1048576 * Y ∧
      (p ≤ t ∧ n ≤ t ∧ 131072 ≤ Y + 64 * i) ∧ (RowAt M p r ∧ Up M n s.Q r.set r.a l) ∧ WF 0 (r :: l) ∧
      ∀ k ≥ 0, ∀ x, s.top (vec (i + k) x) = above (r :: l) (vec k (x + Y - 131136)) by
    --> this : ∃ p n Y r l, group.RT d (N.hit ji) (N.control d ji jk) tb tl t i = p + 1024 * n + 1048576 * Y ∧ (p ≤ t ∧ n ≤ t ∧ 131072 ≤ Y + 64 * i) ∧ (RowAt M p r ∧ Up M n s.Q r.set r.a l) ∧ WF 0 (r :: l) ∧ ∀ k ≥ 0, ∀ (x : ℤ), s.top (vec (↑i + k) x) = above (r :: l) (vec k (x + ↑Y - 131136))
    obtain ⟨p, m, Y, r, l, a, b, c, -, e⟩ := this
    --> fa : Fld (M (3 * t + 1)) s.q 7 y w✝¹ c✝ u w✝;  ln : c✝ ≤ t ∧ u ≤ t ∧ w✝ ≤ t
    --> ls : RowAt M c✝ s.cur ∧ Up M u s.Q s.cur.set s.cur.a s.up ∧ Dn M w✝ s.dn;  p m Y : ℕ;  r : Row
    --> l : List Row;  a : group.RT d (N.hit ji) (N.control d ji jk) tb tl t i = p + 1024 * m + 1048576 * Y
    --> b : p ≤ t ∧ m ≤ t ∧ 131072 ≤ Y + 64 * i;  c : RowAt M p r ∧ Up M m s.Q r.set r.a l
    --> e : ∀ k ≥ 0, ∀ (x : ℤ), s.top (vec (↑i + k) x) = above (r :: l) (vec k (x + ↑Y - 131136))
    refine ⟨p, m, Y, a, by omega, g.le (by omega), fun x => (e 0 le_rfl x).trans ?_⟩
    --> x : ℤ  ⊢ above (r :: l) (vec 0 (x + ↑Y - 131136)) = tal M p (x + ↑Y - 131072)
    simp [v, n, c.1.1]; /-> ⊢ tal M p (x + ↑Y - 131136 + 64) = tal M p (x + ↑Y - 131072) -/ ring_nf
  --> ⊢ ∃ p n Y r l, … ∧ (p ≤ t ∧ n ≤ t ∧ 131072 ≤ Y + 64 * i) ∧ (RowAt M p r ∧ Up M n s.Q r.set r.a l) ∧ WF 0 (r :: l) ∧ ∀ k ≥ 0, ∀ (x : ℤ), s.top (vec (↑i + k) x) = above (r :: l) (vec k (x + ↑Y - 131136))
  induction i with
  | zero =>
    --> l : 0 < 1000
    --> ⊢ ∃ p n Y r l, group.RT d (N.hit ji) (N.control d ji jk) tb tl t 0 = p + 1024 * n + 1048576 * Y ∧ (p ≤ t ∧ n ≤ t ∧ 131072 ≤ Y + 64 * 0) ∧ … ∧ WF 0 (r :: l) ∧ ∀ k ≥ 0, ∀ (x : ℤ), s.top (vec (↑0 + k) x) = …
    refine ⟨c, u, 131072 + y, _, _, ?_, ?_, ⟨ls.1, ls.2.1⟩, (by omega : s.Q / 1048576 = 0) ▸ ok.wf, fun k _ x => congrArg (above _) (by sites)⟩
    --> ⊢ group.RT d (N.hit ji) (N.control d ji jk) tb tl t 0 = c + 1024 * u + 1048576 * (131072 + y)
    · rw [N.RT.eq]; simp [mem_eq, fa]; /-> ⊢ M (3 * t + 1) / 8589934592 % 1048576 = c + 1024 * u -/ omega
    --> ⊢ c ≤ t ∧ u ≤ t ∧ 131072 ≤ 131072 + y + 64 * 0
    · omega
  | succ i ih =>
    --> ih : i < 1000 → ∃ p n Y r l, group.RT d (N.hit ji) (N.control d ji jk) tb tl t i = p + 1024 * n + 1048576 * Y ∧ (p ≤ t ∧ n ≤ t ∧ 131072 ≤ Y + 64 * i) ∧ (RowAt M p r ∧ Up M n s.Q r.set r.a l) ∧ WF 0 (r :: l) ∧ ∀ k ≥ 0, ∀ (x : ℤ), s.top (vec (↑i + k) x) = above (r :: l) (vec k (x + ↑Y - 131136))
    --> l : i + 1 < 1000
    --> ⊢ ∃ p n Y r l, group.RT d (N.hit ji) (N.control d ji jk) tb tl t (i + 1) = p + 1024 * n + 1048576 * Y ∧ (p ≤ t ∧ n ≤ t ∧ 131072 ≤ Y + 64 * (i + 1)) ∧ … ∧ WF 0 (r :: l) ∧ ∀ k ≥ 0, ∀ (x : ℤ), s.top (vec (↑(i + 1) + k) x) = …
    clear fa ls ln
    obtain ⟨p, m, Y, r, l, a, b, ⟨⟨-, -, c2, c3⟩, c⟩, w, e⟩ := ih (by omega)
    --> p m Y : ℕ;  r : Row;  l : List Row
    --> a : group.RT d (N.hit ji) (N.control d ji jk) tb tl t i = p + 1024 * m + 1048576 * Y
    --> b : p ≤ t ∧ m ≤ t ∧ 131072 ≤ Y + 64 * i;  c : Up M m s.Q r.set r.a l
    --> c2 : r.set = decide (M (3 * p + 2) / 67108864 % 128 ≠ 0)
    --> c3 : r.set = true → r.a = ↑(M (3 * p + 2) / 67108864 % 128) - 65;  w : WF 0 (r :: l)
    --> e : ∀ k ≥ 0, ∀ (x : ℤ), s.top (vec (↑i + k) x) = above (r :: l) (vec k (x + ↑Y - 131136))
    clear ih
    have f : M (3 * m + 1) / 8796093022208 % 1024 ≤ m ∧ let r := l.headD blank
        (RowAt M m r ∧ Up M (M (3 * m + 1) / 8796093022208 % 1024) s.Q r.set r.a l.tail) ∧ WF 0 (r :: l.tail) := by
      cases l <;> rw [Up] at c
      --> l : i + 1 < 1000;  c : m = 0;  w : WF 0 [r]
      --> e : ∀ k ≥ 0, ∀ (x : ℤ), s.top (vec (↑i + k) x) = above [r] (vec k (x + ↑Y - 131136))
      --> ⊢ … ∧ let r := [].headD blank; (RowAt M m r ∧ Up M … s.Q r.set r.a [].tail) ∧ WF 0 (r :: [].tail)
      · subst c; /-> c : ℕ;  a : group.RT d (N.hit ji) (N.control d ji jk) tb tl t i = p + 1024 * 0 + 1048576 * Y;  b : p ≤ t ∧ 0 ≤ t ∧ 131072 ≤ Y + 64 * i  ⊢ M (3 * 0 + 1) / 8796093022208 % 1024 ≤ 0 ∧ let r := [].headD blank; (RowAt M 0 r ∧ Up M (M (3 * 0 + 1) / 8796093022208 % 1024) s.Q r.set r.a [].tail) ∧ WF 0 (r :: [].tail) -/ simp [g.1, RowAt, cells, blank, Up, WF]
      --> l : i + 1 < 1000
      --> c : (M (3 * m + 1) / 8796093022208 % 1024 ≤ m ∧ RowAt M m head✝ ∧ Up M (M (3 * m + 1) / 8796093022208 % 1024) (if r.set = true then s.Q else s.Q - 1048576) head✝.set head✝.a tail✝) ∧ (r.set = false → r.a = ↑(M (3 * m + 1) / 8388608 % 128) - 65 ∧ M (3 * m + 1) % 524288 = min (s.Q - 1048576) 262144)
      --> w : WF 0 (r :: head✝ :: tail✝)
      --> e : ∀ k ≥ 0, ∀ (x : ℤ), s.top (vec (↑i + k) x) = above (r :: head✝ :: tail✝) (vec k (x + ↑Y - 131136))
      --> ⊢ … ∧ let r := (head✝ :: tail✝).headD blank; (RowAt M m r ∧ Up M … s.Q r.set r.a (head✝ :: tail✝).tail) ∧ WF 0 (r :: (head✝ :: tail✝).tail)
      rw [WF] at w; simp at w; /-> w : r.set = true ∧ WF 0 (head✝ :: tail✝) -/ simpa [w] using c.1
    refine ⟨m, _, 65 + Y - M (3 * p + 2) / 67108864 % 128, _, _, ?_, ?_, f.2.1, f.2.2, fun k z x => ?_⟩
    --> ⊢ … = m + 1024 * (M (3 * m + 1) / 8796093022208 % 1024) + 1048576 * (65 + Y - M (3 * p + 2) / 67108864 % 128)
    · rw [N.RT.eq]; simp only [Nat.add_sub_cancel, wr_lt (lt_add_one i)]
      generalize group.RT _ _ _ _ _ _ i = w at *
      --> w : ℕ;  a : w = p + 1024 * m + 1048576 * Y  ⊢ (long)
      simp [mem_eq, show w / 1024 % 1024 = m ∧ w % 1024 = p ∧ w / 1048576 = Y by omega]
    --> ⊢ m ≤ t ∧ M (3 * m + 1) / 8796093022208 % 1024 ≤ t ∧ 131072 ≤ 65 + Y - M (3 * p + 2) / 67108864 % 128 + 64 * (i + 1)
    · have := f.1; /-> this : M (3 * m + 1) / 8796093022208 % 1024 ≤ m -/ omega
    --> k : ℤ;  z : k ≥ 0;  x : ℤ
    --> ⊢ s.top (vec (↑(i + 1) + k) x) = above (l.headD blank :: l.tail) (vec k (x + ↑(65 + Y - M (3 * p + 2) / 67108864 % 128) - 131136))
    rw [Nat.cast_succ, add_assoc, e _ (by omega), v, if_neg (by omega), zero_add]
    --> ⊢ (if r.set = true then above l (vec (1 + k - 1) (x + ↑Y - 131136 - r.a)) else 0) = …
    cases l; /-> l : i + 1 < 1000;  c : Up M m s.Q r.set r.a [];  w : WF 0 [r];  e : ∀ k ≥ 0, ∀ (x : ℤ), s.top (vec (↑i + k) x) = above [r] (vec k (x + ↑Y - 131136));  f : … ∧ let r := [].headD blank; (RowAt M m r ∧ Up M … s.Q r.set r.a [].tail) ∧ WF 0 (r :: [].tail)  ⊢ (if r.set = true then above [] … else 0) = above ([].headD blank :: [].tail) … -/ simp [above, blank, rowc]
    --> l : i + 1 < 1000;  c : Up M m s.Q r.set r.a (head✝ :: tail✝);  w : WF 0 (r :: head✝ :: tail✝)
    --> e : ∀ k ≥ 0, ∀ (x : ℤ), s.top (vec (↑i + k) x) = above (r :: head✝ :: tail✝) (vec k (x + ↑Y - 131136))
    --> f : … ∧ let r := (head✝ :: tail✝).headD blank; (RowAt M m r ∧ Up M … s.Q r.set r.a (head✝ :: tail✝).tail) ∧ WF 0 (r :: (head✝ :: tail✝).tail)
    --> ⊢ (if r.set = true then above (head✝ :: tail✝) … else 0) = above ((head✝ :: tail✝).headD blank :: (head✝ :: tail✝).tail) …
    rw [WF] at w; simp at w
    --> w : r.set = true ∧ WF 0 (head✝ :: tail✝)
    rw [if_pos w.1, c3 w.1]; /-> ⊢ above (head✝ :: tail✝) (vec (1 + k - 1) (x + ↑Y - 131136 - (↑(M (3 * p + 2) / 67108864 % 128) - 65))) = … -/ exact congrArg (above _) (by sites)

lemma At.scan (ki x cap)
    (l : x < 65536 ∧ 106 ≤ x / 256 + N.ng ki ∧ cap < 128) : Scanned (sh s.top (back ki)) (pt x) cap (N.scan d ji jk tb tl ki t x cap) := by
  obtain ⟨p, n, Y, a, b, g, c⟩ := h.rt g ok lt (x / 256 + N.ng ki - 106) (by simp only [ng_eq]; /-> ⊢ x / 256 + max (106 - keyz ki / 256 - LOW) 1 - 106 < 1000 -/ omega)
  --> p n Y : ℕ
  --> a : group.RT d (N.hit ji) (N.control d ji jk) tb tl t (x / 256 + N.ng ki - 106) = p + 1024 * n + 1048576 * Y
  --> b : p < 1024 ∧ n < 1024;  g : Good M p
  --> c : ∀ (x_1 : ℤ), s.top (vec (↑(x / 256 + N.ng ki - 106)) x_1) = tal M p (x_1 + ↑Y - 131072)
  rw [N.scan.eq]; beta_reduce; extract_lets r y _ sb sc
  --> r y sb sc : ℕ
  --> ⊢ Scanned (sh s.top (back ki)) (pt x) cap (if sc % 1024 = 0 then sc else N.deep2 d ji jk tb tl y sc (sc % 1024))
  replace a : r = p + 1024 * n + 1048576 * Y := a
  have hy : y = Y + x % 256 + N.ng ki / 2 := by omega
  let J (q k w : ℕ) := Good M q ∧ w + tal M q (y - 131178) = tal M p (y - 131178) ∧ (min cap 1 ≤ k ∧ k ≤ cap) ∧
    ∀ j : ℕ, 0 < j → j < k → tal M p (y - 131178 + j) % 4 = tal M q (y - 131178 + j) % 4
  have f {q k w} (h : J q k w) : let u := (131178 + HT (M (3 * q + 1) / 524288 % 2048) % 256 - y) * min (HT (M (3 * q + 1) / 524288 % 2048) / 256 % 4) 1
      J (M (3 * q + 1) / 8589934592 % 1024) (min k (if u = 0 then 128 else u)) (w + HT (M (3 * q + 1) / 524288 % 2048) / 256 * if 131178 + HT (M (3 * q + 1) / 524288 % 2048) % 256 = y then 1 else 0) := by
    obtain ⟨g, a, b, c⟩ := h
    --> h : At d ji jk tb tl t s;  g : Good M q;  a : w + tal M q (↑y - 131178) = tal M p (↑y - 131178)
    --> b : min cap 1 ≤ k ∧ k ≤ cap
    --> c : ∀ (j : ℕ), 0 < j → j < k → tal M p (↑y - 131178 + ↑j) % 4 = tal M q (↑y - 131178 + ↑j) % 4
    simp only [g.tal] at a c
    --> a : w + (tal M (M (3 * q + 1) / 8589934592 % 1024) (↑y - 131178) + HT (M (3 * q + 1) / 524288 % 2048) / 256 * if ↑(HT (M (3 * q + 1) / 524288 % 2048) % 256) = ↑y - 131178 then 1 else 0) = tal M p (↑y - 131178)
    --> c : ∀ (j : ℕ), 0 < j → j < k → tal M p (↑y - 131178 + ↑j) % 4 = (tal M (M (3 * q + 1) / 8589934592 % 1024) (↑y - 131178 + ↑j) + HT (M (3 * q + 1) / 524288 % 2048) / 256 * if ↑(HT (M (3 * q + 1) / 524288 % 2048) % 256) = ↑y - 131178 + ↑j then 1 else 0) % 4
    refine ⟨g.four.1, ?_⟩
    rw [← a]; clear * - b c
    generalize HT (M (3 * q + 1) / 524288 % 2048) / 256 = v at *
    --> v : ℕ;  c : ∀ (j : ℕ), 0 < j → j < k → tal M p (↑y - 131178 + ↑j) % 4 = (… + v * …) % 4  ⊢ (long)
    refine ⟨by split_ifs <;> omega, by split <;> omega, fun j x z => ?_⟩
    --> j : ℕ;  x : 0 < j
    --> z : j < min k (if (131178 + HT (M (3 * q + 1) / 524288 % 2048) % 256 - y) * min (v % 4) 1 = 0 then 128 else (131178 + HT (M (3 * q + 1) / 524288 % 2048) % 256 - y) * min (v % 4) 1)
    --> ⊢ tal M p (↑y - 131178 + ↑j) % 4 = tal M (M (3 * q + 1) / 8589934592 % 1024) (↑y - 131178 + ↑j) % 4
    rw [c j x (by omega)]
    --> ⊢ (… + v * if ↑(HT (M (3 * q + 1) / 524288 % 2048) % 256) = ↑y - 131178 + ↑j then 1 else 0) % 4 = tal M (M (3 * q + 1) / 8589934592 % 1024) (↑y - 131178 + ↑j) % 4
    obtain h | h : v % 4 = 0 ∨ min (v % 4) 1 = 1 := by omega
    · split <;> omega
    · rw [h] at z; /-> z : j < min k (if … * 1 = 0 then 128 else … * 1) -/ split_ifs at z ⊢ <;> omega
  let I (s) := J (s % 1024) (s / 1024 % 128) (s / 131072)
  have i {q k w} (h : J (q % 1024) k w) : I (q % 1024 + 1024 * k + 131072 * w) := by
    have := h.2.2.1.2.trans_lt l.2.2
    --> this : k < 128
    unfold I; /-> ⊢ J ((q % 1024 + 1024 * k + 131072 * w) % 1024) ((q % 1024 + 1024 * k + 131072 * w) / 1024 % 128) ((q % 1024 + 1024 * k + 131072 * w) / 131072) -/ convert h using 1 <;> clear * - this <;> omega
  have h (x) (h : I x) : I (N.hop2 d ji jk tb tl y x) ∧ N.hop2 d ji jk tb tl y x % 1024 ≤ x % 1024 - 1 := by
    simp only [N.hop2.eq, mem_eq, show ∀ a b c, (a % 1024 + 1024 * b + 131072 * c) % 1024 = a % 1024 by clear * -; omega]
    exact ⟨i (f (f (f (f h)))), h.1.four.2.2.2.2.2.2.2.trans (by omega)⟩
  have D {x} (j : I x) := loop_spec j h (congrFun₂ N.H2.eq _ _)
  --> D : ∀ {x : ℕ}, I x → ∀ (j : ℕ), I (group.H2 (N.hop2 d ji jk tb tl y) x j) ∧ group.H2 (N.hop2 d ji jk tb tl y) x j % 1024 ≤ x % 1024 - j
  have i1 := (h _ (@i r cap 0 (by rw [show r % 1024 = p by omega]; simp [J, g]))).1
  --> i1 : I (N.hop2 d ji jk tb tl y (r % 1024 + 1024 * cap + 131072 * 0))
  rw [mul_zero, add_zero] at i1
  --> i1 : I (N.hop2 d ji jk tb tl y (r % 1024 + 1024 * cap))
  have i2 : I sb := by unfold sb; split; /-> h✝ : sa✝ % 1024 = 0  ⊢ I sa✝ -/ exacts [i1, (h _ i1).1]
  have i3 : I sc := by simp only [sc, N.deep2.eq]; split; /-> h✝ : sb % 1024 = 0  ⊢ I sb -/ exacts [i2, (D i2 3).1]
  suffices z : ∀ w, I w → w % 1024 = 0 → Scanned (sh s.top (back ki)) (pt x) cap w by
    --> z : ∀ (w : ℕ), I w → w % 1024 = 0 → Scanned (sh s.top (back ki)) (pt x) cap w
    simp only [N.deep2.eq]; split; /-> h✝ : sc % 1024 = 0  ⊢ Scanned (sh s.top (back ki)) (pt x) cap sc -/ exacts [z _ i3 ‹_›, (D i3 (sc % 1024)).elim fun a b => z _ a (by omega)]
  intro w ⟨_, a1, a2, a3⟩ z
  --> w : ℕ;  left✝ : Good M (w % 1024)
  --> a1 : w / 131072 + tal M (w % 1024) (↑y - 131178) = tal M p (↑y - 131178)
  --> a2 : min cap 1 ≤ w / 1024 % 128 ∧ w / 1024 % 128 ≤ cap
  --> a3 : ∀ (j : ℕ), 0 < j → j < w / 1024 % 128 → tal M p (↑y - 131178 + ↑j) % 4 = tal M (w % 1024) (↑y - 131178 + ↑j) % 4
  --> z : w % 1024 = 0
  simp only [z, tal_zero, add_zero] at a1 a3
  --> a1 : w / 131072 = tal M p (↑y - 131178)
  --> a3 : ∀ (j : ℕ), 0 < j → j < w / 1024 % 128 → tal M p (↑y - 131178 + ↑j) % 4 = 0 % 4
  have e (j) : sh s.top (back ki) (pt x + vec 0 j) = tal M p (y - 131178 + j) :=
    .trans (.trans (congrArg s.top (by unfold back; sites)) (c (y - 106 + j - Y))) (congrArg _ (by ring))
  exact ⟨by simpa [a1, vec, Prod.mk_zero_zero] using (e 0).symm, a2, by simpa only [e]⟩

end RW

end
end

section -- Mass

/-! How the key is chosen at the last site: each key has at least its share of the range. -/
open Finset Problem Numerics Chance
set_option maxHeartbeats 400000
noncomputable section
namespace RW

lemma sum_cum (n) (f : ℕ → ℕ) (g : ℕ → ℝ) :
    ∑ v ∈ range (∑ j ∈ range n, f j), g v = ∑ j ∈ range n, ∑ x ∈ range (f j), g (∑ i ∈ range j, f i + x) := by
  induction n <;> simp [sum_range_succ, sum_range_add, *]

/-- The state, before the item `i`, of a scan that will stop at `j`. -/
def sv (f : ℕ → ℕ) (j x i : ℕ) : ℕ := if j < i then j else 65536 + (∑ k ∈ Ico i j, f k + x)
lemma sv_spec {f j x n} (h : x < f j) (l : j < n ∧ n < 65536) (i) : let s := sv f j x
    ((s i < 65536 ∨ n ≤ i) ∧ ∀ k, s (i + k) = s i) ∨ ¬(s i < 65536 ∨ n ≤ i) ∧ (if s i - 65536 < f i then i else s i - f i) = s (i + 1) := by
  obtain g | rfl | g := lt_trichotomy j i
  --> g : j < i
  · exact .inl (by simp [sv, g, Nat.lt_add_right]; /-> ⊢ j < 65536 ∨ n ≤ i -/ omega)
  --> ⊢ let s := sv f j x; ((s j < 65536 ∨ n ≤ j) ∧ ∀ (k : ℕ), s (j + k) = s j) ∨ ¬(s j < 65536 ∨ n ≤ j) ∧ (if s j - 65536 < f j then j else s j - f j) = s (j + 1)
  · exact .inr (by simp [sv, h, l])
  --> g : i < j
  exact .inr (by simp only [sv, sum_eq_sum_Ico_succ_bot g]; /-> ⊢ ¬((if j < i then j else 65536 + (f i + ∑ k ∈ Ico (i + 1) j, f k + x)) < 65536 ∨ n ≤ i) ∧ (if (if j < i then j else 65536 + (f i + ∑ k ∈ Ico (i + 1) j, f k + x)) - 65536 < f i then i else (if j < i then j else 65536 + (f i + ∑ k ∈ Ico (i + 1) j, f k + x)) - f i) = if j < i + 1 then j else 65536 + (∑ k ∈ Ico (i + 1) j, f k + x) -/ split_ifs <;> omega)

lemma hunt_spec {j x w a s c f} (e : f = fun j => md w (ku (a + ZK j) (s + ZK j)) c) (h : x < f j) (l : j < 36864) (n i) :
    hunt n i (sv f j x i) w a s c = sv f j x (i + 2 ^ n) := by
  have g := sv_spec h ⟨l, by simp⟩
  --> g : ∀ (i : ℕ), have s := sv f j x; ((s i < 65536 ∨ 36864 ≤ i) ∧ ∀ (k : ℕ), s (i + k) = s i) ∨ ¬(s i < 65536 ∨ 36864 ≤ i) ∧ (if s i - 65536 < f i then i else s i - f i) = s (i + 1)
  generalize sv f j x = u at g; subst e
  --> u : ℕ → ℕ;  h : x < (fun j => md w (ku (a + ZK j) (s + ZK j)) c) j
  --> g : ∀ (i : ℕ), have s_1 := u; ((s_1 i < 65536 ∨ 36864 ≤ i) ∧ ∀ (k : ℕ), s_1 (i + k) = s_1 i) ∨ ¬(s_1 i < 65536 ∨ 36864 ≤ i) ∧ (if s_1 i - 65536 < (fun j => md w (ku (a + ZK j) (s + ZK j)) c) i then i else s_1 i - (fun j => md w (ku (a + ZK j) (s + ZK j)) c) i) = s_1 (i + 1)
  --> ⊢ hunt n i (u i) w a s c = u (i + 2 ^ n)
  induction n generalizing i with rw [hunt]
  --> ⊢ (if u i < 65536 ∨ 36864 ≤ i then u i else if 0 = 0 then if u i - 65536 < md w (ku (a + ZK i) (s + ZK i)) c then i else u i - md w (ku (a + ZK i) (s + ZK i)) c else hunt (0 - 1) (i + P2 (0 - 1)) (hunt (0 - 1) i (u i) w a s c) w a s c) = u (i + 2 ^ 0)
  | zero => obtain g | g := g i <;> simp [g]
  --> ih : ∀ (i : ℕ), hunt n i (u i) w a s c = u (i + 2 ^ n)
  --> ⊢ (if u i < 65536 ∨ 36864 ≤ i then u i else if n + 1 = 0 then if u i - 65536 < md w (ku (a + ZK i) (s + ZK i)) c then i else u i - md w (ku (a + ZK i) (s + ZK i)) c else hunt (n + 1 - 1) (i + P2 (n + 1 - 1)) (hunt (n + 1 - 1) i (u i) w a s c) w a s c) = u (i + 2 ^ (n + 1))
  | succ n ih => obtain g | g := g i; simp [g]; simp [g.1, ih]; /-> g : ¬(u i < 65536 ∨ 36864 ≤ i) ∧ (if u i - 65536 < … then i else u i - …) = u (i + 1)  ⊢ u (i + 2 ^ n + 2 ^ n) = u (i + 2 ^ (n + 1)) -/ ring_nf

lemma md_spec (a b) {c} (h : 0 < c) : a * b ≤ c * md a b c ∧ c * md a b c ≤ a * b + (c - 1) := by
  have := congrArg (a * ·) (b.div_add_mod c)
  --> this : a * (c * (b / c) + b % c) = a * b
  have := (a * (b % c) + (c - 1)).div_add_mod c; have := (a * (b % c) + (c - 1)).mod_lt h
  --> this✝ : c * ((a * (b % c) + (c - 1)) / c) + (a * (b % c) + (c - 1)) % c = a * (b % c) + (c - 1)
  --> this : (a * (b % c) + (c - 1)) % c < c
  simp only [md, mul_add, mul_left_comm a c] at *; /-> this : c * (a * (b / c)) + a * (b % c) = a * b  ⊢ a * b ≤ c * (a * (b / c)) + c * ((a * (b % c) + (c - 1)) / c) ∧ c * (a * (b / c)) + c * ((a * (b % c) + (c - 1)) / c) ≤ a * b + (c - 1) -/ omega

lemma ku_spec (x y) : UF (y % 65536) * KB x ≤ 2 ^ 64 * ku x y := by
  by_cases h : KB x = 0 <;> simp only [N.ku.eq, h, if_false]; /-> h : KB x = 0  ⊢ UF (y % 65536) * 0 ≤ 2 ^ 64 * if True then 0 else (if True then 0 else UF (y % 65536)) / 4294967296 * (0 / 4294967296) + (if True then 0 else UF (y % 65536)) % 4294967296 * (0 / 4294967296) / 4294967296 + (if True then 0 else UF (y % 65536)) / 4294967296 * (0 % 4294967296) / 4294967296 + 3 -/ simp
  --> h : ¬KB x = 0
  --> ⊢ UF (y % 65536) * KB x ≤ 2 ^ 64 * (UF (y % 65536) / 4294967296 * (KB x / 4294967296) + UF (y % 65536) % 4294967296 * (KB x / 4294967296) / 4294967296 + UF (y % 65536) / 4294967296 * (KB x % 4294967296) / 4294967296 + 3)
  generalize UF _ = w, KB x = k
  --> w k : ℕ
  --> ⊢ w * k ≤ 2 ^ 64 * (w / 4294967296 * (k / 4294967296) + w % 4294967296 * (k / 4294967296) / 4294967296 + w / 4294967296 * (k % 4294967296) / 4294967296 + 3)
  have e (c) : w * k = c * c * (w / c * (k / c)) + c * (w % c * (k / c) + w / c * (k % c)) + w % c * (k % c) := by
    rw [← congrArg₂ (· * ·) (w.div_add_mod c) (k.div_add_mod c)]; ring
  have e := e 4294967296
  --> e : w * k = 4294967296 * 4294967296 * (w / 4294967296 * (k / 4294967296)) + 4294967296 * (w % 4294967296 * (k / 4294967296) + w / 4294967296 * (k % 4294967296)) + w % 4294967296 * (k % 4294967296)
  have f : w % 4294967296 * (k % 4294967296) ≤ 2 ^ 32 * 2 ^ 32 := by gcongr <;> omega
  omega

def TI (t : ℕ) : ℕ := min (8 * (t + 2) * (t + 2)) 8192
lemma TI_eq (t) : min (8 * (t + 2) * (t + 2)) 8192 = TI t := (rfl)
lemma TI_ok (t) : 4 * (TI t / 4) = TI t ∧ TI t ≤ 8192 := by rw [TI, mul_assoc]; /-> ⊢ 4 * (min (8 * ((t + 2) * (t + 2))) 8192 / 4) = min (8 * ((t + 2) * (t + 2))) 8192 ∧ min (8 * ((t + 2) * (t + 2))) 8192 ≤ 8192 -/ omega
variable {ji j : ℕ}
local notation "n₀" => TI (N.jt ji)
def item (ji j r : ℕ) : ℕ := if r < TI (N.jt ji) then N.near ji (N.ST ji j) r else N.share2 ji j (r - TI (N.jt ji))
def fitem (ji j k r : ℕ) : ℕ := md (size (HD ji / 1048576 + k) (N.jt ji)) (ku (wide (ap (HD ji) k) + ZK r) (N.ST ji j + ZK r)) (N.jf ji)
lemma ju_pos (ji) : 0 < N.ju ji ∧ 0 < N.jc ji ∧ 0 < N.jf ji := by simp [N.ju.eq, N.jc.eq, N.jf.eq]
lemma ST_eq (ji j) : N.ST ji j = wide (nthPos ji j) := by rw [N.ST.eq, nthPos, pos]
lemma jn_eq (ji) : N.jn ji = dep ji := by rw [N.jn.eq, N.jh.eq, dep]

lemma mass_eq (k) : N.mass ji j k = ∑ r ∈ range (n₀ + k), item ji j r := by
  simp +contextual only [N.mass.eq, Nat.sub_zero, TI_eq, sum_range_add, item, mem_range.1]; simp; intro h
  --> h : N.ju ji = 1
  --> ⊢ ∑ x ∈ range (n₀ / 4), N.eight ji (N.ST ji j) (4 * x) = ∑ x ∈ range n₀, N.near ji (N.ST ji j) x
  conv_rhs => rw [← (TI_ok _).1]
  --> ⊢ ∑ x ∈ range (n₀ / 4), N.eight ji (N.ST ji j) (4 * x) = ∑ x ∈ range (4 * (n₀ / 4)), N.near ji (N.ST ji j) x
  induction n₀ / 4; /-> ⊢ ∑ x ∈ range 0, N.eight ji (N.ST ji j) (4 * x) = ∑ x ∈ range (4 * 0), N.near ji (N.ST ji j) x -/ rfl
  --> a✝ : ∑ x ∈ range n✝, N.eight ji (N.ST ji j) (4 * x) = ∑ x ∈ range (4 * n✝), N.near ji (N.ST ji j) x
  --> ⊢ ∑ x ∈ range (n✝ + 1), N.eight ji (N.ST ji j) (4 * x) = ∑ x ∈ range (4 * (n✝ + 1)), N.near ji (N.ST ji j) x
  rw [sum_range_succ, mul_add]; simp only [*]; simp [sum_range_succ, N.eight.eq, N.near.eq, h]; ring

lemma rank_eq {r x} (l : r < n₀ + HD ji % 2048) (h : x < item ji j r) : N.rank ji j (∑ i ∈ range r, item ji j i + x) = if r < n₀ then r else
    hunt 16 n₀ (65536 + x) (size (HD ji / 1048576 + (r - n₀)) (N.jt ji)) (wide (ap (HD ji) (r - n₀))) (N.ST ji j) (N.jf ji) := by
  have := TI_ok (N.jt ji)
  --> this : 4 * (n₀ / 4) = n₀ ∧ n₀ ≤ 8192
  have g := sv_spec h ⟨l, by omega⟩
  --> g : ∀ (i : ℕ), have s := sv (item ji j) r x; ((s i < 65536 ∨ n₀ + HD ji % 2048 ≤ i) ∧ ∀ (k : ℕ), s (i + k) = s i) ∨ ¬(s i < 65536 ∨ n₀ + HD ji % 2048 ≤ i) ∧ (if s i - 65536 < item ji j i then i else s i - item ji j i) = s (i + 1)
  let P (f : ℕ → ℕ → ℕ → ℕ) (w) := ∀ i, f i (w / 4) (sv (item ji j) r x i) = sv (item ji j) r x (i + w)
  have z : P (N.sieve ji j n₀ (N.ST ji j)) 1 := fun i => by
    --> i : ℕ  ⊢ N.sieve ji j n₀ (N.ST ji j) i (1 / 4) (sv (item ji j) r x i) = sv (item ji j) r x (i + 1)
    obtain g | g := g i <;> simp [N.sieve.eq, N.jh.eq, g, ← item.eq_1]
  have s {f w} (p : P f w) : P (N.sweep ji n₀ f) (4 * w) := fun i => by
    --> f : ℕ → ℕ → ℕ → ℕ;  w : ℕ;  p : P f w;  i : ℕ
    --> ⊢ N.sweep ji n₀ f i (4 * w / 4) (sv (item ji j) r x i) = sv (item ji j) r x (i + 4 * w)
    obtain g | g := g i <;> simp only [N.sweep.eq, N.jh.eq, g.1]; simp [g]; simp [p _]; /-> g : ¬(sv (item ji j) r x i < 65536 ∨ n₀ + HD ji % 2048 ≤ i) ∧ (if sv (item ji j) r x i - 65536 < item ji j i then i else sv (item ji j) r x i - item ji j i) = sv (item ji j) r x (i + 1)  ⊢ sv (item ji j) r x (i + w + w + w + w) = sv (item ji j) r x (i + 4 * w) -/ ring_nf
  have z := s (s (s (s (s (s (s z)))))) 0
  --> z : N.sweep ji n₀ (N.sweep ji n₀ (N.sweep ji n₀ (N.sweep ji n₀ (N.sweep ji n₀ (N.sweep ji n₀ (N.sweep ji n₀ (N.sieve ji j n₀ (N.ST ji j)))))))) 0 (4 * (4 * (4 * (4 * (4 * (4 * (4 * 1)))))) / 4) (sv (item ji j) r x 0) = sv (item ji j) r x (0 + 4 * (4 * (4 * (4 * (4 * (4 * (4 * 1)))))))
  simp [sv, show r < 16384 by omega] at z
  --> z : N.sweep ji n₀ … 0 4096 (65536 + (∑ x ∈ range r, item ji j x + x)) = r
  simp only [N.rank.eq, TI_eq, z, show ¬65536 ≤ r by omega, or_false]; split; /-> h✝ : r < n₀  ⊢ r = r -/ rfl
  --> h✝ : ¬r < n₀
  --> ⊢ hunt 16 n₀ (65536 + (∑ i ∈ range r, item ji j i + x - N.mass ji j (r - n₀))) (size (N.jh ji / 1048576 + (r - n₀)) (N.jt ji)) (wide (AN (N.jh ji / 1048576 + (r - n₀)) % 4096)) (N.ST ji j) (N.jf ji) = …
  simp [mass_eq, not_lt.1 ‹_›, N.jh.eq, ap]

variable [Fact Facts]
lemma key_inv {r} (l : r < 36864) : KEY r < 36864 ∧ RI (ZK r) = r := by
  have f {k} (l : k < 36864) := (key_ok l).2.2.2.2
  --> f : ∀ {k : ℕ}, k < 36864 → RI (keyz k) < 36864 ∧ KEY (RI (keyz k)) = k ∧ KEY k < 36864
  have := f (f l).2.2
  --> this : RI (keyz (KEY r)) < 36864 ∧ KEY (RI (keyz (KEY r))) = KEY r ∧ KEY (KEY r) < 36864
  refine ⟨(f l).2.2, injOn_of_surjOn_of_card_le (s := range 36864) KEY (fun k m => mem_range.2 (f (mem_range.1 m)).2.2)
    (fun k m => ?_) le_rfl (mem_range.2 this.1) (mem_range.2 l) this.2.1⟩
  --> k : ℕ;  m : k ∈ ↑(range 36864)  ⊢ k ∈ KEY '' ↑(range 36864)
  exact ⟨_, (f (mem_range.1 m)).imp mem_range.2 (·.1)⟩

variable (m : ji ∈ Ico 1 NS)
include m
lemma nth_ok (l : j < dep ji) : pos ji ≤ nthPos ji j ∧ 0 < nthPos ji j % 64 ∧ nthPos ji j ≤ 2080 :=
  have m := Ico_subset_Icc_self m
  (shape_ok m).2 _ ((anc_spec m).1 ▸ mem_image_of_mem _ (mem_range.2 l))

lemma outer_spec {k} (l : j < dep ji) (h : k < HD ji % 2048) : ∑ r ∈ Ico n₀ 36864, fitem ji j k r ≤ N.share2 ji j k := by
  have e (a s t) : far a s t = farsum a s t := by
    have f (x y t) : let i := 524288 * t + 512 * (x % 1024) + y % 512; i / 512 % 1024 = x % 1024 ∧ i % 512 = y % 512 ∧ i / 524288 = t := by omega
    simp only [N.far.eq, FC, f]; clear * -; /-> ⊢ (if (if PA (IA a % 1024) = a ∧ PS (IS s % 512) = s ∧ t < 8 then if PA (IA a % 1024) = 0 ∨ PS (IS s % 512) = 0 then 0 else farsum (PA (IA a % 1024)) (PS (IS s % 512)) t else 0) ≠ 0 then if PA (IA a % 1024) = a ∧ PS (IS s % 512) = s ∧ t < 8 then if PA (IA a % 1024) = 0 ∨ PS (IS s % 512) = 0 then 0 else farsum (PA (IA a % 1024)) (PS (IS s % 512)) t else 0 else farsum a s t) = farsum a s t -/ split_ifs <;> simp_all
  have u : ∑ r ∈ range 36864, ku (wide (ap (HD ji) k) + ZK r) (N.ST ji j + ZK r) ≤ UK (27242 + N.ST ji j - wide (ap (HD ji) k)) := by
    have := (pair_ok (mem_Ico.1 m).2.le h).1.2.2.2.1.2; have := nth_ok m l
    --> this✝ : ap (HD ji) k < 3584;  this : pos ji ≤ nthPos ji j ∧ 0 < nthPos ji j % 64 ∧ nthPos ji j ≤ 2080
    have := (node_ok m).2.2.2.2.2.1; have : 8 < LOW := by simp [fact% 3]
    rw [N.UK.eq]; beta_reduce; rw [if_pos (by rw [ST_eq]; /-> ⊢ 15300 < 27242 + wide (nthPos ji j) - wide (ap (HD ji) k) ∧ 27242 + wide (nthPos ji j) - wide (ap (HD ji) k) < 36000 ∧ 42 < (27242 + wide (nthPos ji j) - wide (ap (HD ji) k)) % 256 ∧ (27242 + wide (nthPos ji j) - wide (ap (HD ji) k)) % 256 < 170 -/ and_intros <;> sites)]
    --> ⊢ … ≤ ∑ x ∈ range 65536, ku x (x + … - 27242)
    refine le_trans ?_ (sum_le_sum_of_subset (s := (range 36864).image (wide (ap (HD ji) k) + ZK ·))
      (image_subset_iff.2 fun r x => mem_range.2 (key_lt (ap_lt ..) (key_inv (mem_range.1 x)).1).1))
    --> ⊢ … ≤ ∑ x ∈ image (fun x => wide (ap (HD ji) k) + ZK x) (range 36864), …
    rw [sum_image fun a x b y e => ?_]; /-> ⊢ … ≤ ∑ x ∈ range 36864, ku (wide (ap (HD ji) k) + ZK x) (wide (ap (HD ji) k) + ZK x + … - 27242) -/ exact sum_le_sum fun _ _ => (congrArg _ (by sites)).le
    --> a : ℕ;  x : a ∈ ↑(range 36864);  b : ℕ;  y : b ∈ ↑(range 36864)
    --> e : wide (ap (HD ji) k) + ZK a = wide (ap (HD ji) k) + ZK b  ⊢ a = b
    rw [← (key_inv (mem_range.1 x)).2, add_left_cancel e, (key_inv (mem_range.1 y)).2]
  rw [← sum_range_add_sum_Ico _ ((TI_ok (N.jt ji)).2.trans (by simp))] at u
  --> u : ∑ k_1 ∈ range n₀, ku (wide (ap (HD ji) k) + ZK k_1) (N.ST ji j + ZK k_1) + ∑ k_1 ∈ Ico n₀ 36864, ku (wide (ap (HD ji) k) + ZK k_1) (N.ST ji j + ZK k_1) ≤ …
  have p := (ju_pos ji).2.2
  --> p : 0 < N.jf ji
  simp only [N.share2.eq, N.OU.eq, jn_eq, Nat.add_mul_div_left _ _ l.pos, Nat.div_eq_of_lt l, Nat.add_mul_mod_self_left, Nat.mod_eq_of_lt l, zero_add, ite_self,
    N.outer.eq, N.jh.eq, e, N.farsum.eq, N.both.eq, TI_eq, ← ap.eq_1, fitem]
  --> ⊢ ∑ r ∈ Ico n₀ 36864, md (size (HD ji / 1048576 + k) (N.jt ji)) (ku (wide (ap (HD ji) k) + ZK r) (N.ST ji j + ZK r)) (N.jf ji) ≤ 36864 + md (size (HD ji / 1048576 + k) (N.jt ji)) (UK (27242 + N.ST ji j - wide (ap (HD ji) k)) - ∑ x ∈ range n₀, ku (wide (ap (HD ji) k) + ZK x) (N.ST ji j + ZK x)) (N.jf ji)
  refine le_of_mul_le_mul_left ?_ p
  --> ⊢ N.jf ji * … ≤ N.jf ji * (36864 + …)
  grw [mul_add, ← (md_spec _ _ p).1, ← le_tsub_of_add_le_left u, mul_sum, sum_le_sum fun _ _ => (md_spec _ _ p).2, sum_add_distrib, mul_sum, add_comm, sum_const,
    Nat.card_Ico, smul_eq_mul, mul_comm]
  --> ⊢ (N.jf ji - 1) * (36864 - n₀) + ∑ x ∈ Ico n₀ 36864, size (HD ji / 1048576 + k) (N.jt ji) * … ≤ N.jf ji * 36864 + ∑ i ∈ Ico n₀ 36864, size (HD ji / 1048576 + k) (N.jt ji) * ku (wide (ap (HD ji) k) + ZK i) (N.ST ji j + ZK i)
  gcongr <;> simp

lemma low_spec {ki} (b : ki < 36864) (k) : let x := wide (ap (HD ji) k) + keyz ki
    |(if k ∈ range (HD ji % 2048) then wv (HD ji) k * kk x - if x = 27242 then pv (HD ji) k else 0 else 0) -
      scl (HD ji) * (1024 * (N.low ji k (2 * keyz ki) - (4503599627370496 + 2097152 * (N.LA ji k / 4294967296) : ℕ)))| ≤ scl (HD ji) * 2 ^ 33 := by
  intro x; have s := scl_pos (HD ji)
  --> x : ℕ;  s : 0 < scl (HD ji)
  --> ⊢ |(if k ∈ range (HD ji % 2048) then wv (HD ji) k * kk x - if x = 27242 then pv (HD ji) k else 0 else 0) - scl (HD ji) * (1024 * (↑(N.low ji k (2 * keyz ki)) - ↑(4503599627370496 + 2097152 * (N.LA ji k / 4294967296))))| ≤ scl (HD ji) * 2 ^ 33
  by_cases h : k < HD ji % 2048
  swap; /-> h : ¬k < HD ji % 2048 -/ simp [N.low.eq, N.LA.eq, N.jh.eq, h, show (60000 + 2 * keyz ki) / 2 ≠ 27242 by omega, s.le]
  --> h : k < HD ji % 2048
  have l : x < 65536 := (key_lt (ap_lt ..) b).1
  have K := (KK_eq l).1; have W := (pair_ok (mem_Ico.1 m).2.le h).1.2.2.2.1.1
  --> K : KK x < 2 ^ 64;  W : AN (HD ji / 1048576 + k) ≤ 18446744073709551615
  have e := congrFun₂ N.LA.eq ji k
  --> e : N.LA ji k = have w := if k < N.jh ji % 2048 then AN (N.jh ji / 1048576 + k) else 0; if k < N.jh ji % 2048 then 4294967296 * ((max w 9223372036854775808 - min w 9223372036854775808) / 4294967296) + 2 * (192 * (w % 4096 / 64) + w % 4096) + if w < 9223372036854775808 then 1 else 0 else 60000
  simp only [N.jh.eq, h, if_true, ← ap.eq_1, ← wide.eq_1, mem_range, wv, pv, kk, N.low.eq] at e ⊢
  --> e : N.LA ji k = 4294967296 * ((max (AN (HD ji / 1048576 + k)) 9223372036854775808 - min (AN (HD ji / 1048576 + k)) 9223372036854775808) / 4294967296) + 2 * wide (ap (HD ji) k) + if AN (HD ji / 1048576 + k) < 9223372036854775808 then 1 else 0
  --> ⊢ (long)
  generalize AN _ = w at e W ⊢; generalize hd : max w _ - _ = D at e
  --> w : ℕ;  W : w ≤ 18446744073709551615;  D : ℕ
  --> hd : max w 9223372036854775808 - min w 9223372036854775808 = D
  --> e : N.LA ji k = 4294967296 * (D / 4294967296) + 2 * wide (ap (HD ji) k) + if w < 9223372036854775808 then 1 else 0
  --> ⊢ |(scl (HD ji) * (↑w - 2 ^ 63) * ((↑(KK x) - 2 ^ 63) / 2 ^ 64) - if x = 27242 then scl (HD ji) * (1024 * (2 ^ 52 - ↑(PV (HD ji / 1048576 + k)))) else 0) - scl (HD ji) * (1024 * (↑(N.LA ji k / 4294967296 * (K2 (N.LA ji k % 4294967296 + 2 * keyz ki) % 4294967296) / 1024 + if (N.LA ji k % 4294967296 + 2 * keyz ki) / 2 = 27242 then PV (HD ji / 1048576 + k) else 4503599627370496) - …))| ≤ scl (HD ji) * 2 ^ 33
  obtain ⟨c, hc⟩ : ∃ c, (if w < 9223372036854775808 then 1 else 0) = c := ⟨_, rfl⟩
  have : c < 2 := by split at hc <;> omega
  rw [hc] at e
  --> e : N.LA ji k = 4294967296 * (D / 4294967296) + 2 * wide (ap (HD ji) k) + c
  simp only [show N.LA ji k % 4294967296 + 2 * keyz ki = 2 * x + c ∧ N.LA ji k / 4294967296 = D / 4294967296 ∧ (2 * x + c) / 2 = x ∧ (2 * x + c) % 2 = c by omega,
    K2, Nat.mod_eq_of_lt l]
  --> ⊢ |… - scl (HD ji) * (1024 * (↑(D / 4294967296 * ((if c = 0 then KK x else 18446744073709551615 - KK x) / 4294967296 % 4294967296) / 1024 + if x = 27242 then PV (HD ji / 1048576 + k) else 4503599627370496) - ↑(4503599627370496 + 2097152 * (D / 4294967296))))| ≤ scl (HD ji) * 2 ^ 33
  generalize hy : ite (c = 0) _ _ = y
  --> y : ℕ;  hy : (if c = 0 then KK x else 18446744073709551615 - KK x) = y
  --> ⊢ |… - scl (HD ji) * (1024 * (↑(D / 4294967296 * (y / 4294967296 % 4294967296) / 1024 + …) - …))| ≤ scl (HD ji) * 2 ^ 33
  have a : y < 2 ^ 64 ∧ (w - 2 ^ 63 : ℤ) * (KK x - 2 ^ 63) = D * ((y + c : ℕ) - 2 ^ 63) := by
    split at hc <;> simp [← hc] at hy; rw [← neg_mul_neg]
    --> h✝ : w < 9223372036854775808;  hc : 1 = c;  hy : 18446744073709551615 - KK x = y
    --> ⊢ y < 2 ^ 64 ∧ -(↑w - 2 ^ 63) * -(↑(KK x) - 2 ^ 63) = ↑D * (↑(y + c) - 2 ^ 63)
    all_goals exact ⟨by omega, congrArg₂ _ (by omega) (by omega)⟩
  rw [Nat.mod_eq_of_lt (a := y / _) (by omega)]
  --> ⊢ |… - scl (HD ji) * (1024 * (↑(D / 4294967296 * (y / 4294967296) / 1024 + …) - …))| ≤ scl (HD ji) * 2 ^ 33
  have f (D E : ℕ) (l : D < 2 ^ 64 ∧ D ≤ E ∧ E ≤ D + 1) : (D / 4294967296 : ℕ) * (2 ^ 32 : ℝ) ≤ E ∧ (E : ℝ) ≤ 2 ^ 32 + (D / 4294967296 : ℕ) * 2 ^ 32 ∧ (E : ℝ) ≤ 2 ^ 64 ∧
    (0 : ℝ) ≤ (D / 4294967296 : ℕ) := by clear * - l; norm_cast; /-> ⊢ D / 4294967296 * 2 ^ 32 ≤ E ∧ E ≤ 2 ^ 32 + D / 4294967296 * 2 ^ 32 ∧ E ≤ 2 ^ 64 ∧ 0 ≤ D / 4294967296 -/ omega
  have : (D : ℝ) ≤ 2 ^ 63 := by norm_cast; /-> ⊢ D ≤ 2 ^ 63 -/ omega
  obtain ⟨d1, d2, d3, d4⟩ := f D D (by omega); obtain ⟨y1, y2, y3, y4⟩ := f y (y + c) (by omega); generalize y + c = Y at *
  --> d1 : ↑(D / 4294967296) * 2 ^ 32 ≤ ↑D;  d2 : ↑D ≤ 2 ^ 32 + ↑(D / 4294967296) * 2 ^ 32
  --> d3 : ↑D ≤ 2 ^ 64;  d4 : 0 ≤ ↑(D / 4294967296);  y4 : 0 ≤ ↑(y / 4294967296);  Y : ℕ
  --> a : y < 2 ^ 64 ∧ (↑w - 2 ^ 63) * (↑(KK x) - 2 ^ 63) = ↑D * (↑Y - 2 ^ 63)
  --> y1 : ↑(y / 4294967296) * 2 ^ 32 ≤ ↑Y;  y2 : ↑Y ≤ 2 ^ 32 + ↑(y / 4294967296) * 2 ^ 32
  --> y3 : ↑Y ≤ 2 ^ 64
  obtain ⟨q1, q2⟩ := div_bounds (D / 4294967296 * (y / 4294967296)) 1024
  --> q1 : ↑(D / 4294967296 * (y / 4294967296) / 1024) * ↑1024 ≤ ↑(D / 4294967296 * (y / 4294967296))
  --> q2 : ↑(D / 4294967296 * (y / 4294967296)) + 1 ≤ ↑1024 * (↑(D / 4294967296 * (y / 4294967296) / 1024) + 1)
  replace a := a.2; rify at a; generalize D / _ = D', y / _ = y' at *; generalize _ / 1024 = Q at *; push_cast at q1 q2
  --> a : (↑w - 2 ^ 63) * (↑(KK x) - 2 ^ 63) = ↑D * (↑Y - 2 ^ 63);  D' y' : ℕ
  --> e : N.LA ji k = 4294967296 * D' + 2 * wide (ap (HD ji) k) + c;  d1 : ↑D' * 2 ^ 32 ≤ ↑D
  --> d2 : ↑D ≤ 2 ^ 32 + ↑D' * 2 ^ 32;  d4 : 0 ≤ ↑D';  y4 : 0 ≤ ↑y';  y1 : ↑y' * 2 ^ 32 ≤ ↑Y
  --> y2 : ↑Y ≤ 2 ^ 32 + ↑y' * 2 ^ 32;  Q : ℕ;  q1 : ↑Q * 1024 ≤ ↑D' * ↑y'
  --> q2 : ↑D' * ↑y' + 1 ≤ 1024 * (↑Q + 1)
  --> ⊢ |… - scl (HD ji) * (1024 * (↑(Q + …) - ↑(4503599627370496 + 2097152 * D')))| ≤ scl (HD ji) * 2 ^ 33
  have : |(w - 2 ^ 63 : ℝ) * (KK x - 2 ^ 63) / 2 ^ 64 - 1024 * Q + 2 ^ 31 * D'| ≤ 2 ^ 33 := by
    rw [abs_le]; /-> ⊢ -2 ^ 33 ≤ … ∧ (↑w - 2 ^ 63) * (↑(KK x) - 2 ^ 63) / 2 ^ 64 - 1024 * ↑Q + 2 ^ 31 * ↑D' ≤ 2 ^ 33 -/ constructor <;> linarith [mul_le_mul d1 y1 (by simp) (by simp), mul_le_mul d2 y2 (by simp) (by positivity)]
  grw [← this]; conv_rhs => rw [← abs_of_pos s, ← abs_mul]
  --> ⊢ … ≤ |scl (HD ji) * ((↑w - 2 ^ 63) * (↑(KK x) - 2 ^ 63) / 2 ^ 64 - 1024 * ↑Q + 2 ^ 31 * ↑D')|
  refine (congrArg _ ?_).le; /-> ⊢ (scl (HD ji) * (↑w - 2 ^ 63) * ((↑(KK x) - 2 ^ 63) / 2 ^ 64) - if x = 27242 then scl (HD ji) * (1024 * (2 ^ 52 - ↑(PV (HD ji / 1048576 + k)))) else 0) - scl (HD ji) * (1024 * (↑(Q + if x = 27242 then PV (HD ji / 1048576 + k) else 4503599627370496) - ↑(4503599627370496 + 2097152 * D'))) = scl (HD ji) * ((↑w - 2 ^ 63) * (↑(KK x) - 2 ^ 63) / 2 ^ 64 - 1024 * ↑Q + 2 ^ 31 * ↑D') -/ split <;> push_cast <;> ring

lemma RV_spec {r} (l : r < 36864) : 2 ^ 45 * |res (HD ji) (ZK r)| ≤ N.RV ji r := by
  have a := (mem_Ico.1 m).2.le; have b := (key_inv l).1; have s := scl_pos (HD ji)
  --> a : ji ≤ NS;  b : KEY r < 36864;  s : 0 < scl (HD ji)
  suffices f : ∀ x : ℕ, |res (HD ji) (ZK r)| ≤ scl (HD ji) * (1024 * x) → 2 ^ 45 * |res (HD ji) (ZK r)| ≤ (16 * x / N.jc ji + 1 : ℕ) by
    --> f : ∀ (x : ℕ), |res (HD ji) (ZK r)| ≤ scl (HD ji) * (1024 * ↑x) → 2 ^ 45 * |res (HD ji) (ZK r)| ≤ ↑(16 * x / N.jc ji + 1)
    rw [N.RV.eq]; apply f; split <;> rename_i q
    swap
    --> q : ¬N.jq ji ≠ 0
    --> ⊢ |res (HD ji) (ZK r)| ≤ scl (HD ji) * (1024 * ↑(cached ji (r - 0) / 2 + N.jh ji % 2048))
    · have : cached ji r = coef (HD ji) (ZK r) := by
        simp +contextual [cached, RC, Nat.mul_add_div, Nat.div_eq_of_lt, Nat.mod_eq_of_lt]
      refine (res_le a b).trans ?_; simp [this, s, N.jh.eq, ZK]; norm_cast; /-> ⊢ 1024 * (coef (HD ji) (keyz (KEY r)) / 2) + 517 * (HD ji % 2048) ≤ 1024 * (coef (HD ji) (keyz (KEY r)) / 2 + HD ji % 2048) -/ omega
    --> q : N.jq ji ≠ 0
    --> ⊢ |res (HD ji) (ZK r)| ≤ scl (HD ji) * (1024 * ↑(max (∑ k ∈ range (N.jq ji), N.rough ji (4 * k) (2 * ZK r)) (N.jo ji) - min (∑ k ∈ range (N.jq ji), N.rough ji (4 * k) (2 * ZK r)) (N.jo ji) + 33554432 * N.jq ji))
    have e : HD ji % 2048 ≤ 4 * N.jq ji := by simp only [N.jq.eq, N.jh.eq] at q ⊢; /-> q : (if N.ju ji = 1 ∧ IH ji = 0 then (HD ji % 2048 + 3) / 4 else 0) ≠ 0  ⊢ HD ji % 2048 ≤ 4 * if N.ju ji = 1 ∧ IH ji = 0 then (HD ji % 2048 + 3) / 4 else 0 -/ split_ifs at q ⊢ <;> omega
    have g (n z) : ∑ k ∈ range n, N.rough ji (4 * k) z = ∑ k ∈ range (4 * n), N.low ji k z := by
      induction n; rfl; rw [sum_range_succ, mul_add]; simp only [*]; simp [sum_range_succ, N.rough.eq]; /-> a✝ : ∑ k ∈ range n✝, N.rough ji (4 * k) z = ∑ k ∈ range (4 * n✝), N.low ji k z  ⊢ ∑ k ∈ range (4 * n✝), N.low ji k z + (N.low ji (4 * n✝) z + N.low ji (4 * n✝ + 1) z + N.low ji (4 * n✝ + 2) z + N.low ji (4 * n✝ + 3) z) = ∑ k ∈ range (4 * n✝), N.low ji k z + N.low ji (4 * n✝) z + N.low ji (4 * n✝ + 1) z + N.low ji (4 * n✝ + 2) z + N.low ji (4 * n✝ + 3) z -/ ring
    have : |res (HD ji) (ZK r) - scl (HD ji) * (1024 * ((∑ k ∈ range (4 * N.jq ji), N.low ji k (2 * ZK r) : ℕ) - N.jo ji))| ≤ #(range (4 * N.jq ji)) • (scl (HD ji) * 2 ^ 33) := by
      simp only [res, N.jo.eq, Nat.cast_sum, ← sum_sub_distrib, mul_sum]
      --> ⊢ |∑ k ∈ range (HD ji % 2048), (wv (HD ji) k * kk (wide (ap (HD ji) k) + ZK r) - if wide (ap (HD ji) k) + ZK r = 27242 then pv (HD ji) k else 0) - ∑ i ∈ range (4 * N.jq ji), scl (HD ji) * (1024 * (↑(N.low ji i (2 * ZK r)) - ↑(4503599627370496 + 2097152 * (N.LA ji i / 4294967296))))| ≤ …
      grw [← inter_eq_right.2 (range_mono e), ← sum_ite_mem, ← sum_sub_distrib, abs_sum_le_sum_abs]
      --> ⊢ ∑ i ∈ range (4 * N.jq ji), |(if i ∈ range (HD ji % 2048) then wv (HD ji) i * kk (wide (ap (HD ji) i) + ZK r) - if wide (ap (HD ji) i) + ZK r = 27242 then pv (HD ji) i else 0 else 0) - …| ≤ …
      exact sum_le_card_nsmul _ _ _ fun k _ => low_spec m b k
    replace := (abs_sub_abs_le_abs_sub ..).trans this
    --> this : |res (HD ji) (ZK r)| - |…| ≤ …
    rw [Nat.cast_add, cast_dist, g]; simp [abs_of_pos s] at this ⊢; /-> this : |res (HD ji) (ZK r)| ≤ 4 * ↑(N.jq ji) * (scl (HD ji) * 2 ^ 33) + scl (HD ji) * (1024 * |∑ x ∈ range (4 * N.jq ji), ↑(N.low ji x (2 * ZK r)) - ↑(N.jo ji)|)  ⊢ |res (HD ji) (ZK r)| ≤ scl (HD ji) * (1024 * (|∑ x ∈ range (4 * N.jq ji), ↑(N.low ji x (2 * ZK r)) - ↑(N.jo ji)| + 33554432 * ↑(N.jq ji))) -/ linarith
  intro x h
  --> x : ℕ;  h : |res (HD ji) (ZK r)| ≤ scl (HD ji) * (1024 * ↑x)
  have := (div_bounds (16 * x) _ (ju_pos ji).2.1).2
  --> this : ↑(16 * x) + 1 ≤ ↑(N.jc ji) * (↑(16 * x / N.jc ji) + 1)
  generalize _ / N.jc ji = y at *
  --> y : ℕ;  this : ↑(16 * x) + 1 ≤ ↑(N.jc ji) * (↑y + 1)  ⊢ 2 ^ 45 * |res (HD ji) (ZK r)| ≤ ↑(y + 1)
  grw [h, scl]; simp [N.jc.eq, N.jh.eq, pow_add] at this ⊢; field_simp; /-> this : 16 * ↑x + 1 ≤ 2 ^ (HD ji / 2048 % 32) * 2048 * (↑y + 1)  ⊢ 1024 * ↑x ≤ 2 ^ 17 * 2 ^ (HD ji / 2048 % 32) * (↑y + 1) -/ linarith

lemma size_spec {r} (l : r ∈ Ico n₀ 36864) : 2 ^ 31 * |res (HD ji) (ZK r)| ≤
    ∑ k ∈ range (HD ji % 2048), scl (HD ji) * (size (HD ji / 1048576 + k) (N.jt ji) * KB (wide (ap (HD ji) k) + ZK r)) := by
  rw [mem_Ico] at l
  --> l : n₀ ≤ r ∧ r < 36864
  grw [res, abs_sum_le_sum_abs, mul_sum]; refine sum_le_sum fun k _ => ?_
  --> k : ℕ;  x✝ : k ∈ range (HD ji % 2048)
  --> ⊢ 2 ^ 31 * |wv (HD ji) k * kk (wide (ap (HD ji) k) + ZK r) - if wide (ap (HD ji) k) + ZK r = 27242 then pv (HD ji) k else 0| ≤ …
  have s := scl_pos (HD ji)
  --> s : 0 < scl (HD ji)
  have f (a b c : ℕ) (h : 0 < c) : |(a - b : ℝ)| ≤ c * ((max a b - min a b) / c + 1 : ℕ) := by rw [← cast_dist]; /-> ⊢ ↑(max a b - min a b) ≤ ↑c * ↑((max a b - min a b) / c + 1) -/ exact mod_cast (Nat.lt_mul_div_succ _ h).le
  have g (a b : ℕ) : |(a - b : ℝ)| ≤ 2 * md 1 (max a b - min a b) 2 := by rw [← cast_dist]; norm_cast; /-> ⊢ max a b - min a b ≤ 2 * md 1 (max a b - min a b) 2 -/ exact (one_mul _).ge.trans (md_spec _ _ two_pos).1
  grw [abs_sub, apply_ite abs, wv, kk, pv]; simp only [abs_mul, abs_div, abs_of_pos s, N.size.eq, TI_eq, KB, ← ap.eq_1, ← wide.eq_1]
  grw [show (2 : ℝ) ^ 63 = (9223372036854775808 : ℕ) by norm_num, f _ _ 4294967296 (by simp), g]
  split
  --> h✝ : wide (ap (HD ji) k) + ZK r = 27242  ⊢ (long)
  · grw [if_neg (by rw [show 27242 - _ = ZK r by omega, (key_inv l.2).2]; omega), abs_sub_comm, show (2 : ℝ) ^ 52 = (4503599627370496 : ℕ) by norm_num, f _ _ 4194304 (by simp)]
    generalize _ / 4194304 + 1 = a, _ / 4294967296 + 1 = b; rw [← sub_nonneg]; simp only [abs_pow, Nat.abs_ofNat]; push_cast; ring_nf; /-> a b : ℕ  ⊢ 0 ≤ scl (HD ji) * ↑b * 9223372036854775808 + scl (HD ji) * ↑a * ↑(md 1 (max (KK (wide (ap (HD ji) k) + ZK r)) 9223372036854775808 - min (KK (wide (ap (HD ji) k) + ZK r)) 9223372036854775808) 2) -/ positivity
  --> h✝ : ¬wide (ap (HD ji) k) + ZK r = 27242  ⊢ (long)
  · grw [← Nat.zero_le (ite (RI _ < _) ..)]; norm_num; linarith

theorem mass_spec (l : j < dep ji) (g : ℕ → ℝ) (z : ∀ r, 0 ≤ g r) : ∑ r ∈ range 36864, 8192 * |res (HD ji) (ZK r)| * UF (N.ST ji j + ZK r) / N.ju ji * g r ≤
    ∑ v ∈ range (N.mass ji j (HD ji % 2048)), g (N.rank ji j v) := by
  obtain ⟨u, -, f⟩ := ju_pos ji
  --> u : 0 < N.ju ji;  f : 0 < N.jf ji
  have t : n₀ ≤ 36864 := (TI_ok _).2.trans (by simp)
  rw [mass_eq, sum_cum, sum_range_add _ n₀, ← sum_range_add_sum_Ico _ t]
  --> ⊢ ∑ k ∈ range n₀, 8192 * |res (HD ji) (ZK k)| * ↑(UF (N.ST ji j + ZK k)) / ↑(N.ju ji) * g k + ∑ k ∈ Ico n₀ 36864, 8192 * |res (HD ji) (ZK k)| * ↑(UF (N.ST ji j + ZK k)) / ↑(N.ju ji) * g k ≤ ∑ x ∈ range n₀, ∑ x_1 ∈ range (item ji j x), g (N.rank ji j (∑ i ∈ range x, item ji j i + x_1)) + ∑ x ∈ range (HD ji % 2048), ∑ x_1 ∈ range (item ji j (n₀ + x)), g (N.rank ji j (∑ i ∈ range (n₀ + x), item ji j i + x_1))
  refine add_le_add (sum_le_sum fun r h => ?_) (le_trans (b := ∑ k ∈ range (HD ji % 2048), ∑ r ∈ Ico n₀ 36864, fitem ji j k r * g r) ?_ (sum_le_sum fun k h => ?_))
  --> r : ℕ;  h : r ∈ range n₀
  --> ⊢ 8192 * |res (HD ji) (ZK r)| * ↑(UF (N.ST ji j + ZK r)) / ↑(N.ju ji) * g r ≤ ∑ x ∈ range (item ji j r), g (N.rank ji j (∑ i ∈ range r, item ji j i + x))
  · rw [mem_range] at h
    --> h : r < n₀
    rw [sum_congr rfl fun x y => by rw [rank_eq (by omega) (mem_range.1 y), if_pos h], sum_const, card_range, nsmul_eq_mul, item, if_pos h]
    --> ⊢ 8192 * |res (HD ji) (ZK r)| * ↑(UF (N.ST ji j + ZK r)) / ↑(N.ju ji) * g r ≤ ↑(N.near ji (N.ST ji j) r) * g r
    gcongr; /-> ⊢ 0 ≤ g r -/ exact z _
    --> ⊢ 8192 * |res (HD ji) (ZK r)| * ↑(UF (N.ST ji j + ZK r)) / ↑(N.ju ji) ≤ ↑(N.near ji (N.ST ji j) r)
    have a : UM (N.ST ji j + ZK r) * N.RV ji r ≤ N.ju ji * N.near ji (N.ST ji j) r := by
      simp only [N.near.eq]; split; simp [*]; /-> h✝ : ¬N.ju ji = 1  ⊢ UM (N.ST ji j + ZK r) * N.RV ji r ≤ N.ju ji * md (UM (N.ST ji j + ZK r) - 0) (N.RV ji r - 0) (N.ju ji) -/ exact (md_spec _ _ u).1
    have b (q) : UF q ≤ 2 ^ 32 * UM q := by unfold UM; /-> ⊢ UF q ≤ 2 ^ 32 * (UF q / 4294967296 + 1) -/ omega
    rify at a; grw [← RV_spec m (by omega)] at a; grw [b, div_le_iff₀' (by simpa)]; push_cast; /-> a : ↑(UM (N.ST ji j + ZK r)) * (2 ^ 45 * |res (HD ji) (ZK r)|) ≤ ↑(N.ju ji) * ↑(N.near ji (N.ST ji j) r)  ⊢ 8192 * |res (HD ji) (ZK r)| * (4294967296 * ↑(UM (N.ST ji j + ZK r))) ≤ ↑(N.ju ji) * ↑(N.near ji (N.ST ji j) r) -/ linarith
  --> ⊢ … ≤ ∑ k ∈ range (HD ji % 2048), ∑ r ∈ Ico n₀ 36864, ↑(fitem ji j k r) * g r
  · rw [sum_comm]; refine sum_le_sum fun r h => ?_
    --> r : ℕ;  h : r ∈ Ico n₀ 36864
    --> ⊢ 8192 * |res (HD ji) (ZK r)| * ↑(UF (N.ST ji j + ZK r)) / ↑(N.ju ji) * g r ≤ ∑ x ∈ range (HD ji % 2048), ↑(fitem ji j x r) * g r
    rw [← sum_mul]; gcongr; exact z _
    --> ⊢ … ≤ ∑ i ∈ range (HD ji % 2048), ↑(fitem ji j i r)
    grw [(le_div_iff₀' (by simp)).2 (size_spec m h)]; simp only [sum_div, mul_sum, sum_mul]; refine sum_le_sum fun k _ => ?_
    --> k : ℕ;  x✝ : k ∈ range (HD ji % 2048)
    --> ⊢ 8192 * (scl (HD ji) * (↑(size (HD ji / 1048576 + k) (N.jt ji)) * ↑(KB (wide (ap (HD ji) k) + ZK r))) / 2 ^ 31) * ↑(UF (N.ST ji j + ZK r)) / ↑(N.ju ji) ≤ ↑(fitem ji j k r)
    have a : _ ≤ _ * fitem ji j k r := (md_spec _ _ f).1
    --> a : size (HD ji / 1048576 + k) (N.jt ji) * ku (wide (ap (HD ji) k) + ZK r) (N.ST ji j + ZK r) ≤ N.jf ji * fitem ji j k r
    have b := ku_spec (wide (ap (HD ji) k) + ZK r) (N.ST ji j + ZK r)
    --> b : UF ((N.ST ji j + ZK r) % 65536) * KB (wide (ap (HD ji) k) + ZK r) ≤ 2 ^ 64 * ku (wide (ap (HD ji) k) + ZK r) (N.ST ji j + ZK r)
    rw [Nat.mod_eq_of_lt (ST_eq .. ▸ (key_lt (Nat.mod_lt _ (by simp)) (key_inv (mem_Ico.1 h).2).1).1)] at b
    --> b : UF (N.ST ji j + ZK r) * KB (wide (ap (HD ji) k) + ZK r) ≤ …
    simp only [N.jf.eq, N.jc.eq, N.jh.eq, P2, pow_add] at a; rify at a b; rw [scl]; field_simp
    --> a : ↑(size (HD ji / 1048576 + k) (N.jt ji)) * ↑(ku (wide (ap (HD ji) k) + ZK r) (N.ST ji j + ZK r)) ≤ 32 * (2 ^ (HD ji / 2048 % 32) * 2 ^ 11 * ↑(N.ju ji)) * ↑(fitem ji j k r)
    --> b : ↑(UF (N.ST ji j + ZK r)) * ↑(KB (wide (ap (HD ji) k) + ZK r)) ≤ 2 ^ 64 * ↑(ku (wide (ap (HD ji) k) + ZK r) (N.ST ji j + ZK r))
    --> ⊢ 8192 * … * ↑(KB (wide (ap (HD ji) k) + ZK r)) * ↑(UF (N.ST ji j + ZK r)) ≤ 2 ^ 93 * 2 ^ (HD ji / 2048 % 32) * ↑(N.ju ji) * ↑(fitem ji j k r)
    linear_combination 2 ^ 77 * a + 8192 * size (HD ji / 1048576 + k) (N.jt ji) * b
  --> k : ℕ;  h : k ∈ range (HD ji % 2048)
  --> ⊢ ∑ r ∈ Ico n₀ 36864, ↑(fitem ji j k r) * g r ≤ ∑ x ∈ range (item ji j (n₀ + k)), g (N.rank ji j (∑ i ∈ range (n₀ + k), item ji j i + x))
  rw [mem_range] at h
  --> h : k < HD ji % 2048
  rw [sum_congr (s₁ := range _) rfl fun x y => by rw [rank_eq (by omega) (mem_range.1 y)]]; simp only [item, (Nat.le_add_right _ _).not_gt, if_false, Nat.add_sub_cancel_left]
  --> ⊢ … ≤ ∑ x ∈ range (N.share2 ji j k), g (hunt 16 n₀ (65536 + x) (size (HD ji / 1048576 + k) (N.jt ji)) (wide (ap (HD ji) k)) (N.ST ji j) (N.jf ji))
  grw [← sum_le_sum_of_subset_of_nonneg (range_mono (outer_spec m l h)) fun _ _ _ => z _, sum_Ico_eq_sum_range, sum_Ico_eq_sum_range, sum_cum]
  --> ⊢ ∑ k_1 ∈ range (36864 - n₀), ↑(fitem ji j k (n₀ + k_1)) * g (n₀ + k_1) ≤ ∑ j_1 ∈ range (36864 - n₀), ∑ x ∈ range (fitem ji j k (n₀ + j_1)), g (hunt 16 n₀ (65536 + (∑ i ∈ range j_1, fitem ji j k (n₀ + i) + x)) … (wide (ap (HD ji) k)) (N.ST ji j) (N.jf ji))
  refine sum_le_sum fun r y => le_trans (by simp) (card_nsmul_le_sum _ _ (g (n₀ + r)) fun x w => (congrArg g ?_).ge)
  --> r : ℕ;  y : r ∈ range (36864 - n₀);  x : ℕ;  w : x ∈ range (fitem ji j k (n₀ + r))
  --> ⊢ hunt 16 n₀ (65536 + (∑ i ∈ range r, fitem ji j k (n₀ + i) + x)) … (wide (ap (HD ji) k)) (N.ST ji j) (N.jf ji) = n₀ + r
  rw [mem_range] at y w
  --> y : r < 36864 - n₀;  w : x < fitem ji j k (n₀ + r)
  simpa [sv, sum_Ico_eq_sum_range, show r < 65536 by omega] using hunt_spec (f := fitem ji j k) rfl w (by omega) 16 n₀

end RW

end
end

section -- Stage


/-! The last stages of the controller: from the last site of a shape to the walker's site, and on to the readout. -/
open Finset Problem Numerics Chance
set_option maxHeartbeats 400000
noncomputable section
namespace RW

lemma sum_quot (n c) (f : ℕ → ℝ) : ∑ v ∈ range (c * n), f (v / c) = c * ∑ v ∈ range n, f v := by simp [sum_range_mul c n fun _ => f]
lemma le_avg {N n : ℕ} {f g : ℕ → ℝ} {x} (C : ℝ) (c : ℕ) (z : ∀ v, 0 ≤ f v) (l : N ≤ C ∧ 0 < C) (a : c * n ≤ N)
    (e : ∀ v, v / c < n → g (v / c) = f v) (h : C * x ≤ c * ∑ v ∈ range n, g v) : x ≤ (avg N).of f := by
  refine le_of_mul_le_mul_left (h.trans ?_) l.2
  --> ⊢ ↑c * ∑ v ∈ range n, g v ≤ C * (avg N).of f
  have := (avg N).ge z
  --> this : 0 ≤ (avg N).of f
  grw [← l.1, ← sum_quot, sum_congr rfl fun v m => e v (Nat.div_lt_of_lt_mul (mem_range.1 m)), sum_le_sum_of_subset_of_nonneg (range_mono a) fun _ _ _ => z _]
  --> ⊢ ∑ i ∈ range N, f i ≤ ↑N * (avg N).of f
  obtain rfl | p := N.eq_zero_or_pos; simp; rw [avg_eq p]; field_simp; /-> p : N > 0  ⊢ ∑ i ∈ range N, f i ≤ ∑ i ∈ range N, f i -/ rfl

def flip (κ : ℕ) : ℕ := (8388608 + κ) % 16777216
lemma sum_split (p : ℕ → ℝ) (κ q a b c) : ∑ v ∈ range (3 * a), p (split κ q v a b) = 3 * a * p (8 * q + (2 + 2097152 * κ)) ∧
    ∑ v ∈ range (2 * b + c), p (split κ q (3 * a + v) a b) = 2 * b * p (8 * q + (1 + 2097152 * flip κ)) + c * p (8 * q + (5 + 2097152 * flip κ)) := by
  simp +contextual only [sum_range_add, split, add_lt_add_iff_left, mem_range.1, if_true, (Nat.le_add_right _ _).not_gt]; /-> ⊢ ∑ x ∈ range (3 * a), p (8 * q + (2 + 2097152 * κ)) = … ∧ ∑ x ∈ range (2 * b), p (8 * q + if False then 2 + 2097152 * κ else 1 + 2097152 * ((8388608 + κ) % 16777216)) + ∑ x ∈ range c, p (8 * q + if False then 2 + 2097152 * κ else (if False then 1 else 5) + 2097152 * ((8388608 + κ) % 16777216)) = … -/ simp [flip]
def nx (W : Site → Cfg → ℝ) (u : Site) (o : ℕ) (η : Cfg) : ℝ := W (u + mv o) (nxt η o)
lemma nx_bdd {W : Site → Cfg → ℝ} (b : ∀ u, Bdd (W u)) (u o) : Bdd (nx W u o) := (b _).comp _
macro_rules | `(tactic| bdd_atom) => `(tactic| (apply nx_bdd; intro))
lemma Rv_eq {η : Cfg} (h : η 0 % 4 = 0) (W u) : Rv W u η = 0.3 * nx W u 2 η + 0.2 * nx W u 1 η + 0.1 * nx W u 5 η := by
  simp [Rv, PP, sum_range_succ, code, pw, h, prob, nx]; /-> ⊢ 2 / 10 * W (u + mv 1) (nxt η 1) + 3 / 10 * W (u + mv 2) (nxt η 2) + 10⁻¹ * W (u + mv 5) (nxt η 5) = 0.3 * W (u + mv 2) (nxt η 2) + 0.2 * W (u + mv 1) (nxt η 1) + 0.1 * W (u + mv 5) (nxt η 5) -/ ring
lemma after_rev {q} (l : q < 262144) : after q 2 = 256 + q ∧ after q 1 = 257 + q ∧ after q 5 = q - 256 := by simp [after, l, dq, dy]; /-> ⊢ q + 256 = 256 + q ∧ q + 257 = 257 + q -/ omega
lemma Rv_nonneg {W : Site → Cfg → ℝ} (h : ∀ u η, 0 ≤ W u η) (u η) : 0 ≤ Rv W u η :=
  by unfold Rv PP; /-> ⊢ 0 ≤ ∑ o ∈ range 7, pw (η 0) o * (fun o η => ind (code o % 4 ≠ 0) * W (u + mv o) η) o (nxt η o) -/ exact sum_nonneg fun _ _ => mul_nonneg (pw_nonneg ..) (mul_nonneg (ind_nonneg _) (h ..))

def Stage (J : Job) (κ : ℕ) (K : Cfg → ℝ) : Prop := Bdd K ∧ (κ % 8 ≠ 0 ∧ κ % 8 ≠ 1) ∧
  ∀ e : Ev J, e.E K ≤ (avg (crng J.ji J.jk κ 0)).of fun v => e.p (finish κ (N.ST J.ji (κ / 8 % 16)) (min e.m 2) v)
/-- Ending with the key `k` pays `F`. -/
def Ends (J : Job) (k : ℕ) (F : Cfg → ℝ) : Prop := Bdd F ∧ k < 36864 ∧ (∀ η : Cfg, η 0 % 4 = 0 → F η = 0) ∧
  ∀ e : Ev J, e.E (fun η => F (sh η (back k))) ≤ e.p (8 * k + 7)

variable [Fact Facts] {J : Job} {κ q k ty : ℕ} {K F : Cfg → ℝ}
lemma Ev.cond (e : Ev J) {y} (b : Bdd K) (z : 0 ≤ y) (v : ∀ η : Cfg, η 0 % 4 ≠ 0 → K η = 0) (h : e.m = 0 → e.E K ≤ y) : e.E K ≤ y :=
  (em _).elim h fun m => (e.mono fun η g => (v η (g ▸ m)).le).trans (e.zero.trans_le z)

section
variable (h : Stage J κ K)
include h
lemma Stage.le (η) : K η ≤ 1 := (h.2.2 (.pt η)).trans (Mean.const _ 1).le
lemma Stage.hit : N.hit J.ji κ = 0 := by ext; /-> ⊢ N.hit J.ji κ x✝ = 0 x✝ -/ simp [N.hit.eq, h.2.1]
lemma Stage.take : Take J κ ty fun _ => K := fun e q _ _ => by simpa [crng_def, ctl_def, h.2.1, h.hit, row] using h.2.2 e
lemma Stage.fly (e : Ev J) (l : q < 65536 ∧ q ≠ 27242) : e.E (fun η => K (sh η (-pt q))) ≤ e.p (fly κ q) := by
  have o : ghost q < 7 := by unfold ghost; /-> ⊢ (if q = 27242 then 7 else if 27242 < q then if 106 < q % 256 then 6 else 4 else if q % 256 < 106 then 0 else 3) < 7 -/ split_ifs <;> omega
  rw [Numerics.fly, if_neg l.2, show pt q = pt (196608 + q) by sites]
  --> ⊢ (e.E fun η => K (sh η (-pt (196608 + q)))) ≤ e.p (8 * (196608 + q) + (ghost q + 2097152 * κ))
  have t : (196608 + q) / 65536 = 3 := by omega
  generalize _ + q = r at *
  --> r : ℕ;  t : r / 65536 = 3  ⊢ (e.E fun η => K (sh η (-pt r))) ≤ e.p (8 * r + (ghost q + 2097152 * κ))
  by_cases b : border r = 0
  swap; /-> b : ¬border r = 0 -/ exact e.halt (h.1.comp _) (fun _ => h.le _) (by omega) (by rw [if_neg (by omega)]; convert b; /-> ⊢ (8 * r + (ghost q + 2097152 * κ)) % 2097152 / 8 = r -/ omega)
  --> b : border r = 0
  have a := after_ok (by omega) b (ghost q)
  --> a : after r (ghost q) / 65536 = r / 65536 ∧ pt (after r (ghost q)) = pt r + mv (ghost q)
  have := h.take.go e (leg_ghost h.1 h.le _) (by simp) t b o
  --> this : (11258999068426240 * e.E fun η => K (sh (sh (put η (cd r (ghost q))) (mv (ghost q))) (-pt (after r (ghost q))))) ≤ ↑(UI (after r (ghost q))) * e.p (8 * r + (ghost q + 2097152 * κ))
  rw [((UU_ok (by omega)).2.2.resolve_left (by omega)).2.2.resolve_left (a := after r (ghost q) < _) (by omega)] at this
  --> this : … ≤ ↑11258999068426240 * …
  simpa [a, cd, Gh, t, sh_sh, show ∀ η, put η 0 = η by intro; ext; simp [put]] using this
lemma Stage.go (e : Ev J) (t : q / 65536 = ty ∧ ty < 2 ∧ border q = 0) (v : ∀ η : Cfg, (η 0 % 4 = 0 ↔ ty = 0) → K η = 0) (o) (l : o < 7 := by simp) :
    11258999068426240 * e.E (nx (wk K) (pt q) o) ≤ UI (after q o) * e.p (8 * q + (o + 2097152 * κ)) := by
  have := h.take.go e (h.hit ▸ leg_one h.1 h.le t.2.1 v) (by omega) t.1 t.2.2 l
  --> this : (11258999068426240 * e.E fun η => wk K (pt (after q o)) (sh (put η (cd q o)) (mv o))) ≤ ↑(UI (after q o)) * e.p (8 * q + (o + 2097152 * κ))
  rwa [(after_ok (by omega) t.2.2 o).2, cd, if_neg (by omega)] at this
end

lemma reveal_spec (h : ∀ c, c % 8388608 = κ % 8388608 → Stage J c K) (e : Ev J) (t : q / 65536 = ty ∧ ty < 2 ∧ border q = 0)
    (v : ∀ η : Cfg, (η 0 % 4 = 0 ↔ ty = 0) → K η = 0) (m : e.m = 0) :
    112589990684262400 * e.E (Rv (wk K) (pt q)) ≤ ∑ v ∈ range (US q), e.p (reveal κ q v) := by
  have a := (h κ rfl).go e t v 2; have g := h (flip κ) (by unfold flip; omega); have b := g.go e t v 1; have c := g.go e t v 5
  --> a : 11258999068426240 * e.E (nx (wk K) (pt q) 2) ≤ ↑(UI (after q 2)) * e.p (8 * q + (2 + 2097152 * κ))
  --> g : Stage J (flip κ) K
  --> b : 11258999068426240 * e.E (nx (wk K) (pt q) 1) ≤ ↑(UI (after q 1)) * e.p (8 * q + (1 + 2097152 * flip κ))
  --> c : 11258999068426240 * e.E (nx (wk K) (pt q) 5) ≤ ↑(UI (after q 5)) * e.p (8 * q + (5 + 2097152 * flip κ))
  grw [e.mono fun η g => (Rv_eq (g.trans m) (wk K) (pt q)).le, US, sum_range_add]
  --> ⊢ (112589990684262400 * e.E fun η => 0.3 * nx (wk K) (pt q) 2 η + 0.2 * nx (wk K) (pt q) 1 η + 0.1 * nx (wk K) (pt q) 5 η) ≤ ∑ x ∈ range (3 * UI (256 + q)), e.p (reveal κ q x) + ∑ x ∈ range (2 * UI (257 + q) + UI (q - 256)), e.p (reveal κ q (3 * UI (256 + q) + x))
  simp only [@after_rev q (by omega), reveal, sum_split _ _ _ _ _ (UI (q - 256)), e.add, e.mul] at a b c ⊢; linarith

variable (h : Ends J k F)
include h
lemma Ends.six (c : κ % 8 = 6 ∧ κ / 128 % 65536 = k) : Stage J κ F := by
  have d : (κ + 1) % 8 = 7 ∧ (κ + 1) / 128 % 65536 = k := by omega
  have s : Stage J (κ + 1) _ := ⟨h.1.comp (sh · (back k)), by omega, by simpa [finish, d, Mean.const] using h.2.2.2⟩
  --> s : Stage J (κ + 1) fun x => F (sh x (back k))
  have n : drop2 (keyz k) = N.ng k := (ng_eq k).symm
  have l := ng_eq k
  --> l : N.ng k = max (106 - keyz k / 256 - LOW) 1
  refine ⟨h.1, by omega, fun e => ?_⟩
  --> e : Ev J
  --> ⊢ e.E F ≤ (avg (crng J.ji J.jk κ 0)).of fun v => e.p (finish κ (N.ST J.ji (κ / 8 % 16)) (min e.m 2) v)
  simpa [finish, c, n, Mean.const, @pt_mk (27242 + 256 * N.ng k + N.ng k / 2) 0 (106 + N.ng k) (106 + N.ng k / 2) (by omega), back, sh_sh, sh_zero]
    using s.fly (q := 27242 + 256 * N.ng k + N.ng k / 2) e (by omega)

lemma Ends.reveal (c : κ % 8 = 6 ∧ κ / 128 % 65536 = k) (e : Ev J) (t : q < 65536 ∧ border q = 0) (m : e.m = 0) :
    112589990684262400 * e.E (Rv (wk F) (pt q)) ≤ ∑ v ∈ range (US q), e.p (reveal κ q v) :=
  reveal_spec (ty := 0) (fun _ _ => h.six (by omega)) e (by omega) (by simpa using h.2.2.1) m

variable (z : J.ji ≠ 0)
include z
lemma Ends.five (c : κ % 8 = 5 ∧ κ / 128 % 65536 = k) : Stage J κ fun η => 1.5 * Rv (wk F) (pt 27242) η := by
  refine ⟨by bdd, by omega, fun e => e.cond (by bdd) (Mean.ge _ fun _ => e.nonneg z _) (by simp +contextual [Rv_zero]) fun m => ?_⟩
  --> e : Ev J;  m : e.m = 0
  --> ⊢ (e.E …) ≤ (avg (crng J.ji J.jk κ 0)).of fun v => e.p (finish κ (N.ST J.ji (κ / 8 % 16)) (min e.m 2) v)
  simp [crng_def, finish, c, e.mul]
  --> ⊢ 1.5 * e.E (Rv (wk F) (pt 27242)) ≤ (avg (US 27242)).of fun v => e.p (Numerics.reveal (κ + 1) 27242 v)
  have := (fact% 12).1; rify at this
  --> this : 3 * ↑(US 27242) ≤ 225179981368524800
  refine le_avg (112589990684262400 / 1.5) 1 (fun _ => e.nonneg z _) ⟨by linarith, by norm_num⟩ (one_mul _).le (fun _ _ => by rw [Nat.div_one]) ?_
  --> ⊢ 112589990684262400 / 1.5 * (1.5 * e.E (Rv (wk F) (pt 27242))) ≤ ↑1 * ∑ v ∈ range (US 27242), …
  grw [← h.reveal (by omega) e (by decide) m]; push_cast; /-> ⊢ … ≤ 1 * (112589990684262400 * e.E (Rv (wk F) (pt 27242))) -/ linarith

variable {j π : ℕ} (hq : N.ST J.ji j + keyz k = q) (t : q < 65536 ∧ border q = 0) (ne : q ≠ 27242) (f0 : ∀ η, 0 ≤ F η)
  (sn : ∀ η : Cfg, F η ≠ 0 → sg (η 0) * sg (η (pt q)) = (-1) ^ π)
def lastVal (F : Cfg → ℝ) (q : ℕ) (η : Cfg) : ℝ := 112589990684262400 / UF q * Rv (wk F) (pt q) η
omit h z in
lemma UF_ok (q) : 3 * UI (256 + q) ≤ UF q ∧ 2 * UI (257 + q) + UI (q - 256) ≤ UF q ∧ 2 * US (65536 + q) ≤ UF q * 3 ∧ 0 < UF q := by unfold UF; omega
include hq t ne f0

lemma Ends.three (c : κ % 8 = 3 ∧ κ / 128 % 65536 = k ∧ κ / 8 % 16 = j) : Stage J κ fun η => lastVal F q η * ind (η (-pt q) % 4 = 0) := by
  simp only [lastVal, mul_assoc]
  --> ⊢ Stage J κ fun η => 112589990684262400 / ↑(UF q) * (Rv (wk F) (pt q) η * ind (η (-pt q) % 4 = 0))
  refine ⟨by bdd, by omega, fun e => e.cond (by bdd) (Mean.ge _ fun _ => e.nonneg z _) (by simp +contextual [Rv_zero]) fun m => ?_⟩
  --> e : Ev J;  m : e.m = 0
  --> ⊢ (e.E …) ≤ (avg (crng J.ji J.jk κ 0)).of fun v => e.p (finish κ (N.ST J.ji (κ / 8 % 16)) (min e.m 2) v)
  obtain ⟨-, -, u, p⟩ := UF_ok q
  --> u : 2 * US (65536 + q) ≤ UF q * 3;  p : 0 < UF q
  simp [crng_def, finish, c, hq, e.mul]
  --> ⊢ (112589990684262400 / ↑(UF q) * e.E fun η => Rv (wk F) (pt q) η * ind (η (-pt q) % 4 = 0)) ≤ (avg (UF q * 3)).of fun v => e.p (if v / 2 < US (65536 + q) then Numerics.reveal (κ + 2) (65536 + q) (v / 2) else 0)
  refine le_avg (g := (e.p <| Numerics.reveal (κ + 2) (65536 + q) ·)) _ 2 (fun _ => e.nonneg z _) ⟨le_rfl, by positivity⟩ u (by simp +contextual) ?_
  --> ⊢ ↑(UF q * 3) * … ≤ ↑2 * ∑ v ∈ range (US (65536 + q)), e.p (Numerics.reveal (κ + 2) (65536 + q) v)
  grw [← reveal_spec (ty := 1) (fun _ _ => h.five z (by omega)) e (by rw [border_zero] at *; omega) (by simp +contextual [Rv_zero]) m,
    e.mono (G := fun η => 2 / 3 * Rv (wk fun η => 1.5 * Rv (wk F) (pt 27242) η) (pt (65536 + q)) η) (fun η g => ?_) (by bdd), e.mul]
  --> ⊢ ↑(UF q * 3) * (112589990684262400 / ↑(UF q) * (2 / 3 * e.E (Rv (wk fun η => 1.5 * Rv (wk F) (pt 27242) η) (pt (65536 + q))))) ≤ ↑2 * (112589990684262400 * e.E (Rv (wk fun η => 1.5 * Rv (wk F) (pt 27242) η) (pt (65536 + q))))
  · push_cast; field_simp; /-> ⊢ e.E (Rv (wk fun η => 1.5 * Rv (wk F) (pt 27242) η) (pt (65536 + q))) ≤ e.E (Rv (wk fun η => 1.5 * Rv (wk F) (pt 27242) η) (pt (65536 + q))) -/ rfl
  --> η : Cfg;  g : η 0 % 4 = e.m
  --> ⊢ … ≤ 2 / 3 * Rv (wk fun η => 1.5 * Rv (wk F) (pt 27242) η) (pt (65536 + q)) η
  have b := h.1
  --> b : Bdd F
  have r := Rv_nonneg (wk_nonneg b f0)
  --> r : ∀ (u : Site) (η : Cfg), 0 ≤ Rv (wk F) u η
  rw [show pt (65536 + q) = pt q by sites, show pt 27242 = 0 from rfl]
  --> ⊢ Rv (wk F) (pt q) η * ind (η (-pt q) % 4 = 0) ≤ 2 / 3 * Rv (wk fun η => 1.5 * Rv (wk F) 0 η) (pt q) η
  have B : Bdd fun η => 1.5 * Rv (wk F) 0 η := by bdd
  by_cases x : η (-pt q) % 4 = 0
  swap; /-> x : ¬η (-pt q) % 4 = 0 -/ simpa [x] using Rv_nonneg (wk_nonneg B fun η => by linarith [r 0 η]) _ _
  --> x : η (-pt q) % 4 = 0
  have w (o) : nx (wk F) (pt q) o η ≤ 2 / 3 * nx (wk fun η => 1.5 * Rv (wk F) 0 η) (pt q) o η := by
    refine ((wk_spec F).split {0} 0 r (fun u η => ?_) (by simpa [Un, nxt, sh, put, show pt q ≠ 0 by rw [Ne]; sites])).trans ?_
    --> g : η✝ 0 % 4 = e.m;  x : η✝ (-pt q) % 4 = 0;  u : Site
    --> ⊢ Un (image 0 {0}) u η → ind (u = 0) * F η ≤ 0
    · by_cases g : u = 0 <;> simp +contextual [g, Un, h.2.2.1]
    --> ⊢ ∑ i ∈ {0}, wk (fun η => ind (Un (image 0 {0}) (0 i) η) * Rv (wk F) (0 i) η) (pt q + mv o + -0 i) (nxt η o) ≤ …
    simpa [Un, Rv_ind, nx] using (wk_spec (Rv (wk F) 0)).cmp (wk_sum {0} (fun _ => 2 / 3) 0 fun _ => B) (fun _ _ => True)
      (fun _ _ _ => by simp [PP]; linarith) (u := pt q + mv o) (η := nxt η o) trivial
  simp only [Rv_eq (g.trans m) _ (pt q), ind_pos x]; /-> ⊢ (0.3 * nx (wk F) (pt q) 2 η + 0.2 * nx (wk F) (pt q) 1 η + 0.1 * nx (wk F) (pt q) 5 η) * 1 ≤ 2 / 3 * (0.3 * nx (wk fun η => 1.5 * Rv (wk F) 0 η) (pt q) 2 η + 0.2 * nx (wk fun η => 1.5 * Rv (wk F) 0 η) (pt q) 1 η + 0.1 * nx (wk fun η => 1.5 * Rv (wk F) 0 η) (pt q) 5 η) -/ linarith [w 1, w 2, w 5]

include sn
lemma Ends.four {p} (c : κ % 8 = 4 ∧ κ / 128 % 65536 = k ∧ κ / 8 % 16 = j ∧ κ / 8388608 = p ∧ p < 2) :
    Stage J κ fun η => lastVal F q η * ind (sg (η (-pt q)) * (-1) ^ p = (-1) ^ π) := by
  simp only [lastVal, mul_assoc]
  --> ⊢ Stage J κ fun η => 112589990684262400 / ↑(UF q) * (Rv (wk F) (pt q) η * …)
  refine ⟨by bdd, by omega, fun e => e.cond (by bdd) (Mean.ge _ fun _ => e.nonneg z _) (by simp +contextual [Rv_zero]) fun m => ?_⟩
  --> e : Ev J;  m : e.m = 0
  --> ⊢ (e.E …) ≤ (avg (crng J.ji J.jk κ 0)).of fun v => e.p (finish κ (N.ST J.ji (κ / 8 % 16)) (min e.m 2) v)
  obtain ⟨_, _, -, u⟩ := UF_ok q
  --> left✝¹ : 3 * UI (256 + q) ≤ UF q;  left✝ : 2 * UI (257 + q) + UI (q - 256) ≤ UF q;  u : 0 < UF q
  have b := h.1
  --> b : Bdd F
  have v (η : Cfg) (g : η 0 % 4 = 0) (a : sg (η (-pt q)) * (-1) ^ p = (-1) ^ π) (o) (s : sg (code o) = -(-1) ^ p) : nx (wk F) (pt q) o η ≤ 0 := by
    have f {a b} (h : a % 4 = b % 4) : sg a = sg b := by rw [sg, sg, h]
    have n : pt q ≠ 0 := by rw [Ne]; /-> ⊢ ¬pt q = 0 -/ sites
    refine ((wk_spec F).keep (wk_spec fun η => ind (sg (η (pt q)) = -(-1) ^ p) * F η) (pt q) _ _ ?_ fun u ξ i => ?_).trans
      ((wk_spec _).keep .zero 0 _ _ ?_ fun u ξ i => ?_)
    --> ⊢ nxt η o (pt q - (pt q + mv o)) % 4 ≠ 0
    · simp [nxt, sh, put, Nat.add_mod, g]; intro x; /-> x : code o % 4 = 0  ⊢ False -/ simp [sg, x] at s
    --> u : Site;  ξ : Cfg;  i : ξ (pt q - u) % 4 = nxt η o (pt q - (pt q + mv o)) % 4
    --> ⊢ ind (u = 0) * F ξ ≤ ind (u = 0) * (ind (sg (ξ (pt q)) = -(-1) ^ p) * F ξ)
    · by_cases x : u = 0 <;> simp [x, nxt, sh, put, Nat.add_mod, g] at i ⊢; /-> x : u = 0;  i : ξ (pt q) % 4 = code o % 4  ⊢ F ξ ≤ ind (sg (ξ (pt q)) = -(-1) ^ p) * F ξ -/ simp [f i, s]
    --> ⊢ nxt η o (0 - (pt q + mv o)) % 4 ≠ 0
    · simp [nxt, sh, put, n]; intro x; /-> x : η (-pt q) % 4 = 0  ⊢ False -/ simpa [sg, x] using a.symm
    --> u : Site;  ξ : Cfg;  i : ξ (0 - u) % 4 = nxt η o (0 - (pt q + mv o)) % 4
    --> ⊢ ind (u = 0) * (ind (sg (ξ (pt q)) = -(-1) ^ p) * F ξ) ≤ 0 u ξ
    by_cases x : u = 0 <;> simp [x, nxt, sh, put, n, ind] at i ⊢
    --> x : u = 0;  i : ξ 0 % 4 = η (-pt q) % 4  ⊢ (if sg (ξ (pt q)) = -(-1) ^ p then F ξ else 0) ≤ 0
    split; swap; /-> h✝ : ¬sg (ξ (pt q)) = -(-1) ^ p  ⊢ 0 ≤ 0 -/ rfl
    --> h✝ : sg (ξ (pt q)) = -(-1) ^ p  ⊢ F ξ ≤ 0
    refine le_of_eq (of_not_not fun y => ?_)
    --> y : ¬F ξ = 0  ⊢ False
    have := sn ξ y; rw [f i, ‹sg (ξ _) = _›, mul_neg, a] at this; /-> this : -(-1) ^ π = (-1) ^ π -/ simp [CharZero.neg_eq_self_iff] at this
  have g (κ c o l) := (h.six (κ := κ) c).go (ty := 0) (q := q) e (by omega) (by simpa using h.2.2.1) o l
  --> g : ∀ (κ : ℕ), κ % 8 = 6 ∧ κ / 128 % 65536 = k → ∀ o < 7, 11258999068426240 * e.E (nx (wk F) (pt q) o) ≤ ↑(UI (after q o)) * e.p (8 * q + (o + 2097152 * κ))
  have g2 := g (κ + 2) (by omega) 2; replace g := g (flip (κ + 2)) (by unfold flip; omega); have g1 := g 1; have g5 := g 5
  --> g2 : 2 < 7 → 11258999068426240 * e.E (nx (wk F) (pt q) 2) ≤ ↑(UI (after q 2)) * e.p (8 * q + (2 + 2097152 * (κ + 2)))
  --> g : ∀ o < 7, … ≤ ↑(UI (after q o)) * e.p (8 * q + (o + 2097152 * flip (κ + 2)))
  --> g1 : 1 < 7 → 11258999068426240 * e.E (nx (wk F) (pt q) 1) ≤ ↑(UI (after q 1)) * e.p (8 * q + (1 + 2097152 * flip (κ + 2)))
  --> g5 : 5 < 7 → 11258999068426240 * e.E (nx (wk F) (pt q) 5) ≤ ↑(UI (after q 5)) * e.p (8 * q + (5 + 2097152 * flip (κ + 2)))
  grw [e.mul, e.mono (G := fun η => (1 - p) * 0.3 * nx (wk F) (pt q) 2 η + p * (0.2 * nx (wk F) (pt q) 1 η + 0.1 * nx (wk F) (pt q) 5 η)) (fun η g => ?_) (by bdd)]
  --> ⊢ (112589990684262400 / ↑(UF q) * e.E fun η => (1 - ↑p) * 0.3 * nx (wk F) (pt q) 2 η + ↑p * (0.2 * nx (wk F) (pt q) 1 η + 0.1 * nx (wk F) (pt q) 5 η)) ≤ …
  · simp [crng_def, finish, c, hq, e.mul, e.add, @after_rev q (by omega), show κ < 8388608 ↔ p = 0 by omega] at g1 g2 g5 ⊢
    --> g1 : 11258999068426240 * e.E (nx (wk F) (pt q) 1) ≤ ↑(UI (257 + q)) * e.p (8 * q + (1 + 2097152 * flip (κ + 2)))
    --> g2 : 11258999068426240 * e.E (nx (wk F) (pt q) 2) ≤ ↑(UI (256 + q)) * e.p (8 * q + (2 + 2097152 * (κ + 2)))
    --> g5 : 11258999068426240 * e.E (nx (wk F) (pt q) 5) ≤ ↑(UI (q - 256)) * e.p (8 * q + (5 + 2097152 * flip (κ + 2)))
    --> ⊢ 112589990684262400 / ↑(UF q) * ((1 - ↑p) * 0.3 * e.E (nx (wk F) (pt q) 2) + ↑p * (0.2 * e.E (nx (wk F) (pt q) 1) + 0.1 * e.E (nx (wk F) (pt q) 5))) ≤ (avg (UF q * 3)).of fun v => e.p (if v / 3 + p * (3 * UI (256 + q)) < if p = 0 then 3 * UI (256 + q) else US q then Numerics.reveal (κ + 2) q (v / 3 + p * (3 * UI (256 + q))) else 0)
    refine le_avg (n := if p = 0 then 3 * UI (256 + q) else 2 * UI (257 + q) + UI (q - 256)) (g := fun v => e.p (Numerics.reveal (κ + 2) q (p * (3 * UI (256 + q)) + v)))
      _ 3 (fun _ => e.nonneg z _) ⟨le_rfl, by positivity⟩ (by split <;> omega) (fun v l => ?_) ?_ <;> obtain rfl | rfl : p = 0 ∨ p = 1 := (by omega)
    --> c : κ % 8 = 4 ∧ κ / 128 % 65536 = k ∧ κ / 8 % 16 = j ∧ κ / 8388608 = 0 ∧ 0 < 2
    --> v : ∀ (η : Cfg), η 0 % 4 = 0 → sg (η (-pt q)) * (-1) ^ 0 = (-1) ^ π → ∀ (o : ℕ), sg (code o) = -(-1) ^ 0 → nx (wk F) (pt q) o η ≤ 0
    --> l : v✝ / 3 < if 0 = 0 then 3 * UI (256 + q) else 2 * UI (257 + q) + UI (q - 256)
    --> ⊢ e.p (Numerics.reveal (κ + 2) q (0 * (3 * UI (256 + q)) + v✝ / 3)) = e.p (if v✝ / 3 + 0 * (3 * UI (256 + q)) < if 0 = 0 then 3 * UI (256 + q) else US q then Numerics.reveal (κ + 2) q (v✝ / 3 + 0 * (3 * UI (256 + q))) else 0)
    iterate 2 simp at l; simp [l, US, add_comm (_ / 3)]
    --> c : κ % 8 = 4 ∧ κ / 128 % 65536 = k ∧ κ / 8 % 16 = j ∧ κ / 8388608 = 0 ∧ 0 < 2
    --> v : ∀ (η : Cfg), η 0 % 4 = 0 → sg (η (-pt q)) * (-1) ^ 0 = (-1) ^ π → ∀ (o : ℕ), sg (code o) = -(-1) ^ 0 → nx (wk F) (pt q) o η ≤ 0
    --> ⊢ ↑(UF q * 3) * (112589990684262400 / ↑(UF q) * ((1 - ↑0) * 0.3 * e.E (nx (wk F) (pt q) 2) + ↑0 * …)) ≤ ↑3 * ∑ v ∈ range (if 0 = 0 then 3 * UI (256 + q) else 2 * UI (257 + q) + UI (q - 256)), e.p (Numerics.reveal (κ + 2) q (0 * (3 * UI (256 + q)) + v))
    all_goals simp [Numerics.reveal, sum_split _ _ _ _ _ (UI (q - 256))]; field_simp; linarith
  --> η : Cfg;  g : η 0 % 4 = e.m
  --> ⊢ Rv (wk F) (pt q) η * … ≤ (1 - ↑p) * 0.3 * nx (wk F) (pt q) 2 η + ↑p * (0.2 * nx (wk F) (pt q) 1 η + 0.1 * nx (wk F) (pt q) 5 η)
  replace g := g.trans m
  --> g : η 0 % 4 = 0
  have n (o) : 0 ≤ nx (wk F) (pt q) o η := wk_nonneg b f0 ..
  have := n 1; have := n 2; have := n 5
  --> this✝¹ : 0 ≤ nx (wk F) (pt q) 1 η;  this✝ : 0 ≤ nx (wk F) (pt q) 2 η;  this : 0 ≤ nx (wk F) (pt q) 5 η
  rw [Rv_eq g, ind]; split <;> rename_i a <;> obtain rfl | rfl : p = 0 ∨ p = 1 := (by omega)
  --> c : κ % 8 = 4 ∧ κ / 128 % 65536 = k ∧ κ / 8 % 16 = j ∧ κ / 8388608 = 0 ∧ 0 < 2
  --> v : ∀ (η : Cfg), η 0 % 4 = 0 → sg (η (-pt q)) * (-1) ^ 0 = (-1) ^ π → ∀ (o : ℕ), sg (code o) = -(-1) ^ 0 → nx (wk F) (pt q) o η ≤ 0
  --> a : sg (η (-pt q)) * (-1) ^ 0 = (-1) ^ π
  --> ⊢ (0.3 * nx (wk F) (pt q) 2 η + 0.2 * nx (wk F) (pt q) 1 η + 0.1 * nx (wk F) (pt q) 5 η) * 1 ≤ (1 - ↑0) * 0.3 * nx (wk F) (pt q) 2 η + ↑0 * …
  all_goals push_cast
  --> ⊢ … ≤ (1 - 0) * 0.3 * nx (wk F) (pt q) 2 η + 0 * …
  · linarith [v η g a 1 (by simp [sg, code]), v η g a 5 (by simp [sg, code])]
  --> c : κ % 8 = 4 ∧ κ / 128 % 65536 = k ∧ κ / 8 % 16 = j ∧ κ / 8388608 = 1 ∧ 1 < 2
  --> v : ∀ (η : Cfg), η 0 % 4 = 0 → sg (η (-pt q)) * (-1) ^ 1 = (-1) ^ π → ∀ (o : ℕ), sg (code o) = -(-1) ^ 1 → nx (wk F) (pt q) o η ≤ 0
  --> a : sg (η (-pt q)) * (-1) ^ 1 = (-1) ^ π  ⊢ … ≤ (1 - 1) * 0.3 * nx (wk F) (pt q) 2 η + 1 * …
  · linarith [v η g a 2 (by simp [sg, code])]
  --> a : ¬sg (η (-pt q)) * (-1) ^ 0 = (-1) ^ π  ⊢ … * 0 ≤ (1 - 0) * 0.3 * nx (wk F) (pt q) 2 η + 0 * …
  all_goals linarith

lemma Ends.two (c : κ % 8 = 2 ∧ κ / 128 % 65536 = k ∧ κ / 8 % 16 = j ∧ κ / 8388608 = π % 2) (e : Ev J) : e.E (lastVal F q) ≤ e.p (fly κ q) := by
  have b : Bdd (lastVal F q) := by unfold lastVal; /-> ⊢ Bdd fun η => 112589990684262400 / ↑(UF q) * Rv (wk F) (pt q) η -/ bdd
  have s (m) : ∃ K, Stage J (if min m 2 = 0 then κ + 1 else (κ + 2 + 8388608 * (min m 2 - 1)) % 16777216) K ∧
      ∀ η : Cfg, η (-pt q) % 4 = m → K η = lastVal F q η := by
    split <;> rename_i g
    --> g : min m 2 = 0  ⊢ ∃ K, Stage J (κ + 1) K ∧ ∀ (η : Cfg), η (-pt q) % 4 = m → K η = lastVal F q η
    · exact ⟨_, h.three z hq t ne f0 (by omega), fun _ _ => by rw [ind_pos (by omega), mul_one]⟩
    --> g : ¬min m 2 = 0  ⊢ ∃ K, Stage J ((κ + 2 + 8388608 * (min m 2 - 1)) % 16777216) K ∧ …
    refine ⟨_, h.four (p := (π + (min m 2 - 1)) % 2) z hq t ne f0 sn (by omega), fun η a => ?_⟩
    --> η : Cfg;  a : η (-pt q) % 4 = m
    --> ⊢ lastVal F q η * ind (sg (η (-pt q)) * (-1) ^ ((π + (min m 2 - 1)) % 2) = (-1) ^ π) = lastVal F q η
    obtain rfl | rfl | rfl : m = 1 ∨ m = 2 ∨ m = 3 := by omega
    --> ⊢ lastVal F q η * ind (sg (η (-pt q)) * (-1) ^ ((π + (min 1 2 - 1)) % 2) = (-1) ^ π) = lastVal F q η
    all_goals simp [← neg_one_pow_eq_pow_mod_two, sg, a, pow_add]
  suffices s : Stage J κ fun η => lastVal F q (sh η (pt q)) by simpa [sh_sh, sh_zero] using s.fly e ⟨t.1, ne⟩
  refine ⟨b.comp _, by omega, fun e => ?_⟩
  --> ⊢ (e.E fun η => lastVal F q (sh η (pt q))) ≤ (avg (crng J.ji J.jk κ 0)).of fun v => e.p (finish κ (N.ST J.ji (κ / 8 % 16)) (min e.m 2) v)
  simp only [finish, c, hq, if_true, Mean.const]; split
  --> h✝ : q / 256 ≤ 212 ∧ q % 256 ≤ 212
  --> ⊢ … ≤ e.p (fly (if min e.m 2 = 0 then κ + 1 else (κ + 2 + 8388608 * (min e.m 2 - 1)) % 16777216) (54484 - q))
  · obtain ⟨K, s, v⟩ := s e.m
    --> K : Cfg → ℝ
    --> s : Stage J (if min e.m 2 = 0 then κ + 1 else (κ + 2 + 8388608 * (min e.m 2 - 1)) % 16777216) K
    --> v : ∀ (η : Cfg), η (-pt q) % 4 = e.m → K η = lastVal F q η
    refine (e.mono (fun η g => ?_) (b.comp _) (s.1.comp _)).trans (s.fly e (by omega))
    --> η : Cfg;  g : η 0 % 4 = e.m  ⊢ lastVal F q (sh η (pt q)) ≤ K (sh η (-pt (54484 - q)))
    rw [show -pt (54484 - q) = pt q by clear c; rw [(pt_mk (q := 54484 - q) 0 (212 - q / 256) (212 - q % 256)).2]; sites, v]; /-> ⊢ sh η (pt q) (-pt q) % 4 = e.m -/ simpa [sh]
  --> h✝ : ¬(q / 256 ≤ 212 ∧ q % 256 ≤ 212)  ⊢ (e.E fun η => lastVal F q (sh η (pt q))) ≤ e.p 1
  exact e.halt (b.comp _) (fun η => let ⟨_, s, v⟩ := s (sh η (pt q) (-pt q) % 4); v _ rfl ▸ s.le _) (by simp) (by simp [border])

end RW

end
end

section -- Order


/-! How the controller chooses the order in which the sites of a shape are revealed. -/
open Finset Problem Numerics Chance
set_option maxHeartbeats 400000
noncomputable section
namespace RW

def DD (ji : ℕ) : ℕ → ℕ := sift.D (N.jh ji) (N.mass ji) (N.MX ji)
lemma DD_fold (ji) : sift.D (N.jh ji) (N.mass ji) (N.MX ji) = DD ji := (rfl)
def src (w : ℕ) : ℕ := w / 32768 % 8192
def nib (w a : ℕ) : ℕ := w / 2 ^ (28 + 4 * a) % 16
lemma opt_eq (ji w a) : N.opt ji w a = DD ji (src w + a) * N.MX ji (16 * (w / 16 % 32) + nib w a) := by simp only [N.opt.eq, DD, src, nib, P2]
def tot (ji i : ℕ) : ℕ := if EW i % 16 = 0 then if 16 * (EW i / 16 % 32) % 32 ≠ 0 then N.mass ji (EI i) (HD ji % 2048) else 0
  else ∑ a ∈ range (EW i % 16), N.opt ji (EW i) a
def NN (ji i : ℕ) : ℕ := DD ji i * (3276800 * (EW i / 512 % 64))
lemma DD_eq (ji i) (h : EW i % 16 ≤ 8 ∧ src (EW i) + EW i % 16 ≤ i) : DD ji i = let c := wr (DD ji) i (i - EW i % 16 - 1)
    if 16 * (EW i / 16 % 32) % 32 ≠ 0 then 32 * tot ji i / (104857600 * (EW i / 512 % 64)) + 1 else max c ((200 * (c * (EW i / 512 % 64)) - tot ji i) / 1600 + 1) := by
  conv_lhs => rw [DD, N.D.eq]
  beta_reduce; extract_lets w b r s c
  --> w b r s c : ℕ
  --> ⊢ (if r % 32 ≠ 0 then 32 * s / (104857600 * (w / 512 % 64)) + 1 else max c ((200 * (c * (w / 512 % 64)) - s) / 1600 + 1)) = if 16 * (EW i / 16 % 32) % 32 ≠ 0 then … else max c✝ ((200 * (c✝ * (EW i / 512 % 64)) - tot ji i) / 1600 + 1)
  suffices s = tot ji i by simp only [this, c, DD_fold, r, w]; /-> this : s = tot ji i  ⊢ (if 16 * (EW i / 16 % 32) % 32 ≠ 0 then … else max (if 16 * (EW i / 16 % 32) % 32 ≠ 0 then 0 else wr (DD ji) i (i - EW i % 16 - 1)) ((200 * ((if 16 * (EW i / 16 % 32) % 32 ≠ 0 then 0 else wr (DD ji) i (i - EW i % 16 - 1)) * (EW i / 512 % 64)) - tot ji i) / 1600 + 1)) = if 16 * (EW i / 16 % 32) % 32 ≠ 0 then 32 * tot ji i / (104857600 * (EW i / 512 % 64)) + 1 else … -/ split_ifs <;> first | rfl | omega
  have e (a) (l : a < EW i % 16) : src (EW i) + a < i := by omega
  replace h := h.1
  --> h : EW i % 16 ≤ 8
  simp only [s, b, r, w, tot, N.item.eq, N.item'.eq, DD_fold, opt_eq, nib, ← src.eq_1, wr]; clear * - h e
  interval_cases EW i % 16 <;> simp [sum_range_succ, ↓e, N.jh.eq, add_assoc]

/-- The word `w` lists the `n` sites of the block of entries at `r`. -/
def Blk (ji w r n : ℕ) : Prop := w % 16 = n ∧ n ≤ 9 ∧ ∀ p < n, badblock w r p = 0 ∧ EI (r + p) < dep ji
variable {ji w r n a b i j : ℕ}
lemma Blk.ok (h : Blk ji w r n) (l : a < n) : let u := EW (r + a); let v := EW (r + n + a)
    r + n + n ≤ 4608 ∧ nib w a = EI (r + a) ∧ ER (r + a) = r ∧ u % 16 + 1 = n ∧ v % 16 = u % 16 ∧ 16 * (u / 16 % 32) = 32 * EI (r + a) + 16 ∧
    16 * (v / 16 % 32) = 32 + 32 * EI (r + a) ∧ 0 < u / 512 % 64 ∧ v / 512 % 64 = u / 512 % 64 ∧ src v = r + a + 1 ∧ u % 16 ≤ src u ∧ src u + u % 16 ≤ r ∧
    ∀ b < u % 16, nib u b = EI (r + if b < a then b else b + 1) ∧ nib v b = EI (r + (a + 1 + b) % n) ∧ nib u b ≠ EI (r + a) := by
  obtain ⟨rfl, -, h⟩ := h; exact of_not_not fun g => one_ne_zero (ite_eq_left_iff.1 (h a l).1 g)
lemma Blk.lt (h : Blk ji w r n) (l : a < n) : EI (r + a) < dep ji := (h.2.2 a l).2
lemma Blk.other (h : Blk ji w r n) (l : a < n) (m : b < n) (g : b ≠ a) : ∃ c < EW (r + a) % 16, nib (EW (r + a)) c = EI (r + b) ∧ EI (r + b) ≠ EI (r + a) := by
  obtain ⟨-, -, -, _, -, -, -, -, -, -, -, -, h⟩ := h.ok l
  --> left✝ : EW (r + a) % 16 + 1 = n
  --> h : ∀ b < EW (r + a) % 16, nib (EW (r + a)) b = EI (r + if b < a then b else b + 1) ∧ nib (EW (r + n + a)) b = EI (r + (a + 1 + b) % n) ∧ nib (EW (r + a)) b ≠ EI (r + a)
  obtain ⟨c, x, y⟩ : ∃ c < EW (r + a) % 16, (if c < a then c else c + 1) = b := ⟨if b < a then b else b - 1, by split_ifs <;> omega⟩
  rw [← y, ← (h c x).1]; /-> ⊢ ∃ c_1 < EW (r + a) % 16, nib (EW (r + a)) c_1 = nib (EW (r + a)) c ∧ nib (EW (r + a)) c ≠ EI (r + a) -/ exact ⟨c, x, rfl, (h c x).2.2⟩
lemma Blk.inj (h : Blk ji w r n) (l : a < n) (m : b < n) : EI (r + b) = EI (r + a) ↔ b = a :=
  ⟨fun e => of_not_not fun g => (h.other l m g).choose_spec.2.2 e, by simp +contextual⟩

def SS (ji j : ℕ) : Site := ps (nthPos ji j)
def XS (ji r n : ℕ) : Finset Site := (range n).image fun a => SS ji (EI (r + a))
def gq (ji i j : ℕ) : ℕ := 27242 + N.ST ji i - N.ST ji j
lemma dep_lt (ji) : dep ji < 16 := Nat.mod_lt _ (by simp)
lemma gq_ok (ji i j) : gq ji i j < 65536 ∧ gq ji i j + N.ST ji j = 27242 + N.ST ji i ∧ border (65536 + gq ji i j) = 0 ∧ pt (65536 + gq ji i j) = SS ji i - SS ji j := by
  have w (i) : ∃ a < 64, ∃ b < 64, N.ST ji i = 256 * a + b ∧ SS ji i = vec a b :=
    ⟨_, by unfold nthPos pos; omega, _, by omega, by rw [ST_eq]; sites, rfl⟩
  obtain ⟨a, _, b, _, _, x⟩ := w i; obtain ⟨c, _, d, _, _, y⟩ := w j
  --> a : ℕ;  left✝⁵ : a < 64;  b : ℕ;  left✝⁴ : b < 64;  left✝³ : N.ST ji i = 256 * a + b
  --> x : SS ji i = vec ↑a ↑b;  c : ℕ;  left✝² : c < 64;  d : ℕ;  left✝¹ : d < 64
  --> left✝ : N.ST ji j = 256 * c + d;  y : SS ji j = vec ↑c ↑d
  have : gq ji i j = 256 * (106 + a - c) + (106 + b - d) := by unfold gq; /-> ⊢ 27242 + N.ST ji i - N.ST ji j = 256 * (106 + a - c) + (106 + b - d) -/ omega
  rw [(pt_mk 1 (106 + a - c) (106 + b - d)).2, x, y, border_zero]; /-> ⊢ gq ji i j < 65536 ∧ … ∧ (65536 + gq ji i j < 262144 → 0 < (65536 + gq ji i j) % 256 ∧ (65536 + gq ji i j) % 256 < 255 ∧ 256 ≤ (65536 + gq ji i j) % 65536 ∧ (65536 + gq ji i j) % 65536 < 65280) ∧ vec (↑(106 + a - c) - 106) (↑(106 + b - d) - 106) = vec ↑a ↑b - vec ↑c ↑d -/ and_intros <;> first | sites | omega
lemma MX_eq (l : j < dep ji) (i) : N.MX ji (32 * i + 16 + j) = UD (65536 + gq ji i j) ∧ N.MX ji (32 + 32 * i + j) = AA (gq ji i j) := by
  have := dep_lt ji
  --> this : dep ji < 16
  simp only [N.MX.eq, show (32 * i + 16 + j) % 16 = j ∧ (32 + 32 * i + j) % 16 = j ∧ (32 * i + 16 + j) / 16 = 2 * i + 1 ∧ (32 + 32 * i + j) / 16 = 2 * i + 2 by omega]
  simp [jn_eq, l.not_ge, gq, Nat.mul_add_div]; /-> ⊢ (32 * i + 16 + j < 16 → 3276800 * (EW (N.jw ji / 32768 % 8192 + (dep ji - 1 - (32 * i + 16 + j))) / 512 % 64) = UD (65536 + (27242 + N.ST ji i - N.ST ji j))) ∧ (32 + 32 * i + j < 16 → 3276800 * (EW (N.jw ji / 32768 % 8192 + (dep ji - 1 - (32 + 32 * i + j))) / 512 % 64) = AA (27242 + N.ST ji i - N.ST ji j)) -/ omega

lemma Blk.tot (h : Blk ji w r n) (l : a < n) : tot ji (r + a) < NN ji (r + a) := by
  have g := h.ok l; have := h.2.1
  --> this : n ≤ 9
  rw [NN, DD_eq _ _ (by omega)]; dsimp only
  --> ⊢ RW.tot ji (r + a) < (if 16 * (EW (r + a) / 16 % 32) % 32 ≠ 0 then 32 * RW.tot ji (r + a) / (104857600 * (EW (r + a) / 512 % 64)) + 1 else max (wr (DD ji) (r + a) (r + a - EW (r + a) % 16 - 1)) ((200 * (wr (DD ji) (r + a) (r + a - EW (r + a) % 16 - 1) * (EW (r + a) / 512 % 64)) - RW.tot ji (r + a)) / 1600 + 1)) * (3276800 * (EW (r + a) / 512 % 64))
  rw [if_pos (by omega), show 104857600 = 32 * 3276800 from rfl, mul_assoc, Nat.mul_div_mul_left _ _ (by simp), mul_comm]
  --> ⊢ RW.tot ji (r + a) < 3276800 * (EW (r + a) / 512 % 64) * (RW.tot ji (r + a) / (3276800 * (EW (r + a) / 512 % 64)) + 1)
  exact Nat.lt_mul_div_succ _ (by omega)

lemma pick_eq {x} (l : a < w % 16 ∧ a < 9) (h : x < N.opt ji w a) : N.pick ji w (∑ i ∈ range a, N.opt ji w i + x) = a + 16 * x := by
  let P (f : ℕ → ℕ → ℕ) (n) := ∀ i ≤ a, a < i + n → f i (∑ i ∈ Ico i a, N.opt ji w i + x) = a + 16 * x
  have s {f n} (p : P f n) : P (N.attempt ji w f) (n + 1) := fun i g _ => by
    --> f : ℕ → ℕ → ℕ;  n : ℕ;  p : P f n;  i : ℕ;  g : i ≤ a;  x✝ : a < i + (n + 1)
    --> ⊢ N.attempt ji w f i (∑ i ∈ Ico i a, N.opt ji w i + x) = a + 16 * x
    obtain rfl | g := g.eq_or_lt; /-> l : i < w % 16 ∧ i < 9;  h : x < N.opt ji w i;  g : i ≤ i;  x✝ : i < i + (n + 1)  ⊢ N.attempt ji w f i (∑ i ∈ Ico i i, N.opt ji w i + x) = i + 16 * x -/ simp [N.attempt.eq, h]
    --> g : i < a
    simp [N.attempt.eq, sum_eq_sum_Ico_succ_bot g, add_assoc, p (i + 1) g (by omega), show i + 1 ≠ w % 16 by omega]
  have z : P N.none 0 := fun _ => by omega
  iterate 9 replace z := s z
  --> z : P (N.attempt ji w (N.attempt ji w (N.attempt ji w (N.attempt ji w (N.attempt ji w (N.attempt ji w (N.attempt ji w (N.attempt ji w (N.attempt ji w N.none))))))))) (0 + 1 + 1 + 1 + 1 + 1 + 1 + 1 + 1 + 1)
  simpa [N.pick.eq, l] using z 0

lemma wk_scale {F K : Cfg → ℝ} {c} (a : Bdd F) (b : Bdd K) (h : ∀ η, F η ≤ c * K η) (u η) : wk F u η ≤ c * wk K u η := by
  simpa using (wk_spec F).cmp (wk_sum {0} (fun _ => c) 0 fun _ => b) (fun _ _ => True) (fun u _ _ => by by_cases g : u = 0 <;> simp [PP, g, h]) (u := u) (η := η) trivial

/-- The payoffs `A k` vanish unless the walker's site and the sites of `X` are revealed, with a product of signs that goes with `p`. -/
def Src (J : Job) (X : Finset Site) (p : ℕ) (A : ℕ → Cfg → ℝ) : Prop := ∀ k, Bdd (A k) ∧ (∀ η, 0 ≤ A k η) ∧ (k < 36864 → Ends J k (A k) ∧
  ∃ π, (KP k 2 ≠ 0 → π % 2 = (p + coef (HD J.ji) (keyz k) + SIDE) % 2) ∧
    ∀ η, A k η ≠ 0 → -pt (keyz k) ∉ X ∧ sg (η 0) * ∏ x ∈ X, sg (η (x + pt (keyz k))) = (-1) ^ π)
def cw (ji k : ℕ) : ℝ := 112589990684262400 * 8192 / N.ju ji * |res (HD ji) (keyz k)|
def WW (ji : ℕ) (A : ℕ → Cfg → ℝ) : Site → Cfg → ℝ := fun u η => ∑ k ∈ range 36864, cw ji k * wk (A k) (u + pt (keyz k)) η
lemma WW_def (ji A) : WW ji A = fun u η => ∑ k ∈ range 36864, cw ji k * wk (A k) (u + pt (keyz k)) η := by delta WW; /-> ⊢ (fun u η => …) = fun u η => ∑ k ∈ range 36864, cw ji k * wk (A k) (u + pt (keyz k)) η -/ rfl
attribute [irreducible] WW
lemma WW_bdd (ji A u) : Bdd (WW ji A u) := by rw [WW_def]; /-> ⊢ Bdd ((fun u η => ∑ k ∈ range 36864, cw ji k * wk (A k) (u + pt (keyz k)) η) u) -/ bdd
macro_rules | `(tactic| bdd_atom) => `(tactic| apply WW_bdd)
lemma Rv_WW (ji A u) : Rv (WW ji A) u = fun η => ∑ k ∈ range 36864, cw ji k * Rv (wk (A k)) (u + pt (keyz k)) η := by
  ext; simp only [WW_def, Rv, PP, mul_sum]; rw [sum_comm]; /-> x✝ : Cfg  ⊢ ∑ y ∈ range 36864, ∑ x ∈ range 7, pw (x✝ 0) x * (ind (code x % 4 ≠ 0) * (cw ji y * wk (A y) (u + mv x + pt (keyz y)) (nxt x✝ x))) = ∑ x ∈ range 36864, ∑ i ∈ range 7, cw ji x * (pw (x✝ 0) i * (ind (code i % 4 ≠ 0) * wk (A x) (u + pt (keyz x) + mv i) (nxt x✝ i))) -/ simp only [mul_left_comm (cw ..), add_right_comm u]
def BB (ji : ℕ) (A : ℕ → Cfg → ℝ) (X : Finset Site) (u : Site) (η : Cfg) : ℝ := ind (Un X u η) * Rv (WW ji A) u η
lemma BB_bdd (ji A X u) : Bdd (BB ji A X u) := by unfold BB; /-> ⊢ Bdd fun η => ind (Un X u η) * Rv (WW ji A) u η -/ bdd
macro_rules | `(tactic| bdd_atom) => `(tactic| apply BB_bdd)

variable {J : Job} {X : Finset Site} {p : ℕ} {A : ℕ → Cfg → ℝ}
lemma Src.wk (h : Src J X p A) : Wk (fun u η => ∑ k ∈ range 36864, cw ji k * (ind (u + pt (keyz k) = 0) * A k η)) (WW ji A) :=
  by rw [WW_def]; generalize range _ = s; /-> s : Finset ℕ  ⊢ Wk (fun u η => ∑ k ∈ s, …) fun u η => ∑ k ∈ s, cw ji k * RW.wk (A k) (u + pt (keyz k)) η -/ exact wk_sum _ _ _ fun k => (h k).1
lemma Src.nonneg (h : Src J X p A) (u η) : 0 ≤ WW ji A u η := by
  rw [WW_def]; /-> ⊢ 0 ≤ (fun u η => ∑ k ∈ range 36864, cw ji k * RW.wk (A k) (u + pt (keyz k)) η) u η -/ exact sum_nonneg fun k _ => mul_nonneg (by unfold cw; positivity) (wk_nonneg (h k).1 (h k).2.1 ..)
lemma Src.zero (h : Src J X p A) {x k} {η : Cfg} (m : x ∈ X) (l : k < 36864) (z : η (x + pt (keyz k)) % 4 = 0) : A k η = 0 := of_not_not fun g => by
  --> ⊢ False
  have := (((h k).2.2 l).2.choose_spec.2 η g).2.symm
  --> this : (-1) ^ ⋯.choose = sg (η 0) * ∏ x ∈ X, sg (η (x + pt (keyz k)))
  rw [prod_eq_zero m (by simp [sg, z])] at this; /-> this : (-1) ^ ⋯.choose = sg (η 0) * 0 -/ simp at this

lemma Src.erase (h : Src J X p A) {x} (m : x ∈ X) (o f) (s : sg (code o) = (-1) ^ f) : ∃ B, Src J (X.erase x) ((p + f) % 2) B ∧
    ∀ η : Cfg, η 0 % 4 = 0 → nx (WW ji A) x o η ≤ nx (WW ji B) x o η := by
  refine ⟨fun k η => ind (sg (η (x + pt (keyz k))) = (-1) ^ f) * A k η, (and_iff_left_of_imp fun b η g => h.wk.keep b.wk x _ _ ?_ fun u ξ i => ?_).2 fun k => ?_⟩
  --> b : Src J (X.erase x) ((p + f) % 2) fun k η => ind (sg (η (x + pt (keyz k))) = (-1) ^ f) * A k η
  --> η : Cfg;  g : η 0 % 4 = 0  ⊢ nxt η o (x - (x + mv o)) % 4 ≠ 0
  · simp [nxt, sh, put, Nat.add_mod, g]; intro x; /-> m : x✝ ∈ X;  b : Src J (X.erase x✝) ((p + f) % 2) fun k η => ind (sg (η (x✝ + pt (keyz k))) = (-1) ^ f) * A k η;  x : code o % 4 = 0  ⊢ False -/ simpa [sg, x] using s.symm
  --> b : Src J (X.erase x) ((p + f) % 2) fun k η => ind (sg (η (x + pt (keyz k))) = (-1) ^ f) * A k η
  --> η : Cfg;  g : η 0 % 4 = 0;  u : Site;  ξ : Cfg;  i : ξ (x - u) % 4 = nxt η o (x - (x + mv o)) % 4
  --> ⊢ ∑ k ∈ range 36864, cw ji k * (ind (u + pt (keyz k) = 0) * A k ξ) ≤ ∑ k ∈ range 36864, cw ji k * (ind (u + pt (keyz k) = 0) * (ind (sg (ξ (x + pt (keyz k))) = (-1) ^ f) * A k ξ))
  · refine sum_le_sum fun k _ => ?_
    --> k : ℕ;  x✝ : k ∈ range 36864
    --> ⊢ cw ji k * (ind (u + pt (keyz k) = 0) * A k ξ) ≤ cw ji k * (ind (u + pt (keyz k) = 0) * (ind (sg (ξ (x + pt (keyz k))) = (-1) ^ f) * A k ξ))
    by_cases e : u = -pt (keyz k) <;> simp [add_eq_zero_iff_eq_neg, e, nxt, sh, put, Nat.add_mod, g] at i ⊢; /-> e : u = -pt (keyz k);  i : ξ (x + pt (keyz k)) % 4 = code o % 4  ⊢ cw ji k * A k ξ ≤ cw ji k * (ind (sg (ξ (x + pt (keyz k))) = (-1) ^ f) * A k ξ) -/ simp [← s, sg, i]
  --> k : ℕ  ⊢ (long)
  obtain ⟨a, b, c⟩ := h k
  --> a : Bdd (A k);  b : ∀ (η : Cfg), 0 ≤ A k η
  --> c : k < 36864 → Ends J k (A k) ∧ ∃ π, (KP k 2 ≠ 0 → π % 2 = (p + coef (HD J.ji) (keyz k) + SIDE) % 2) ∧ ∀ (η : Cfg), A k η ≠ 0 → -pt (keyz k) ∉ X ∧ sg (η 0) * ∏ x ∈ X, sg (η (x + pt (keyz k))) = (-1) ^ π
  --> ⊢ (long)
  refine ⟨by bdd, fun _ => mul_nonneg (ind_nonneg _) (b _), fun l => ?_⟩
  --> l : k < 36864
  --> ⊢ Ends J k ((fun k η => ind (sg (η (x + pt (keyz k))) = (-1) ^ f) * A k η) k) ∧ ∃ π, (KP k 2 ≠ 0 → π % 2 = ((p + f) % 2 + coef (HD J.ji) (keyz k) + SIDE) % 2) ∧ ∀ (η : Cfg), (fun k η => ind (sg (η (x + pt (keyz k))) = (-1) ^ f) * A k η) k η ≠ 0 → -pt (keyz k) ∉ X.erase x ∧ sg (η 0) * ∏ x ∈ X.erase x, sg (η (x + pt (keyz k))) = (-1) ^ π
  obtain ⟨e, π, u, v⟩ := c l
  --> e : Ends J k (A k);  π : ℕ;  u : KP k 2 ≠ 0 → π % 2 = (p + coef (HD J.ji) (keyz k) + SIDE) % 2
  --> v : ∀ (η : Cfg), A k η ≠ 0 → -pt (keyz k) ∉ X ∧ sg (η 0) * ∏ x ∈ X, sg (η (x + pt (keyz k))) = (-1) ^ π
  refine ⟨⟨by bdd, l, by simp +contextual [e.2.2.1], fun v => (v.mono (fun η _ => ?_)).trans (e.2.2.2 v)⟩, π + f, by omega, fun η g => ?_⟩
  --> v : Ev J;  η : Cfg;  x✝ : η 0 % 4 = v.m
  --> ⊢ (fun k η => ind (sg (η (x + pt (keyz k))) = (-1) ^ f) * A k η) k (sh η (back k)) ≤ A k (sh η (back k))
  · exact mul_le_of_le_one_left (b _) (le_of_abs_le (abs_ind _))
  --> η : Cfg;  g : (fun k η => ind (sg (η (x + pt (keyz k))) = (-1) ^ f) * A k η) k η ≠ 0
  --> ⊢ -pt (keyz k) ∉ X.erase x ∧ sg (η 0) * ∏ x ∈ X.erase x, sg (η (x + pt (keyz k))) = (-1) ^ (π + f)
  simp [ind] at g; obtain ⟨u, v⟩ := v η g.2
  --> g : sg (η (x + pt (keyz k))) = (-1) ^ f ∧ ¬A k η = 0;  u : -pt (keyz k) ∉ X
  --> v : sg (η 0) * ∏ x ∈ X, sg (η (x + pt (keyz k))) = (-1) ^ π
  rw [pow_add, ← v, ← prod_erase_mul _ _ m, g.1]; /-> ⊢ -pt (keyz k) ∉ X.erase x ∧ … = sg (η 0) * ((∏ x ∈ X.erase x, sg (η (x + pt (keyz k)))) * (-1) ^ f) * (-1) ^ f -/ simp [u, mul_assoc, ← mul_pow]

def Arr (J : Job) (r n : ℕ) : Prop := ∀ p < 2, ∀ A, Src J (XS J.ji r n) p A → ∀ a < n, ∀ e : Ev J,
  e.E (BB J.ji A (XS J.ji r n) (SS J.ji (EI (r + a)))) ≤ ∑ v ∈ range (NN J.ji (r + a)), e.p (N.arrive J.ji p (r + a) v)

variable [Fact Facts]
lemma Blk.cap (h : Blk ji w r n) (l : b < n) : NN ji (r + b) ≤ 16384 * ∑ a ∈ range n, DD ji (r + n + a) * AA (gq ji (EI (r + b)) (EI (r + a))) := by
  have d {a} (l : a < n) : DD ji (r + a) ≤ DD ji (r + n + a) ∧ NN ji (r + a) ≤ 16384 * (RW.tot ji (r + n + a) + 1600 * DD ji (r + n + a)) := by
    have g := h.ok l; have := h.2.1
    --> this : n ≤ 9
    rw [DD_eq _ (r + n + a) (by omega), show r + n + a - _ - 1 = r + a by omega, wr_lt (by omega), NN, mul_left_comm]
    dsimp only; rw [if_neg (by omega)]; simp only [g]; clear g; /-> ⊢ DD ji (r + a) ≤ max (DD ji (r + a)) ((200 * (DD ji (r + a) * (EW (r + a) / 512 % 64)) - RW.tot ji (r + n + a)) / 1600 + 1) ∧ 3276800 * (DD ji (r + a) * (EW (r + a) / 512 % 64)) ≤ 16384 * (RW.tot ji (r + n + a) + 1600 * max (DD ji (r + a)) ((200 * (DD ji (r + a) * (EW (r + a) / 512 % 64)) - RW.tot ji (r + n + a)) / 1600 + 1)) -/ omega
  let f (a) := DD ji (r + n + a) * AA (gq ji (EI (r + b)) (EI (r + a)))
  have s (b) : ∑ a ∈ range n, f a = ∑ a ∈ range n, f ((b + a) % n) := by
    induction b with
    --> l : b < n  ⊢ ∑ a ∈ range n, f a = ∑ a ∈ range n, f ((0 + a) % n)
    | zero => exact sum_congr rfl (by simp +contextual [Nat.mod_eq_of_lt])
    --> ih : ∑ a ∈ range n, f a = ∑ a ∈ range n, f ((b + a) % n)
    --> ⊢ ∑ a ∈ range n, f a = ∑ a ∈ range n, f ((b + 1 + a) % n)
    | succ b ih => simpa [ih, sum_range_succ, add_assoc, add_comm 1] using sum_range_succ' (fun a => f ((b + a) % n)) n
  obtain ⟨-, -, -, e, u, -, v, -, -, x, -, -, y⟩ := h.ok l
  --> e : EW (r + b) % 16 + 1 = n;  u : EW (r + n + b) % 16 = EW (r + b) % 16
  --> v : 16 * (EW (r + n + b) / 16 % 32) = 32 + 32 * EI (r + b);  x : src (EW (r + n + b)) = r + b + 1
  --> y : ∀ b_1 < EW (r + b) % 16, nib (EW (r + b)) b_1 = EI (r + if b_1 < b then b_1 else b_1 + 1) ∧ nib (EW (r + n + b)) b_1 = EI (r + (b + 1 + b_1) % n) ∧ nib (EW (r + b)) b_1 ≠ EI (r + b)
  grw [s b, (d l).2, ← congrArg range e, sum_range_succ']; gcongr
  swap; /-> ⊢ 1600 * DD ji (r + n + b) ≤ f ((b + 0) % n) -/ simp [f, Nat.mod_eq_of_lt l, gq, fact% 9, mul_comm]
  --> ⊢ RW.tot ji (r + n + b) ≤ ∑ k ∈ range (EW (r + b) % 16), f ((b + (k + 1)) % n)
  rw [RW.tot, u, v]; split; /-> h✝ : EW (r + b) % 16 = 0  ⊢ (if (32 + 32 * EI (r + b)) % 32 ≠ 0 then N.mass ji (EI (r + n + b)) (HD ji % 2048) else 0) ≤ … -/ simp
  --> h✝ : ¬EW (r + b) % 16 = 0  ⊢ ∑ a ∈ range (EW (r + b) % 16), N.opt ji (EW (r + n + b)) a ≤ …
  refine sum_le_sum fun a m => ?_
  --> a : ℕ;  m : a ∈ range (EW (r + b) % 16)  ⊢ N.opt ji (EW (r + n + b)) a ≤ f ((b + (a + 1)) % n)
  rw [mem_range] at m
  --> m : a < EW (r + b) % 16
  rw [opt_eq, x, v, (y a m).2.1, (MX_eq (h.lt (Nat.mod_lt _ l.pos)) _).2, show b + (a + 1) = b + 1 + a by ring]; apply Nat.mul_le_mul_right
  --> ⊢ DD ji (r + b + 1 + a) ≤ DD ji (r + n + (b + 1 + a) % n)
  obtain g | g := lt_or_ge (b + 1 + a) n
  --> g : b + 1 + a < n
  · rw [Nat.mod_eq_of_lt g]; /-> ⊢ DD ji (r + b + 1 + a) ≤ DD ji (r + n + (b + 1 + a)) -/ simpa only [add_assoc] using (d g).1
  --> g : n ≤ b + 1 + a
  · rw [Nat.mod_eq_sub_mod g, Nat.mod_eq_of_lt (by omega)]; /-> ⊢ DD ji (r + b + 1 + a) ≤ DD ji (r + n + (b + 1 + a - n)) -/ exact (congrArg _ (by omega)).le

variable (m : J.ji ∈ Ico 1 NS)
include m
lemma SS_inj (a : i < dep J.ji) (b : j < dep J.ji) : (SS J.ji i = SS J.ji j ↔ i = j) ∧ (N.ST J.ji i = N.ST J.ji j ↔ i = j) := by
  simp only [← (anc_inj (Ico_subset_Icc_self m)).eq_iff (mem_range.2 a) (mem_range.2 b), SS, ST_eq]; /-> ⊢ (ps (nthPos J.ji i) = ps (nthPos J.ji j) ↔ nthPos J.ji i = nthPos J.ji j) ∧ (wide (nthPos J.ji i) = wide (nthPos J.ji j) ↔ nthPos J.ji i = nthPos J.ji j) -/ constructor <;> sites

lemma Blk.lookup (h : Blk J.ji w r n) (l : a < n) (x) : let y := N.lookup J.ji (r + a) x
    (∀ b < n, 92778 + N.ST J.ji (EI (r + b)) = x → y = r + b + 1) ∧ (y ≠ 0 → ∃ b < n, 92778 + N.ST J.ji (EI (r + b)) = x) := by
  let T (b) := 92778 + N.ST J.ji (EI (r + b)) = x
  let P (f : ℕ → ℕ) (k) := ∀ i < n, n ≤ i + k → (∀ b < n, i ≤ b → T b → f i = r + b + 1) ∧ (f i ≠ 0 → ∃ b < n, T b)
  obtain ⟨-, -, e, _, -⟩ := h.ok l
  --> e : ER (r + a) = r;  left✝ : EW (r + a) % 16 + 1 = n
  have s {f k} (p : P f k) : P (N.look J.ji x r (EW (r + a) % 16) f) (k + 1) := fun i g _ => by
    --> f : ℕ → ℕ;  k : ℕ;  p : P f k;  i : ℕ;  g : i < n;  x✝ : n ≤ i + (k + 1)
    --> ⊢ (∀ b < n, i ≤ b → T b → N.look J.ji x r (EW (r + a) % 16) f i = r + b + 1) ∧ (N.look J.ji x r (EW (r + a) % 16) f i ≠ 0 → ∃ b < n, T b)
    simp only [N.look.eq]; split <;> rename_i t
    --> t : 92778 + N.ST J.ji (EI (r + i)) = x
    --> ⊢ (∀ b < n, i ≤ b → T b → r + i + 1 = r + b + 1) ∧ (r + i + 1 ≠ 0 → ∃ b < n, T b)
    · exact ⟨fun b y _ z => by rw [(h.inj g y).1 ((SS_inj m (h.lt y) (h.lt g)).2.1 (add_left_cancel (z.trans t.symm)))], fun _ => ⟨i, g, t⟩⟩
    --> t : ¬92778 + N.ST J.ji (EI (r + i)) = x
    --> ⊢ (∀ b < n, i ≤ b → T b → (if i = EW (r + a) % 16 then 0 else f (i + 1)) = r + b + 1) ∧ ((if i = EW (r + a) % 16 then 0 else f (i + 1)) ≠ 0 → ∃ b < n, T b)
    have u (b) (l : i ≤ b) (z : T b) : i < b := l.lt_of_ne fun e => t (e ▸ z)
    split; /-> h✝ : i = EW (r + a) % 16  ⊢ (∀ b < n, i ≤ b → T b → 0 = r + b + 1) ∧ (0 ≠ 0 → ∃ b < n, T b) -/ exact ⟨fun b _ y z => by have := u b y z; omega, nofun⟩
    --> h✝ : ¬i = EW (r + a) % 16
    --> ⊢ (∀ b < n, i ≤ b → T b → f (i + 1) = r + b + 1) ∧ (f (i + 1) ≠ 0 → ∃ b < n, T b)
    exact (p (i + 1) (by omega) (by omega)).imp (fun p b x y z => p b x (u b y z) z) id
  have z : P N.miss 0 := fun _ _ _ => by omega
  iterate 9 replace z := s z
  --> z : P (N.look J.ji x r (EW (r + a) % 16) (N.look J.ji x r (EW (r + a) % 16) (N.look J.ji x r (EW (r + a) % 16) (N.look J.ji x r (EW (r + a) % 16) (N.look J.ji x r (EW (r + a) % 16) (N.look J.ji x r (EW (r + a) % 16) (N.look J.ji x r (EW (r + a) % 16) (N.look J.ji x r (EW (r + a) % 16) (N.look J.ji x r (EW (r + a) % 16) N.miss))))))))) (0 + 1 + 1 + 1 + 1 + 1 + 1 + 1 + 1 + 1)
  simpa [N.lookup.eq, e, h.2.1, T] using z 0 l.pos

lemma Blk.hit (h : Blk J.ji w r n) (l : a < n) {κ} (c : κ % 8 = 1 ∧ κ / 8 % 16 = EI (r + a) ∧ κ / 128 % 65536 = r + a) :
    let x (b) := 65536 + gq J.ji (EI (r + b)) (EI (r + a))
    (∀ q, q / 65536 = 1 ∧ N.hit J.ji κ q ≠ 0 ↔ ∃ b ∈ range n, q = x b) ∧ ∀ b < n, ent J.ji κ (x b) = r + b := by
  intro x
  --> x : ℕ → ℕ
  --> ⊢ (∀ (q : ℕ), q / 65536 = 1 ∧ N.hit J.ji κ q ≠ 0 ↔ ∃ b ∈ range n, q = x b) ∧ ∀ b < n, ent J.ji κ (x b) = r + b
  have e (b) : x b / 65536 = 1 ∧ 92778 + N.ST J.ji (EI (r + b)) = x b + N.ST J.ji (EI (r + a)) := by
    have := gq_ok J.ji (EI (r + b)) (EI (r + a)); unfold x; omega
  have f (b g) := (h.lookup m l _).1 b g (e b).2
  --> f : ∀ b < n, N.lookup J.ji (r + a) (x b + N.ST J.ji (EI (r + a))) = r + b + 1
  refine ⟨fun q => ?_, fun b g => ?_⟩ <;> simp only [N.hit.eq, ent, c, ite_ne_right_iff, mem_range]
  --> q : ℕ
  --> ⊢ q / 65536 = 1 ∧ (N.PRIMES J.ji % PH (q + N.ST J.ji (EI (r + a))) = 0 ∧ True ∧ (q = 92778 ∨ N.lookup J.ji (r + a) (q + N.ST J.ji (EI (r + a)) - 0) ≠ 0)) ∧ 3 ≠ 0 ↔ ∃ b < n, q = x b
  · constructor
    --> ⊢ … → ∃ b < n, q = x b
    · rintro ⟨-, ⟨-, -, rfl | g⟩, -⟩
      --> ⊢ ∃ b < n, 92778 = x b
      exacts [⟨a, l, by simp [x, gq]⟩, ((h.lookup m l _).2 g).imp fun b _ => by have := e b; /-> g : N.lookup J.ji (r + a) (q + N.ST J.ji (EI (r + a)) - 0) ≠ 0;  b : ℕ;  x✝ : b < n ∧ 92778 + N.ST J.ji (EI (r + b)) = q + N.ST J.ji (EI (r + a)) - 0;  this : x b / 65536 = 1 ∧ 92778 + N.ST J.ji (EI (r + b)) = x b + N.ST J.ji (EI (r + a))  ⊢ b < n ∧ q = x b -/ omega]
    --> ⊢ (∃ b < n, q = x b) → …
    rintro ⟨b, g, rfl⟩
    --> b : ℕ;  g : b < n
    --> ⊢ x b / 65536 = 1 ∧ (N.PRIMES J.ji % PH (x b + N.ST J.ji (EI (r + a))) = 0 ∧ True ∧ (x b = 92778 ∨ N.lookup J.ji (r + a) (x b + N.ST J.ji (EI (r + a)) - 0) ≠ 0)) ∧ 3 ≠ 0
    refine ⟨(e b).1, ⟨Nat.mod_eq_zero_of_dvd ?_, by simp [f b g]⟩, by simp⟩
    --> ⊢ PH (x b + N.ST J.ji (EI (r + a))) ∣ N.PRIMES J.ji
    rw [← (e b).2, N.PRIMES.eq]; /-> ⊢ PH (92778 + N.ST J.ji (EI (r + b))) ∣ (fun ji => ∏ j ∈ range (N.jn ji), PH (92778 + N.ST ji j)) J.ji -/ exact dvd_prod_of_mem (PH <| 92778 + N.ST J.ji ·) (by simp [jn_eq, h.lt g])
  --> b : ℕ;  g : b < n
  --> ⊢ (if 1 ≠ 1 ∨ x b = 92778 then r + a else N.lookup J.ji (r + a) (x b + N.ST J.ji (EI (r + a))) - 1) = r + b
  rw [f b g]; have := e b; have := (SS_inj m (h.lt g) (h.lt l)).2.trans (h.inj l g); /-> this✝ : x b / 65536 = 1 ∧ 92778 + N.ST J.ji (EI (r + b)) = x b + N.ST J.ji (EI (r + a));  this : N.ST J.ji (EI (r + b)) = N.ST J.ji (EI (r + a)) ↔ b = a  ⊢ (if 1 ≠ 1 ∨ x b = 92778 then r + a else r + b + 1 - 1) = r + b -/ split <;> omega

lemma Arr.leg (ih : Arr J r n) (h : Blk J.ji w r n) (n0 : 0 < n) (lp : p < 2) (s : Src J (XS J.ji r n) p A) (e : Ev J) (i o) (lo : o < 7) :
    e.E (nx (fun u η => ind (Un (XS J.ji r n) u η) * WW J.ji A u η) (SS J.ji i) o) ≤ ∑ a ∈ range n, let q := 65536 + gq J.ji i (EI (r + a))
      DD J.ji (r + n + a) * (10 * UC (after q o) * e.p (8 * q + (o + 2097152 * (1 + 8 * EI (r + a) + 128 * (r + a) + 8388608 * p)))) := by
  have z := Nat.one_le_iff_ne_zero.1 (mem_Ico.1 m).1
  --> z : J.ji ≠ 0
  let K (b η) := (NN J.ji (r + b) : ℝ)⁻¹ * BB J.ji A (XS J.ji r n) (SS J.ji (EI (r + b))) η
  have bK (b) : Bdd (K b) := by unfold K; /-> ⊢ Bdd fun η => (↑(NN J.ji (r + b)))⁻¹ * BB J.ji A (XS J.ji r n) (SS J.ji (EI (r + b))) η -/ bdd
  have k (b) (l : b < n) (e : Ev J) : e.E (K b) ≤ (avg (NN J.ji (r + b))).of fun v => e.p (N.arrive J.ji p (r + b) v) := by
    grw [avg_eq (h.tot l).pos, ← ih p lp A s b l, div_eq_inv_mul, e.mul]
  let Y (b η) := wk (K b) (SS J.ji i + mv o + -SS J.ji (EI (r + b))) (nxt η o)
  have bY (b) : Bdd (Y b) := (wk_bdd ..).comp _
  have y (b η) : 0 ≤ Y b η := wk_nonneg (bK b) (fun _ => mul_nonneg (by simp) (mul_nonneg (ind_nonneg _) (Rv_nonneg s.nonneg ..))) ..
  grw [e.mono (G := fun η => ∑ b ∈ range n, NN J.ji (r + b) * Y b η) (fun η _ => ?_) (by bdd), e.sum]
  swap
  --> η : Cfg;  x✝ : η 0 % 4 = e.m  ⊢ nx … (SS J.ji i) o η ≤ ∑ b ∈ range n, ↑(NN J.ji (r + b)) * Y b η
  · rw [nx, ind]; split; swap; /-> h✝ : ¬Un (XS J.ji r n) (SS J.ji i + mv o) (nxt η o)  ⊢ 0 * WW J.ji A (SS J.ji i + mv o) (nxt η o) ≤ ∑ b ∈ range n, ↑(NN J.ji (r + b)) * Y b η -/ simpa using sum_nonneg fun b _ => mul_nonneg (Nat.cast_nonneg _) (y b η)
    --> h✝ : Un (XS J.ji r n) (SS J.ji i + mv o) (nxt η o)
    --> ⊢ 1 * WW J.ji A (SS J.ji i + mv o) (nxt η o) ≤ ∑ b ∈ range n, ↑(NN J.ji (r + b)) * Y b η
    rw [one_mul]; refine (s.wk.split _ (SS J.ji <| EI <| r + ·) (Rv_nonneg s.nonneg) (fun u η g => (sum_eq_zero fun k l => ?_).le) ‹_›).trans (sum_le_sum fun b l =>
      wk_scale (by bdd) (bK b) (u := _) (η := _) fun _ => (mul_inv_cancel_left₀ (mod_cast (h.tot (mem_range.1 l)).pos.ne') _).ge)
    --> x✝ : η✝ 0 % 4 = e.m;  h✝ : Un (XS J.ji r n) (SS J.ji i + mv o) (nxt η✝ o);  u : Site
    --> g : Un (image (fun x => SS J.ji (EI (r + x))) (range n)) u η;  k : ℕ;  l : k ∈ range 36864
    --> ⊢ cw J.ji k * (ind (u + pt (keyz k) = 0) * A k η) = 0
    have x := mem_image_of_mem (SS J.ji <| EI <| r + ·) (mem_range.2 n0)
    --> x : SS J.ji (EI (r + 0)) ∈ image (fun x => SS J.ji (EI (r + x))) (range n)
    by_cases e : u = -pt (keyz k); simp [s.zero x (mem_range.1 l) (by simpa [e] using g _ x)]; /-> x✝ : η✝ 0 % 4 = e✝.m;  e : ¬u = -pt (keyz k) -/ simp [add_eq_zero_iff_eq_neg, e]
  --> ⊢ ∑ o ∈ range n, ↑(NN J.ji (r + o)) * e.E (Y o) ≤ …
  grw [sum_le_sum fun b l => mul_le_mul_of_nonneg_right (Nat.cast_le.2 (h.cap (mem_range.1 l))) (e.zero.ge.trans (e.mono fun η _ => y b η))]
  --> ⊢ ∑ i ∈ range n, ↑(16384 * ∑ a ∈ range n, DD J.ji (r + n + a) * AA (gq J.ji (EI (r + i)) (EI (r + a)))) * e.E (Y i) ≤ …
  simp only [Nat.cast_mul, Nat.cast_sum, mul_sum, sum_mul]; rw [sum_comm]; refine sum_le_sum fun a l => ?_
  --> a : ℕ;  l : a ∈ range n
  --> ⊢ ∑ x ∈ range n, ↑16384 * (↑(DD J.ji (r + n + a)) * ↑(AA (gq J.ji (EI (r + x)) (EI (r + a))))) * e.E (Y x) ≤ ↑(DD J.ji (r + n + a)) * (10 * ↑(UC (after (65536 + gq J.ji i (EI (r + a))) o)) * e.p (8 * (65536 + gq J.ji i (EI (r + a))) + …))
  rw [mem_range] at l
  --> l : a < n
  generalize c : _ + 8388608 * p = κ
  --> κ : ℕ;  c : 1 + 8 * EI (r + a) + 128 * (r + a) + 8388608 * p = κ
  --> ⊢ … ≤ ↑(DD J.ji (r + n + a)) * (… * e.p (… + (o + 2097152 * κ)))
  obtain ⟨cp, c⟩ : κ / 8388608 = p ∧ κ % 8 = 1 ∧ κ / 8 % 16 = EI (r + a) ∧ κ / 128 % 65536 = r + a := by
    have := (h.ok l).1; have := (h.lt l).trans (dep_lt _); /-> this✝ : r + n + n ≤ 4608;  this : EI (r + a) < 16 -/ and_intros <;> omega
  obtain ⟨u, v⟩ := h.hit m l c
  --> u : ∀ (q : ℕ), q / 65536 = 1 ∧ N.hit J.ji κ q ≠ 0 ↔ ∃ b ∈ range n, q = (fun b => 65536 + gq J.ji (EI (r + b)) (EI (r + a))) b
  --> v : ∀ b < n, ent J.ji κ ((fun b => 65536 + gq J.ji (EI (r + b)) (EI (r + a))) b) = r + b
  have g := gq_ok J.ji i (EI (r + a))
  --> g : gq J.ji i (EI (r + a)) < 65536 ∧ gq J.ji i (EI (r + a)) + N.ST J.ji (EI (r + a)) = 27242 + N.ST J.ji i ∧ border (65536 + gq J.ji i (EI (r + a))) = 0 ∧ pt (65536 + gq J.ji i (EI (r + a))) = SS J.ji i - SS J.ji (EI (r + a))
  have := Take.go (q := 65536 + gq J.ji i (EI (r + a))) e ?_ (leg_many h.2.1 bK ((u _).2 ⟨a, by simp [l, gq]⟩).2 u fun b l η =>
    ⟨(k b (mem_range.1 l) (.pt η)).trans (Mean.const _ 1).le, fun j l g => ?_⟩) (by simp) (by omega) g.2.2.1 lo
  --> this : (11258999068426240 * e.E fun η => ∑ i_1 ∈ range n, ↑(AA ((65536 + gq J.ji (EI (r + i_1)) (EI (r + a))) % 65536)) / 1600 * wk (K i_1) (pt (after (65536 + gq J.ji i (EI (r + a))) o) + -pt (65536 + gq J.ji (EI (r + i_1)) (EI (r + a)))) (sh (put η (cd (65536 + gq J.ji i (EI (r + a))) o)) (mv o))) ≤ ↑(UI (after (65536 + gq J.ji i (EI (r + a))) o)) * e.p (8 * (65536 + gq J.ji i (EI (r + a))) + (o + 2097152 * κ))
  · have b (q) : UI q ≤ 2 ^ 32 * UC q := by unfold UC; /-> ⊢ UI q ≤ 2 ^ 32 * (UI q / 4294967296 + 1) -/ omega
    grw [b, e.sum] at this; swap; /-> ⊢ 0 ≤ e.p (8 * (65536 + gq J.ji i (EI (r + a))) + (o + 2097152 * κ)) -/ exact e.nonneg z _
    --> this : (11258999068426240 * ∑ o_1 ∈ range n, ↑(AA ((65536 + gq J.ji (EI (r + o_1)) (EI (r + a))) % 65536)) / 1600 * e.E fun η => wk (K o_1) (… + -pt (65536 + gq J.ji (EI (r + o_1)) (EI (r + a)))) …) ≤ ↑(2 ^ 32 * UC …) * …
    simp only [after_ok (by omega) g.2.2.1, gq_ok, show ∀ a b c d : Site, a - b + c + -(d - b) = a + c + -d by intros; abel, Nat.add_mod_left, Nat.mod_eq_of_lt] at this
    --> this : (11258999068426240 * ∑ x ∈ range n, ↑(AA (gq J.ji (EI (r + x)) (EI (r + a)))) / 1600 * e.E fun η => wk (K x) (SS J.ji i + mv o + -SS J.ji (EI (r + x))) …) ≤ …
    refine le_trans (le_of_eq ?_) ((mul_le_mul_of_nonneg_left this (a := (DD J.ji (r + n + a) : ℝ) * 10 / 2 ^ 32) (by positivity)).trans_eq (by push_cast; /-> ⊢ ↑(DD J.ji (r + n + a)) * 10 / 2 ^ 32 * (4294967296 * … * …) = ↑(DD J.ji (r + n + a)) * (10 * ↑(UC (after (65536 + gq J.ji i (EI (r + a))) o)) * e.p (8 * (65536 + gq J.ji i (EI (r + a))) + (o + 2097152 * κ))) -/ ring))
    --> ⊢ … = ↑(DD J.ji (r + n + a)) * 10 / 2 ^ 32 * (11258999068426240 * ∑ x ∈ range n, ↑(AA (gq J.ji (EI (r + x)) (EI (r + a)))) / 1600 * e.E fun η => wk (K x) (SS J.ji i + mv o + -SS J.ji (EI (r + x))) (sh (put η (cd (65536 + gq J.ji i (EI (r + a))) o)) (mv o)))
    rw [cd, if_neg (by omega)]; simp only [mul_sum, Y, nxt]; /-> ⊢ (∑ x ∈ range n, … * e.E fun η => wk (K x) … (sh (put η (code o)) (mv o))) = ∑ i_1 ∈ range n, ↑(DD J.ji (r + n + a)) * 10 / 2 ^ 32 * (11258999068426240 * (↑(AA (gq J.ji (EI (r + i_1)) (EI (r + a)))) / 1600 * e.E fun η => wk (K i_1) (SS J.ji i + mv o + -SS J.ji (EI (r + i_1))) (sh (put η (code o)) (mv o)))) -/ exact sum_congr rfl fun _ _ => by push_cast; /-> x✝ : x✝¹ ∈ range n  ⊢ (16384 * (↑(DD J.ji (r + n + a)) * ↑(AA (gq J.ji (EI (r + x✝¹)) (EI (r + a))))) * e.E fun η => wk (K x✝¹) (SS J.ji i + mv o + -SS J.ji (EI (r + x✝¹))) (sh (put η (code o)) (mv o))) = … * (11258999068426240 * (↑(AA (gq J.ji (EI (r + x✝¹)) (EI (r + a)))) / 1600 * e.E fun η => wk (K x✝¹) (SS J.ji i + mv o + -SS J.ji (EI (r + x✝¹))) (sh (put η (code o)) (mv o)))) -/ ring
  --> ⊢ Take J κ 1 fun q η => ∑ i ∈ range n, ind (q = 65536 + gq J.ji (EI (r + i)) (EI (r + a))) * K i η
  · intro e q t g
    --> q : ℕ;  t : q / 65536 = 1;  g : rate q (row (N.hit J.ji κ) q e.m) 7 ≠ 0
    --> ⊢ e.E ((fun q η => …) q) ≤ (avg (crng J.ji J.jk κ q)).of fun v => e.p (ctl J.ji J.jk κ q (row (N.hit J.ji κ) q e.m) v)
    obtain ⟨b, i, rfl⟩ : ∃ b ∈ range n, q = 65536 + gq J.ji (EI (r + b)) (EI (r + a)) := by
      by_cases x : q = 92778; /-> x : q = 92778 -/ exact ⟨a, by simp [l, gq, x]⟩
      --> x : ¬q = 92778
      exact (u q).1 ⟨t, fun y => g (by simp [rate, row, t, x, y, show q ≠ 27242 ∧ min e.m 2 ≠ 3 by omega])⟩
    --> ⊢ e.E (… (65536 + gq J.ji (EI (r + b)) (EI (r + a)))) ≤ (avg (crng J.ji J.jk κ (65536 + gq J.ji (EI (r + b)) (EI (r + a))))).of fun v => e.p (ctl J.ji J.jk κ (65536 + gq J.ji (EI (r + b)) (EI (r + a))) (row (N.hit J.ji κ) (65536 + gq J.ji (EI (r + b)) (EI (r + a))) e.m) v)
    have x (j) (l : j ∈ range n) : gq J.ji (EI (r + b)) (EI (r + a)) = gq J.ji (EI (r + j)) (EI (r + a)) ↔ j = b :=
      ⟨fun e => by simpa [e, v j (mem_range.1 l)] using v b (mem_range.1 i), by simp +contextual⟩
    rw [mem_range] at i
    --> i : b < n
    simpa +contextual [x, ind, i, crng_def, ctl_def, c, cp, v b i, NN, DD] using k b i e
  --> b : ℕ;  l✝ : b ∈ range n;  η : Cfg;  j : ℕ;  l : j ∈ range n
  --> g : η (pt (65536 + gq J.ji (EI (r + j)) (EI (r + a))) - pt (65536 + gq J.ji (EI (r + b)) (EI (r + a)))) % 4 ≠ 0
  --> ⊢ K b η = 0
  simp only [K, BB]; rw [ind_neg fun x => g (by simpa [gq_ok] using x _ (mem_image_of_mem _ l))]; /-> ⊢ (↑(NN J.ji (r + b)))⁻¹ * (0 * Rv (WW J.ji A) (SS J.ji (EI (r + b))) η) = 0 -/ simp

variable (null : ∀ k s, KP k 2 = 0 → J.D s k = 0)
include null
lemma last_spec (l : j < dep J.ji) (s : Src J {SS J.ji j} p A) (e : Ev J) :
    e.E (Rv (WW J.ji A) (SS J.ji j)) ≤ ∑ v ∈ range (N.mass J.ji j (HD J.ji % 2048)), e.p (N.last J.ji p j v) := by
  have z := Nat.one_le_iff_ne_zero.1 (mem_Ico.1 m).1
  --> z : J.ji ≠ 0
  by_cases d : HD J.ji % 2048 = 0; /-> d : HD J.ji % 2048 = 0 -/ simp [Rv_WW, cw, res, d, e.zero, sum_nonneg, e.nonneg z]
  --> d : ¬HD J.ji % 2048 = 0
  have x := nth_ok m l; have := (node_ok m).2.2.2.2.2.1; have : 8 < LOW := by simp [fact% 3]
  --> x : pos J.ji ≤ nthPos J.ji j ∧ 0 < nthPos J.ji j % 64 ∧ nthPos J.ji j ≤ 2080
  rw [Rv_WW, e.sum]
  --> ⊢ ∑ o ∈ range 36864, cw J.ji o * e.E (Rv (wk (A o)) (SS J.ji j + pt (keyz o))) ≤ …
  refine le_trans ?_ ((mass_spec m l (fun r => e.p (if 65536 ≤ r then 0 else if KP (KEY r) 2 = 0 then 8 * KEY r + 7 else
    fly (2 + 8 * j + 128 * KEY r + 8388608 * ((p + coef (HD J.ji) (ZK r) + SIDE) % 2)) (N.ST J.ji j + ZK r))) fun _ => e.nonneg z _).trans_eq (by simp only [N.last.eq, N.jh.eq]))
  --> ⊢ … ≤ ∑ r ∈ range 36864, 8192 * |res (HD J.ji) (ZK r)| * ↑(UF (N.ST J.ji j + ZK r)) / ↑(N.ju J.ji) * e.p (if 65536 ≤ r then 0 else if KP (KEY r) 2 = 0 then 8 * KEY r + 7 else fly (2 + 8 * j + 128 * KEY r + 8388608 * ((p + coef (HD J.ji) (ZK r) + SIDE) % 2)) (N.ST J.ji j + ZK r))
  rw [← sum_nbij' (s := range 36864) KEY (RI <| keyz ·) (by simp +contextual [key_inv]) (by simp +contextual only [mem_range, key_ok, implies_true])
    (fun _ l => (key_inv (mem_range.1 l)).2) (fun _ l => (key_ok (mem_range.1 l)).2.2.2.2.2.1) fun _ _ => rfl]
  --> ⊢ ∑ x ∈ range 36864, cw J.ji (KEY x) * e.E (Rv (wk (A (KEY x))) (SS J.ji j + pt (keyz (KEY x)))) ≤ …
  refine sum_le_sum fun r i => ?_
  --> r : ℕ;  i : r ∈ range 36864
  --> ⊢ cw J.ji (KEY r) * e.E (Rv (wk (A (KEY r))) (SS J.ji j + pt (keyz (KEY r)))) ≤ …
  rw [mem_range] at i; rw [if_neg (by omega), ZK]; replace i := (key_inv i).1; generalize KEY r = k at *
  --> k : ℕ;  i : k < 36864
  --> ⊢ cw J.ji k * e.E (Rv (wk (A k)) (SS J.ji j + pt (keyz k))) ≤ 8192 * |res (HD J.ji) (keyz k)| * ↑(UF (N.ST J.ji j + keyz k)) / ↑(N.ju J.ji) * e.p (if KP k 2 = 0 then 8 * k + 7 else fly (2 + 8 * j + 128 * k + 8388608 * ((p + coef (HD J.ji) (keyz k) + SIDE) % 2)) (N.ST J.ji j + keyz k))
  obtain ⟨a, b⟩ := @key_lt (nthPos J.ji j) k (by omega) i
  --> a : wide (nthPos J.ji j) + keyz k < 65536
  --> b : pt (wide (nthPos J.ji j) + keyz k) = ps (nthPos J.ji j) + pt (keyz k)
  have c : border (wide (nthPos J.ji j) + keyz k) = 0 := by rw [border_zero, Nat.mod_eq_of_lt a, show wide _ + _ = 256 * (nthPos J.ji j / 64 + k / 192) + (nthPos J.ji j % 64 + k % 192) by sites]; /-> ⊢ 256 * (nthPos J.ji j / 64 + k / 192) + (nthPos J.ji j % 64 + k % 192) < 262144 → 0 < (256 * (nthPos J.ji j / 64 + k / 192) + (nthPos J.ji j % 64 + k % 192)) % 256 ∧ (256 * (nthPos J.ji j / 64 + k / 192) + (nthPos J.ji j % 64 + k % 192)) % 256 < 255 ∧ 256 ≤ 256 * (nthPos J.ji j / 64 + k / 192) + (nthPos J.ji j % 64 + k % 192) ∧ 256 * (nthPos J.ji j / 64 + k / 192) + (nthPos J.ji j % 64 + k % 192) < 65280 -/ omega
  rw [← ST_eq] at a b c; rw [← SS.eq_1] at b; rw [← b]; generalize hq : _ + keyz k = q at *
  --> q : ℕ;  hq : N.ST J.ji j + keyz k = q;  a : q < 65536;  b : pt q = SS J.ji j + pt (keyz k)
  --> c : border q = 0
  --> ⊢ cw J.ji k * e.E (Rv (wk (A k)) (pt q)) ≤ 8192 * |res (HD J.ji) (keyz k)| * ↑(UF q) / ↑(N.ju J.ji) * e.p (if KP k 2 = 0 then 8 * k + 7 else fly … q)
  refine le_trans (le_of_eq ?_) (mul_le_mul_of_nonneg_left (b := e.E (lastVal (A k) q)) ?_ (by positivity))
  --> ⊢ … = … * e.E (lastVal (A k) q)
  · have := (UF_ok q).2.2.2; unfold lastVal cw; rw [e.mul]; /-> this : 0 < UF q  ⊢ 112589990684262400 * 8192 / ↑(N.ju J.ji) * |res (HD J.ji) (keyz k)| * e.E (Rv (wk (A k)) (pt q)) = … * (112589990684262400 / ↑(UF q) * e.E (Rv (wk (A k)) (pt q))) -/ field_simp
  --> ⊢ e.E (lastVal (A k) q) ≤ …
  obtain ⟨h, π, u, v⟩ := (s k).2.2 i
  --> h : Ends J k (A k);  π : ℕ;  u : KP k 2 ≠ 0 → π % 2 = (p + coef (HD J.ji) (keyz k) + SIDE) % 2
  --> v : ∀ (η : Cfg), A k η ≠ 0 → -pt (keyz k) ∉ {SS J.ji j} ∧ sg (η 0) * ∏ x ∈ {SS J.ji j}, sg (η (x + pt (keyz k))) = (-1) ^ π
  have B : Bdd (lastVal (A k) q) := by unfold lastVal; /-> ⊢ Bdd fun η => 112589990684262400 / ↑(UF q) * Rv (wk (A k)) (pt q) η -/ bdd
  have t (e : Ev J) : e.E (lastVal (A k) q) ≤ e.p (fly (2 + 8 * j + 128 * k + 8388608 * (π % 2)) q) := by
    by_cases g : q = 27242
    swap; /-> g : ¬q = 27242 -/ exact h.two (π := π) z hq ⟨a, c⟩ g (s k).2.1 (fun η g => by simpa [b] using (v η g).2) (by have := l.trans (dep_lt _); clear * - this i; and_intros <;> omega) e
    --> g : q = 27242
    have w := wk_scale (c := 0) h.1 h.1 fun η => (of_not_not fun y => (v η y).1 (by simp [neg_eq_iff_add_eq_zero, add_comm, ← b, g]; rfl)).trans_le (by simp)
    --> w : ∀ (u : Site) (η : Cfg), wk (A k) u η ≤ 0 * wk (A k) u η
    refine e.cond B (e.nonneg z _) (by simp +contextual [lastVal, Rv_zero]) fun m => (e.mono fun η g => ?_).trans (e.zero.trans_le (e.nonneg z _))
    --> m : e.m = 0;  η : Cfg;  g : η 0 % 4 = e.m  ⊢ lastVal (A k) q η ≤ 0
    grw [lastVal, Rv_eq (g.trans m), nx, nx, nx, w, w (_ + mv 1), w (_ + mv 5)]; /-> ⊢ 112589990684262400 / ↑(UF q) * (0.3 * (0 * wk (A k) (pt q + mv 2) (nxt η 2)) + 0.2 * (0 * wk (A k) (pt q + mv 1) (nxt η 1)) + 0.1 * (0 * wk (A k) (pt q + mv 5) (nxt η 5))) ≤ 0 -/ simp
  split; swap; /-> h✝ : ¬KP k 2 = 0  ⊢ e.E (lastVal (A k) q) ≤ e.p (fly … q) -/ exact u ‹_› ▸ t e
  --> h✝ : KP k 2 = 0  ⊢ e.E (lastVal (A k) q) ≤ e.p (8 * k + 7)
  refine e.halt B (fun η => t (.pt η)) (by simp) ((if_pos (by omega)).mpr fun s x y => ?_)
  --> s : St;  x : 0 ≤ J.w * s.W;  y : J.w * s.W ≤ 1
  --> ⊢ (J.w * s.W / μ1 * μ fun η => lastVal (A k) q (s.view η)) ≤ 1 - J.D s ((8 * k + 7) / 8)
  have := μ1_pos
  --> this : 0 < μ1
  grw [show (8 * k + 7) / 8 = k by omega, null k s ‹_›, mu_le (c := 1) (B.comp _) fun η => t (.pt _), y]; /-> ⊢ 1 / μ1 * (1 * μ1) ≤ 1 - 0 -/ simp [this.ne']

theorem Blk.arr (h : Blk J.ji w r n) : Arr J r n := by
  have z := Nat.one_le_iff_ne_zero.1 (mem_Ico.1 m).1
  --> z : J.ji ≠ 0
  induction n generalizing w r with intro p lp A s a l e
  --> h : Blk J.ji w r 0;  p : ℕ;  lp : p < 2;  A : ℕ → Cfg → ℝ;  s : Src J (XS J.ji r 0) p A;  a : ℕ
  --> l : a < 0;  e : Ev J
  --> ⊢ e.E (BB J.ji A (XS J.ji r 0) (SS J.ji (EI (r + a)))) ≤ ∑ v ∈ range (NN J.ji (r + a)), e.p (N.arrive J.ji p (r + a) v)
  | zero => omega
  | succ n ih => ?_
  --> ih : ∀ {w r : ℕ}, Blk J.ji w r n → Arr J r n;  h : Blk J.ji w r (n + 1);  p : ℕ;  lp : p < 2
  --> A : ℕ → Cfg → ℝ;  s : Src J (XS J.ji r (n + 1)) p A;  a : ℕ;  l : a < n + 1;  e : Ev J
  --> ⊢ e.E (BB J.ji A (XS J.ji r (n + 1)) (SS J.ji (EI (r + a)))) ≤ ∑ v ∈ range (NN J.ji (r + a)), e.p (N.arrive J.ji p (r + a) v)
  grw [← sum_le_sum_of_subset_of_nonneg (range_mono (h.tot l).le) fun _ _ _ => e.nonneg z _]
  --> ⊢ … ≤ ∑ i ∈ range (RW.tot J.ji (r + a)), e.p (N.arrive J.ji p (r + a) i)
  obtain ⟨-, -, -, hn, -, ro, -, -, -, -, lr, -, y⟩ := h.ok l
  --> hn : EW (r + a) % 16 + 1 = n + 1;  ro : 16 * (EW (r + a) / 16 % 32) = 32 * EI (r + a) + 16
  --> lr : EW (r + a) % 16 ≤ src (EW (r + a))
  --> y : ∀ b < EW (r + a) % 16, nib (EW (r + a)) b = EI (r + if b < a then b else b + 1) ∧ nib (EW (r + (n + 1) + a)) b = EI (r + (a + 1 + b) % (n + 1)) ∧ nib (EW (r + a)) b ≠ EI (r + a)
  rw [add_left_inj] at hn; obtain ⟨t, ht⟩ := Nat.exists_eq_add_of_le' lr
  --> hn : EW (r + a) % 16 = n;  t : ℕ;  ht : src (EW (r + a)) = t + EW (r + a) % 16
  simp only [RW.tot, N.arrive.eq, hn, ro] at y ht ⊢
  --> y : ∀ b < n, nib (EW (r + a)) b = EI (r + if b < a then b else b + 1) ∧ nib (EW (r + (n + 1) + a)) b = EI (r + (a + 1 + b) % (n + 1)) ∧ nib (EW (r + a)) b ≠ EI (r + a)
  --> ht : src (EW (r + a)) = t + n
  --> ⊢ … ≤ ∑ x ∈ range (if n = 0 then if (32 * EI (r + a) + 16) % 32 ≠ 0 then N.mass J.ji (EI (r + a)) (HD J.ji % 2048) else 0 else ∑ x ∈ range n, N.opt J.ji (EW (r + a)) x), e.p (if n = 0 then N.last J.ji p (EI (r + a)) x else N.target J.ji p (EI (r + a)) (EW (r + a)) x)
  obtain rfl | n0 := n.eq_zero_or_pos
  --> ih : ∀ {w r : ℕ}, Blk J.ji w r 0 → Arr J r 0;  h : Blk J.ji w r (0 + 1)
  --> s : Src J (XS J.ji r (0 + 1)) p A;  l : a < 0 + 1;  hn : EW (r + a) % 16 = 0
  --> y : ∀ b < 0, … ∧ nib (EW (r + (0 + 1) + a)) b = EI (r + (a + 1 + b) % (0 + 1)) ∧ nib (EW (r + a)) b ≠ EI (r + a)
  --> ht : src (EW (r + a)) = t + 0
  --> ⊢ e.E (BB J.ji A (XS J.ji r (0 + 1)) (SS J.ji (EI (r + a)))) ≤ ∑ x ∈ range (if 0 = 0 then … else ∑ x ∈ range 0, N.opt J.ji (EW (r + a)) x), e.p (if 0 = 0 then N.last J.ji p (EI (r + a)) x else …)
  · obtain rfl : a = 0 := by omega
    --> ⊢ e.E (BB J.ji A (XS J.ji r (0 + 1)) (SS J.ji (EI (r + 0)))) ≤ ∑ x ∈ range (if 0 = 0 then if (32 * EI (r + 0) + 16) % 32 ≠ 0 then N.mass J.ji (EI (r + 0)) (HD J.ji % 2048) else 0 else ∑ x ∈ range 0, N.opt J.ji (EW (r + 0)) x), e.p (if 0 = 0 then N.last J.ji p (EI (r + 0)) x else N.target J.ji p (EI (r + 0)) (EW (r + 0)) x)
    unfold BB; /-> ⊢ (e.E fun η => ind (Un (XS J.ji r (0 + 1)) (SS J.ji (EI (r + 0))) η) * Rv (WW J.ji A) (SS J.ji (EI (r + 0))) η) ≤ … -/ simpa [XS, Un, Rv_ind] using last_spec m null (h.lt l) s e
  --> n0 : n > 0
  have o (c) := h.other (b := c) l
  --> o : ∀ c < n + 1, c ≠ a → ∃ c_1 < EW (r + a) % 16, nib (EW (r + a)) c_1 = EI (r + c) ∧ EI (r + c) ≠ EI (r + a)
  have b (c) (i : c < n) : badblock (EW (r + a)) t c = 0 := by
    simpa only [← src.eq_1, ht, hn, Nat.add_sub_cancel] using ((fact% 13) (r + a) (by have := (h.ok l).1; omega)).resolve_left (by omega) c (hn ▸ i)
  generalize EW (r + a) = u at *
  --> u : ℕ;  hn : u % 16 = n;  ro : 16 * (u / 16 % 32) = 32 * EI (r + a) + 16;  lr : u % 16 ≤ src u
  --> y : ∀ b < n, nib u b = EI (r + if b < a then b else b + 1) ∧ … ∧ nib u b ≠ EI (r + a)
  --> ht : src u = t + n
  --> o : ∀ c < n + 1, c ≠ a → ∃ c_1 < u % 16, nib u c_1 = EI (r + c) ∧ EI (r + c) ≠ EI (r + a)
  --> b : ∀ c < n, badblock u t c = 0
  --> ⊢ … ≤ ∑ x ∈ range (if n = 0 then … else ∑ x ∈ range n, N.opt J.ji u x), e.p (if n = 0 then N.last J.ji p (EI (r + a)) x else N.target J.ji p (EI (r + a)) u x)
  have ni (c i) : nib u c = EI (t + c) := (of_not_not fun g => one_ne_zero (ite_eq_left_iff.1 (b c i) g)).2.1
  replace b : Blk J.ji u t n := ⟨hn, Nat.le_of_succ_le h.2.1, fun c i => ⟨b c i, by rw [← ni c i, (y c i).1]; /-> c : ℕ;  i : c < n  ⊢ EI (r + if c < a then c else c + 1) < dep J.ji -/ exact h.lt (by split <;> omega)⟩⟩
  have X : (XS J.ji r (n + 1)).erase (SS J.ji (EI (r + a))) = XS J.ji t n := by
    ext x; simp only [XS, mem_erase, mem_image, mem_range]; constructor
    --> x : Site
    --> ⊢ (x ≠ SS J.ji (EI (r + a)) ∧ ∃ a < n + 1, SS J.ji (EI (r + a)) = x) → ∃ a < n, SS J.ji (EI (t + a)) = x
    · rintro ⟨g, c, i, rfl⟩; obtain ⟨d, j, e, -⟩ := o c i (by rintro rfl; /-> c : ℕ;  i l : c < n + 1;  ro : 16 * (u / 16 % 32) = 32 * EI (r + c) + 16;  y : ∀ b < n, nib u b = EI (r + if b < c then b else b + 1) ∧ nib (EW (r + (n + 1) + c)) b = EI (r + (c + 1 + b) % (n + 1)) ∧ nib u b ≠ EI (r + c);  o : ∀ c_1 < n + 1, c_1 ≠ c → ∃ c_2 < u % 16, nib u c_2 = EI (r + c_1) ∧ EI (r + c_1) ≠ EI (r + c);  g : SS J.ji (EI (r + c)) ≠ SS J.ji (EI (r + c))  ⊢ False -/ exact g rfl)
      --> c : ℕ;  i : c < n + 1;  g : SS J.ji (EI (r + c)) ≠ SS J.ji (EI (r + a));  d : ℕ;  j : d < u % 16
      --> e : nib u d = EI (r + c)  ⊢ ∃ a < n, SS J.ji (EI (t + a)) = SS J.ji (EI (r + c))
      exact ⟨d, hn ▸ j, by rw [← e, ni d (hn ▸ j)]⟩
    --> x : Site
    --> ⊢ (∃ a < n, SS J.ji (EI (t + a)) = x) → x ≠ SS J.ji (EI (r + a)) ∧ ∃ a < n + 1, SS J.ji (EI (r + a)) = x
    · rintro ⟨c, i, rfl⟩; rw [Ne, (SS_inj m (b.lt i) (h.lt l)).1, ← ni c i]
      --> c : ℕ;  i : c < n  ⊢ ¬nib u c = EI (r + a) ∧ ∃ a < n + 1, SS J.ji (EI (r + a)) = SS J.ji (nib u c)
      exact ⟨(y c i).2.2, _, by split <;> omega, congrArg _ (y c i).1.symm⟩
  have mx : SS J.ji (EI (r + a)) ∈ XS J.ji r (n + 1) := mem_image_of_mem _ (mem_range.2 l)
  clear o y h; generalize EI (r + a) = i, XS J.ji r _ = Y at *
  --> i : ℕ;  Y : Finset Site;  s : Src J Y p A;  ro : 16 * (u / 16 % 32) = 32 * i + 16
  --> X : Y.erase (SS J.ji i) = XS J.ji t n;  mx : SS J.ji i ∈ Y
  --> ⊢ e.E (BB J.ji A Y (SS J.ji i)) ≤ ∑ x ∈ range (if n = 0 then if (32 * i + 16) % 32 ≠ 0 then N.mass J.ji i (HD J.ji % 2048) else 0 else ∑ x ∈ range n, N.opt J.ji u x), e.p (if n = 0 then N.last J.ji p i x else N.target J.ji p i u x)
  refine e.cond (by bdd) (sum_nonneg fun _ _ => e.nonneg z _) (by simp +contextual [BB, Rv_zero]) fun em => ?_
  --> em : e.m = 0
  have g (o f) (c : o < 7 ∧ sg (code o) = (-1) ^ f ∧ prob o ≠ 0) := (e.mono (F := fun η => ind (Un Y (SS J.ji i) η) * nx (WW J.ji A) (SS J.ji i) o η) fun η g =>
    mul_le_mul (ind_mono fun u => (un_nxt (mem_range.2 c.1) (by simp [pw, g, em, c]) _ _).2 (X ▸ ⟨fun _ h => u _ (mem_of_mem_erase h), by simp⟩))
      ((s.erase mx o f c.2.1).choose_spec.2 η (g.trans em)) (s.nonneg ..) (ind_nonneg _)).trans
    ((ih b).leg m b n0 (Nat.mod_lt (p + f) two_pos) (X ▸ (s.erase (ji := J.ji) mx o f c.2.1).choose_spec.1) e i o c.1)
  --> g : ∀ (o f : ℕ), o < 7 ∧ sg (code o) = (-1) ^ f ∧ prob o ≠ 0 → (e.E fun η => ind (Un Y (SS J.ji i) η) * nx (WW J.ji A) (SS J.ji i) o η) ≤ ∑ a ∈ range n, have q := 65536 + gq J.ji i (EI (t + a)); ↑(DD J.ji (t + n + a)) * (10 * ↑(UC (after q o)) * e.p (8 * q + (o + 2097152 * (1 + 8 * EI (t + a) + 128 * (t + a) + 8388608 * ((p + f) % 2)))))
  grw [e.mono (G := fun η => ∑ o ∈ {2, 1, 5}, prob o / 10 * (ind (Un Y (SS J.ji i) η) * nx (WW J.ji A) (SS J.ji i) o η))
    (fun η g => by simp [BB, Rv_eq (g.trans em), prob]; linarith) (by bdd), e.sum,
    sum_le_sum fun o h => mul_le_mul_of_nonneg_left (g o (o % 2) (by fin_cases h <;> simp [sg, code, prob])) (by positivity)]
  --> ⊢ (∑ i_1 ∈ {2, 1, 5}, ↑(prob i_1) / 10 * ∑ a ∈ range n, have q := 65536 + gq J.ji i (EI (t + a)); ↑(DD J.ji (t + n + a)) * (10 * ↑(UC (after q i_1)) * e.p (8 * q + (i_1 + 2097152 * (1 + 8 * EI (t + a) + 128 * (t + a) + 8388608 * ((p + i_1 % 2) % 2)))))) ≤ …
  clear g
  simp only [n0.ne', if_false, mul_sum, sum_cum]; rw [sum_comm]; refine sum_le_sum fun c l => ?_
  --> c : ℕ;  l : c ∈ range n
  --> ⊢ ∑ x ∈ {2, 1, 5}, ↑(prob x) / 10 * (↑(DD J.ji (t + n + c)) * (10 * ↑(UC (after (65536 + gq J.ji i (EI (t + c))) x)) * e.p (8 * (65536 + gq J.ji i (EI (t + c))) + (x + 2097152 * (1 + 8 * EI (t + c) + 128 * (t + c) + 8388608 * ((p + x % 2) % 2)))))) ≤ ∑ x ∈ range (N.opt J.ji u c), e.p (N.target J.ji p i u (∑ x ∈ range c, N.opt J.ji u x + x))
  rw [mem_range] at l; have l9 := l.trans_le b.2.1
  --> l : c < n;  l9 : c < 9
  simp +contextual only [N.target.eq, mem_range.1, pick_eq ⟨hn ▸ l, l9⟩, show ∀ x, c + 16 * x ≠ 15 ∧ (c + 16 * x) % 16 = c ∧ (c + 16 * x) / 16 = x by omega,
    if_false, ← src.eq_1, DD_fold, ht, hn, Nat.add_sub_cancel, add_right_comm t c]
  --> ⊢ … ≤ ∑ x ∈ range (N.opt J.ji u c), e.p (split (1 + 8 * EI (t + c) + 128 * (t + c) + 8388608 * p) (65536 + (27242 + N.ST J.ji i - N.ST J.ji (EI (t + c)))) (x / DD J.ji (t + n + c)) (UC (256 + (65536 + (27242 + N.ST J.ji i - N.ST J.ji (EI (t + c)))))) (UC (257 + (65536 + (27242 + N.ST J.ji i - N.ST J.ji (EI (t + c)))))))
  rw [opt_eq, ro, ni c l, (MX_eq (b.lt l) _).1, ht, sum_quot _ _ fun v => e.p (split _ _ v _ _), ← gq.eq_1, UD, sum_range_add]
  have := (gq_ok J.ji i (EI (t + c))).1
  --> this : gq J.ji i (EI (t + c)) < 65536  ⊢ (long)
  rw [(sum_split _ _ _ _ _ 0).1, (sum_split ..).2, show flip _ = 1 + 8 * EI (t + c) + 128 * (t + c) + 8388608 * ((p + 1) % 2) by
    have := (b.ok l).1; have := (b.lt l).trans (dep_lt _); unfold flip; /-> this✝ : t + n + n ≤ 4608;  this : EI (t + c) < 16  ⊢ (8388608 + …) % 16777216 = … -/ omega]
  simp [@after_rev (65536 + gq J.ji i (EI (t + c))) (by omega), prob, Nat.mod_eq_of_lt lp, show (p + 5) % 2 = (p + 1) % 2 by omega, show (p + 2 % 2) % 2 = p by omega]; linarith

theorem first_spec (s : Src J ((Shape J.ji).image ps) 0 A) (e : Ev J) : ∑ u ∈ (Shape J.ji).image ps, e.E (BB J.ji A ((Shape J.ji).image ps) u) ≤
    ∑ v ∈ range (N.total J.ji), e.p (N.first J.ji v) := by
  have l9 : dep J.ji ≤ 9 := by have := node_ok m; /-> this : J.ji < par J.ji ∧ par J.ji ≤ NS ∧ BS (par J.ji) ≤ J.ji ∧ J.ji < BS (par J.ji + 1) ∧ pos J.ji + GP (J.ji - BS (par J.ji)) = pos (par J.ji) ∧ (HD J.ji % 2048 = 0 ∨ 64 * LOW ≤ pos J.ji) ∧ (pos J.ji ≤ 2080 ∧ 0 < pos J.ji % 64) ∧ (par J.ji < NS ∨ pos J.ji = 2080) ∧ dep J.ji = dep (par J.ji) + 1 ∧ dep J.ji ≤ 9 -/ omega
  obtain ⟨hn, ro, h⟩ := (fact% 14) (dep J.ji) (by omega)
  --> hn : EW (4608 + dep J.ji) % 16 = dep J.ji;  ro : 16 * (EW (4608 + dep J.ji) / 16 % 32) = 0
  --> h : ∀ p < dep J.ji, badblock (EW (4608 + dep J.ji)) (EW (4608 + dep J.ji) / 32768 % 8192) p = 0 ∧ EI (EW (4608 + dep J.ji) / 32768 % 8192 + p) + p + 1 = dep J.ji
  simp only [show EW (4608 + dep J.ji) = N.jw J.ji by simp only [N.jw.eq, jn_eq], ← src.eq_1] at hn ro h
  --> hn : N.jw J.ji % 16 = dep J.ji;  ro : 16 * (N.jw J.ji / 16 % 32) = 0
  --> h : ∀ p < dep J.ji, badblock (N.jw J.ji) (src (N.jw J.ji)) p = 0 ∧ EI (src (N.jw J.ji) + p) + p + 1 = dep J.ji
  have b : Blk J.ji _ _ _ := ⟨hn, l9, fun p l => (h p l).imp id (by omega)⟩
  --> b : Blk J.ji (N.jw J.ji) (src (N.jw J.ji)) (dep J.ji)
  rw [show (Shape J.ji).image ps = XS J.ji (src (N.jw J.ji)) (dep J.ji) by
    rw [← (anc_spec (Ico_subset_Icc_self m)).1]; ext; simp [XS, SS]
    exact ⟨fun ⟨a, l, e⟩ => ⟨dep J.ji - 1 - a, by omega, by convert e; have := h (dep J.ji - 1 - a); omega⟩, fun ⟨a, l, e⟩ => ⟨_, b.lt l, e⟩⟩] at *
  --> s : Src J (XS J.ji (src (N.jw J.ji)) (dep J.ji)) 0 A
  --> ⊢ ∑ u ∈ XS J.ji (src (N.jw J.ji)) (dep J.ji), e.E (BB J.ji A (XS J.ji (src (N.jw J.ji)) (dep J.ji)) u) ≤ …
  refine (sum_image fun a x c y => by simp at x y; simp [SS_inj m (b.lt x) (b.lt y), b.inj y x]).trans_le ?_
  --> ⊢ ∑ x ∈ range (dep J.ji), e.E (BB J.ji A … (SS J.ji (EI (src (N.jw J.ji) + x)))) ≤ …
  simp only [N.total.eq, jn_eq, sum_cum]; refine sum_le_sum fun c l => ?_
  --> c : ℕ;  l : c ∈ range (dep J.ji)
  --> ⊢ e.E (BB J.ji A … (SS J.ji (EI (src (N.jw J.ji) + c)))) ≤ ∑ x ∈ range (N.opt J.ji (N.jw J.ji) c), e.p (N.first J.ji (∑ x ∈ range c, N.opt J.ji (N.jw J.ji) x + x))
  rw [mem_range] at l; replace h := (h c l).2
  --> l : c < dep J.ji;  h : EI (src (N.jw J.ji) + c) + c + 1 = dep J.ji
  refine (b.arr m null 0 two_pos A s c l e).trans (sum_congr ?_ fun x i => ?_).le
  --> ⊢ range (NN J.ji (src (N.jw J.ji) + c)) = range (N.opt J.ji (N.jw J.ji) c)
  · rw [opt_eq, ro, (b.ok l).2.1]; generalize EI _ = j at h
    --> j : ℕ;  h : j + c + 1 = dep J.ji
    --> ⊢ range (NN J.ji (src (N.jw J.ji) + c)) = range (DD J.ji (src (N.jw J.ji) + c) * N.MX J.ji (0 + j))
    simp [NN, src, N.MX.eq, jn_eq, show ¬dep J.ji ≤ j % 16 ∧ j < 16 ∧ dep J.ji - 1 - j = c by omega]
  --> x : ℕ;  i : x ∈ range (N.opt J.ji (N.jw J.ji) c)  ⊢ e.p (N.arrive J.ji 0 (src (N.jw J.ji) + c) x) = …
  simp only [N.first.eq, pick_eq (a := c) (by omega) (mem_range.1 i), show c + 16 * x ≠ 15 ∧ (c + 16 * x) % 16 = c ∧ (c + 16 * x) / 16 = x by omega, if_false, src]

end RW

end
end

section -- Trial



/-! The factor of one trial, and the loops that multiply the factors. -/
open Finset Problem Numerics Chance
set_option maxHeartbeats 400000
noncomputable section
namespace RW

lemma Ex.affine {S f g c a b} (h : Ex S f c) (x : 0 ≤ a) (y : 0 ≤ b) (l : ∀ d, g d ≤ a + b * max 0 (f d)) : Ex S g (a + b * c) := by
  obtain ⟨z, u, m, p, q⟩ := h
  --> z : 0 ≤ c;  u : Draw → ENNReal;  m : Measurable u;  p : ∀ (d : Draw), ENNReal.ofReal (f d) ≤ u d
  --> q : ∫⁻ (d : Draw), u d ∂law ≤ ENNReal.ofReal c
  refine ⟨by positivity, fun d => .ofReal a + .ofReal b * u d, (m.const_mul _).const_add _, fun d => ?_, ?_⟩
  --> d : Draw  ⊢ ENNReal.ofReal (g d) ≤ (fun d => ENNReal.ofReal a + ENNReal.ofReal b * u d) d
  · grw [l, ENNReal.ofReal_add_le, ENNReal.ofReal_mul y]; dsimp only; gcongr; /-> ⊢ ENNReal.ofReal (max 0 (f d)) ≤ u d -/ simpa using p d
  --> ⊢ ∫⁻ (d : Draw), (fun d => ENNReal.ofReal a + ENNReal.ofReal b * u d) d ∂law ≤ ENNReal.ofReal (a + b * c)
  · rw [MeasureTheory.lintegral_add_left (by simp), MeasureTheory.lintegral_const_mul' _ _ (by simp), ENNReal.ofReal_add x (by positivity), ENNReal.ofReal_mul y]
    --> ⊢ ∫⁻ (a_1 : Draw), ENNReal.ofReal a ∂law + ENNReal.ofReal b * ∫⁻ (a : Draw), u a ∂law ≤ ENNReal.ofReal a + ENNReal.ofReal b * ENNReal.ofReal c
    gcongr; /-> ⊢ ∫⁻ (a_1 : Draw), ENNReal.ofReal a ∂law ≤ ENNReal.ofReal a -/ simp

lemma bit_set {w k j} (h : j = k ∨ bit w j = 1) : bit (setbit w k) j = 1 := by
  simp only [setbit, N.bit.eq, P2] at h ⊢; split <;> rename_i g; /-> h : j = k ∨ w / 2 ^ j % 2 = 1;  g : w / 2 ^ k % 2 = 1  ⊢ w / 2 ^ j % 2 = 1 -/ exact h.elim (· ▸ g) id
  --> h : j = k ∨ w / 2 ^ j % 2 = 1;  g : ¬w / 2 ^ k % 2 = 1  ⊢ (w + 2 ^ k) / 2 ^ j % 2 = 1
  obtain l | rfl | l := lt_trichotomy j k; swap; simp; /-> h : j = j ∨ w / 2 ^ j % 2 = 1;  g : ¬w / 2 ^ j % 2 = 1  ⊢ (w / 2 ^ j + 1) % 2 = 1 -/ omega
  --> l : j < k
  all_goals obtain ⟨n, rfl⟩ := Nat.exists_eq_add_of_lt l; refine .trans ?_ (h.resolve_left (by omega))
  --> n : ℕ;  h : j = j + n + 1 ∨ w / 2 ^ j % 2 = 1;  g : ¬w / 2 ^ (j + n + 1) % 2 = 1;  l : j < j + n + 1
  --> ⊢ (w + 2 ^ (j + n + 1)) / 2 ^ j % 2 = w / 2 ^ j % 2
  · rw [show 2 ^ (j + n + 1) = 2 * 2 ^ n * 2 ^ j by ring]; /-> ⊢ (w + 2 * 2 ^ n * 2 ^ j) / 2 ^ j % 2 = w / 2 ^ j % 2 -/ simp [Nat.add_mul_div_right]
  --> n : ℕ;  h : k + n + 1 = k ∨ w / 2 ^ (k + n + 1) % 2 = 1;  l : k < k + n + 1
  --> ⊢ (w + 2 ^ k) / 2 ^ (k + n + 1) % 2 = w / 2 ^ (k + n + 1) % 2
  · simp [add_assoc k, pow_add 2 k, pow_succ', ← Nat.div_div_eq_div_mul, show (w / 2 ^ k + 1) / 2 = w / 2 ^ k / 2 by omega]

variable [Fact Facts] {F G : Cfg → ℝ} {d : Draw} {gi ji jk k t : ℕ}

def YY (ki : ℕ) (σ : Th) (u : ℕ) : ℝ := gain ki * (unit ki * (search_spec σ (KP ki 0) ki (JL u)).choose + errR)
def eps (i k : ℕ) : ℕ := if KP k 2 = 0 then if res (HD i) (keyz k) < 0 then 1 else 0 else coef (HD i) (keyz k)
/-- What a trial looks for: the estimate if `i = 0`, or else an estimate above 1 to which the shape `i` contributes. -/
def score (i k : ℕ) (σ : Th) (u : ℕ) : ℝ := if i = 0 then min 1 (YY k σ u) else ind (σ.chi i = (-1) ^ eps i k ∧ (KP k 2 = 0 ∨ 1 < YY k σ u))
def nn (i k : ℕ) : ℕ := if i = 0 then 4096 else P2 (12 - lv (KP k 0) (par i))
def FF (i k : ℕ) (η : Cfg) : ℝ := (TM k η).of fun σ => (avg (nn i k)).of (score i k σ)
def fac (ji jk : ℕ) (s : St) (k : ℕ) (σ : Th) (u : ℕ) : ℝ := if ji = 0 ∧ KP k 0 ≠ KP jk 0 then 1 else if KP k 2 = 0 then 0 else
  max 0 (1 - (if ji = 0 then U1⁻¹ * s.W else 1) * score ji k σ u)
lemma fac_nonneg (ji jk s k σ u) : 0 ≤ fac ji jk s k σ u := by unfold fac; /-> ⊢ 0 ≤ if ji = 0 ∧ KP k 0 ≠ KP jk 0 then 1 else if KP k 2 = 0 then 0 else max 0 (1 - (if ji = 0 then U1⁻¹ * s.W else 1) * score ji k σ u) -/ split_ifs <;> simp
lemma score_le (i k σ u) : score i k σ u ≤ 1 := by unfold score ind; /-> ⊢ (if i = 0 then min 1 (YY k σ u) else if σ.chi i = (-1) ^ eps i k ∧ (KP k 2 = 0 ∨ 1 < YY k σ u) then 1 else 0) ≤ 1 -/ split_ifs <;> simp
def job (ji jk : ℕ) : Job := ⟨ji, jk, U1⁻¹, fun s k => (TM k (sh s.top (back k))).of fun σ => (avg (nn ji k)).of (fac ji jk s k σ),
  fun h _ _ => Mean.le _ fun _ => Mean.le _ fun _ => by simp [fac, h, score]; /-> ⊢ (if KP x✝² 2 = 0 then 0 else max 0 (1 - ind (x✝¹.chi ji = (-1) ^ eps ji x✝² ∧ (KP x✝² 2 = 0 ∨ 1 < YY x✝² x✝¹ x✝)))) ≤ 1 -/ split <;> simp [ind_nonneg]⟩
def raw (ji jk : ℕ) (r : Res) (d : Draw) : ℝ := pay (fun s k => fac ji jk s k (drawn k (sh s.top (back k)) d) (randint d 1000 (nn ji k))) r
def trial (ji jk : ℕ) (d : Draw) : ℝ := 0.005 + 0.995 * max 0 (raw ji jk (state ji jk d 1020) d)

theorem trial_ue (b : Bdd G) (z : ∀ η : Cfg, η 0 % 4 ≠ 0 → G η = 0) (h : ∀ e : Ev (job ji jk), e.m = 0 → e.E G ≤
    (avg (N.jr ji jk)).of fun v => e.p (if ji = 0 then reveal (6 + 128 * jk) (8224 + keyz jk) v else N.first ji v)) :
    UE (trial ji jk) (0.995 * (ν G / U1 / μ1)) := by
  have t : Take (job ji jk) 0 2 fun _ => G := fun e q a r => by
    --> e : Ev (job ji jk);  q : ℕ;  a : q / 65536 = 2;  r : rate q (row (N.hit (job ji jk).ji 0) q e.m) 7 ≠ 0
    --> ⊢ e.E ((fun x => G) q) ≤ (avg (crng (job ji jk).ji (job ji jk).jk 0 q)).of fun v => e.p (ctl (job ji jk).ji (job ji jk).jk 0 q (row (N.hit (job ji jk).ji 0) q e.m) v)
    simp only [crng_def, ctl_def]; exact h e (of_not_not fun m => r (by simp [rate, row, a, m]; /-> m : ¬e.m = 0  ⊢ q % 65536 / 256 ≤ 106 → (if min e.m 2 = 3 then AA (q % 65536) else if q = 27242 then 1600 else 0) = 0 -/ split_ifs <;> omega))
  --> t : Take (job ji jk) 0 2 fun x => G
  have e (n) (l : n < 1000) := Ex.runs (S := fun _ => True) (next ji jk) (Res.rng ji jk) (pay (job ji jk).D) (.run start) n l (raw ji jk) (by simp) fun r => by
    --> n : ℕ;  l : n < 1000;  r : Res
    --> ⊢ Ex (fun j => True ∧ n ≤ j ∧ (j < 8000 ∨ 8000 + 6 * n ≤ j)) (raw ji jk r) (pay (job ji jk).D r)
    rcases r with _ | _ | ⟨s, k⟩ | _ | _
    case done => exact (Ex.tm k _ (by simp) fun σ => Ex.draw (S := fun _ => False) 1000 (nn ji k) id fun u =>
      .const (fac_nonneg ji jk s k σ u) fun _ => le_rfl).sub fun j h => ⟨trivial, by simp at h; /-> s : St;  k j : ℕ;  h : j = 1000 ∨ 2000 ≤ j ∧ j < 4082  ⊢ n ≤ j ∧ (j < 8000 ∨ 8000 + 6 * n ≤ j) -/ omega⟩
    --> s✝ : St  ⊢ Ex … (raw ji jk (Res.run s✝)) (pay (job ji jk).D (Res.run s✝))
    all_goals exact .const (by simp [pay]) (by simp [raw, pay])
  --> e : ∀ n < 1000, Ex (fun x => True) (fun d => raw ji jk (runs (next ji jk) (Res.rng ji jk) (Res.run start) d (6 * n)) d) ((TT (next ji jk) (Res.rng ji jk))^[6 * n] (pay (job ji jk).D) (Res.run start))
  refine Ex.ue (((e 170 (by simp)).affine (g := trial ji jk) (a := 0.005) (b := 0.995) (by norm_num) (by norm_num) fun d => ?_).mono (fun _ => id) (fun _ => le_rfl) ?_)
    fun _ => by unfold trial; /-> x✝ : Draw  ⊢ 0 ≤ 5e-3 + 0.995 * max 0 (raw ji jk (state ji jk x✝ 1020) x✝) -/ positivity
  --> d : Draw
  --> ⊢ trial ji jk d ≤ 5e-3 + 0.995 * max 0 (raw ji jk (runs (next ji jk) (Res.rng ji jk) (Res.run start) d (6 * 170)) d)
  · rw [← state_def, trial]
  --> ⊢ 5e-3 + 0.995 * (TT (next ji jk) (Res.rng ji jk))^[6 * 170] (pay (job ji jk).D) (Res.run start) ≤ 1 - 0.995 * (ν G / U1 / μ1)
  generalize 6 * 170 = n
  --> n : ℕ
  --> ⊢ 5e-3 + 0.995 * (TT (next ji jk) (Res.rng ji jk))^[n] (pay (job ji jk).D) (Res.run start) ≤ 1 - 0.995 * (ν G / U1 / μ1)
  have := t.start b (fun η => by by_cases h : η 0 % 4 = 0 <;> simp [h, z]) rfl n
  --> this : val (job ji jk) n (Res.run start) ≤ 1 - ν G / U1 / μ1
  simp only [val_def, job] at this ⊢; /-> this : (TT (next ji jk) (Res.rng ji jk))^[n] (pay fun s k => (TM k (sh s.top (back k))).of fun σ => (avg (nn ji k)).of (fac ji jk s k σ)) (Res.run start) ≤ 1 - ν G / U1 / μ1  ⊢ 5e-3 + 0.995 * … (pay fun s k => (TM k (sh s.top (back k))).of fun σ => (avg (nn ji k)).of (fac ji jk s k σ)) (Res.run start) ≤ 1 - 0.995 * (ν G / U1 / μ1) -/ linarith

lemma ends (b : Bdd F) (l : k < 36864) (z : ∀ η : Cfg, η 0 % 4 = 0 → F η = 0) (h : ∀ η, F η ≤ FF ji k η) (g : ji = 0 → k = jk) : Ends (job ji jk) k F := by
  refine ⟨b, l, z, fun e => e.halt (b.comp _) (fun _ => (h _).trans (Mean.le _ fun _ => Mean.le _ (score_le _ _ _))) (by simp) ((if_pos (by omega)).mpr fun s x y => ?_)⟩
  --> e : Ev (job ji jk);  s : St;  x : 0 ≤ (job ji jk).w * s.W;  y : (job ji jk).w * s.W ≤ 1
  --> ⊢ ((job ji jk).w * s.W / μ1 * μ fun η => F (sh (s.view η) (back k))) ≤ 1 - (job ji jk).D s ((8 * k + 7) / 8)
  have : μ (fun η => F (sh (s.view η) (back k))) ≤ FF ji k (sh s.top (back k)) * μ1 := by
    rw [μ1, μ, μ, ← nu_mul]; refine nu_mono (fun η => ?_) (.mul (.ind _) (b.comp _))
    --> η : Cfg
    --> ⊢ ind (Clear 0 η) * F (sh (s.view η) (back k)) ≤ FF ji k (sh s.top (back k)) * (ind (Clear 0 η) * 1)
    by_cases c : Clear 0 η <;> simp [c]
    --> c : Clear 0 η  ⊢ F (sh (s.view η) (back k)) ≤ FF ji k (sh s.top (back k))
    grw [h, FF, FF, TM_congr (η' := sh s.top (back k))]
    --> ⊢ tly k (sh (s.view η) (back k)) = tly k (sh s.top (back k))
    ext (_ | p) <;> simp only [tly, sh]
    --> ⊢ s.view η (0 + back k) = s.top (0 + back k)
    · exact s.view_top c _ (by unfold back; /-> ⊢ 0 ≤ lev (0 + vec ↑(N.ng k) ↑(N.ng k / 2)) -/ sites)
    --> p : ℕ
    --> ⊢ (if (p = 0 ∨ 2080 < p) ∨ p < 64 * LOW ∨ loc k p = 0 then 0 else s.view η (loc k p + back k)) = if (p = 0 ∨ 2080 < p) ∨ p < 64 * LOW ∨ loc k p = 0 then 0 else s.top (loc k p + back k)
    split; /-> h✝ : (p = 0 ∨ 2080 < p) ∨ p < 64 * LOW ∨ loc k p = 0  ⊢ 0 = 0 -/ rfl
    --> h✝ : ¬((p = 0 ∨ 2080 < p) ∨ p < 64 * LOW ∨ loc k p = 0)
    --> ⊢ s.view η (loc k p + back k) = s.top (loc k p + back k)
    rename_i g; simp only [not_or] at g
    --> g : (¬p = 0 ∧ ¬2080 < p) ∧ ¬p < 64 * LOW ∧ ¬loc k p = 0
    exact s.view_top c _ (by simp only [loc, back, ng_eq]; /-> ⊢ 0 ≤ lev (ps p + pt (keyz k) + vec ↑(max (106 - keyz k / 256 - LOW) 1) ↑(max (106 - keyz k / 256 - LOW) 1 / 2)) -/ sites)
  have u := μ1_pos
  --> u : 0 < μ1
  grw [this, mul_left_comm, div_mul_cancel₀ _ u.ne', mul_comm, show (8 * k + 7) / 8 = k by omega, le_sub_iff_add_le]
  --> ⊢ (job ji jk).w * s.W * FF ji k (sh s.top (back k)) + (job ji jk).D s k ≤ 1
  simp only [job, FF, ← Mean.mul, ← Mean.add] at x y ⊢
  --> x : 0 ≤ U1⁻¹ * s.W;  y : U1⁻¹ * s.W ≤ 1
  --> ⊢ ((TM k (sh s.top (back k))).of fun x => (avg (nn ji k)).of fun x_1 => U1⁻¹ * s.W * score ji k x x_1 + fac ji jk s k x x_1) ≤ 1
  refine Mean.le _ fun σ => Mean.le _ fun u => ?_
  --> σ : Th;  u : ℕ  ⊢ U1⁻¹ * s.W * score ji k σ u + fac ji jk s k σ u ≤ 1
  have := (mul_le_of_le_one_right x (score_le ji k σ u)).trans y
  --> this : U1⁻¹ * s.W * score ji k σ u ≤ 1
  rw [fac, if_neg (by simp +contextual [g])]; split_ifs with _ a; simpa; /-> _ : ¬KP k 2 = 0;  a : ji = 0  ⊢ U1⁻¹ * s.W * score ji k σ u + max 0 (1 - U1⁻¹ * s.W * score ji k σ u) ≤ 1 -/ simp [this]
  --> _ : ¬KP k 2 = 0;  a : ¬ji = 0  ⊢ U1⁻¹ * s.W * score ji k σ u + max 0 (1 - 1 * score ji k σ u) ≤ 1
  rw [score, if_neg a, ind]; /-> ⊢ (U1⁻¹ * s.W * if σ.chi ji = (-1) ^ eps ji k ∧ (KP k 2 = 0 ∨ 1 < YY k σ u) then 1 else 0) + max 0 (1 - 1 * if σ.chi ji = (-1) ^ eps ji k ∧ (KP k 2 = 0 ∨ 1 < YY k σ u) then 1 else 0) ≤ 1 -/ split <;> simp [y]

def Res.team : Res → ℕ | .done _ k => KP (k % 36864) 0 | _ => KP 0 0
lemma trial_killed (h : state ji jk d 1020 = .killed) : trial ji jk d = 1 := by norm_num [trial, raw, h, pay]
/-- The part of a trial's factor that falls to the group `gi`. -/
def slice (gi ji jk : ℕ) (d : Draw) : ℝ := if ji = 0 ∨ (state ji jk d 1020).team = gi then trial ji jk d else 1

lemma retry_le (z : ji = 0 ∧ KP jk 0 = gi ∨ ji ∈ Icc 1 NS) : N.retry gi d ji jk t ≤ slice gi ji jk (lane d t) := by
  have p : 0 ≤ slice gi ji jk (lane d t) := by unfold slice trial; /-> ⊢ 0 ≤ if ji = 0 ∨ (state ji jk (lane d t) 1020).team = gi then 5e-3 + 0.995 * max 0 (raw ji jk (state ji jk (lane d t) 1020) (lane d t)) else 1 -/ split <;> positivity
  suffices ∀ nt ≤ 1020, N.slow gi d ji jk t 1 nt ≤ slice gi ji jk (lane d t) by simp only [N.retry.eq]; split_ifs <;> simp [p, this]
  intro nt l
  --> nt : ℕ;  l : nt ≤ 1020
  obtain ⟨a, b⟩ := @fin_spec d ji jk t 1 _ (by simp) nt l
  --> a : ∀ j < N.fin d ji jk t 1 nt / 1024 % 64, state ji jk (lane d (t + j)) 1020 = Res.killed
  --> b : 16777216000000065536 ≤ N.fin d ji jk t 1 nt → ∃ k t_1 s, (N.fin d ji jk t 1 nt - 16777216000000000000) / 67108864 = k ∧ N.fin d ji jk t 1 nt / 65536 % 1024 = t_1 ∧ (k < 36864 ∧ t_1 ≤ 1020) ∧ state ji jk (lane d (t + N.fin d ji jk t 1 nt / 1024 % 64)) 1020 = Res.done s k ∧ Good (Mem d ji jk t 1) t_1 ∧ s.Ok ∧ At d ji jk t 1 t_1 s ∧ (N.fin d ji jk t 1 nt / 1024 % 64 = 0 → wgt d ji jk t 1 t_1 = s.W)
  simp only [N.slow.eq, N.fk.eq]; split <;> rename_i c
  --> c : N.fin d ji jk t 1 nt / 1024 % 64 ≠ 0  ⊢ 1 ≤ slice gi ji jk (lane d t)
  · simp [slice, @trial_killed _ (lane d t) _ _ (a 0 (by omega))]
  --> c : ¬N.fin d ji jk t 1 nt / 1024 % 64 ≠ 0
  --> ⊢ (if N.fin d ji jk t 1 nt < 16777216000000065536 then -1 else if KP ((N.fin d ji jk t 1 nt - 16777216000000000000) / 67108864) 0 ≠ gi then 1 else 5e-3 + 0.995 * if KP ((N.fin d ji jk t 1 nt - 16777216000000000000) / 67108864) 2 = 0 then 0 else max 0 (N.readout gi d ji jk t 1 ((N.fin d ji jk t 1 nt - 16777216000000000000) / 67108864) (N.fin d ji jk t 1 nt / 65536 % 1024))) ≤ slice gi ji jk (lane d t)
  split; /-> h✝ : N.fin d ji jk t 1 nt < 16777216000000065536  ⊢ -1 ≤ slice gi ji jk (lane d t) -/ linarith
  --> h✝ : ¬N.fin d ji jk t 1 nt < 16777216000000065536  ⊢ (if … then 1 else …) ≤ slice gi ji jk (lane d t)
  obtain ⟨k, f, s, x, y, l, e, g, ok, h, w⟩ := b (by omega)
  --> k f : ℕ;  s : St;  x : (N.fin d ji jk t 1 nt - 16777216000000000000) / 67108864 = k
  --> y : N.fin d ji jk t 1 nt / 65536 % 1024 = f;  l : k < 36864 ∧ f ≤ 1020
  --> e : state ji jk (lane d (t + N.fin d ji jk t 1 nt / 1024 % 64)) 1020 = Res.done s k
  --> g : Good (Mem d ji jk t 1) f;  ok : s.Ok;  h : At d ji jk t 1 f s
  --> w : N.fin d ji jk t 1 nt / 1024 % 64 = 0 → wgt d ji jk t 1 f = s.W
  rw [not_not.1 c] at e w; rw [add_zero] at e; clear a b c p
  --> e : state ji jk (lane d t) 1020 = Res.done s k;  w : 0 = 0 → wgt d ji jk t 1 f = s.W
  simp only [x, y, slice, trial, raw, e, pay, Res.team, Nat.mod_eq_of_lt l.1, max_eq_right (fac_nonneg ..)]
  --> ⊢ (if KP k 0 ≠ gi then 1 else 5e-3 + 0.995 * if KP k 2 = 0 then 0 else max 0 (N.readout gi d ji jk t 1 k f)) ≤ if ji = 0 ∨ KP k 0 = gi then 5e-3 + 0.995 * fac ji jk s k (drawn k (sh s.top (back k)) (lane d t)) (randint (lane d t) 1000 (nn ji k)) else 1
  have j : ji = 0 → KP jk 0 = gi := by rw [mem_Icc] at z; /-> z : ji = 0 ∧ KP jk 0 = gi ∨ 1 ≤ ji ∧ ji ≤ NS -/ omega
  obtain rfl | i := eq_or_ne (KP k 0) gi
  swap; /-> i : KP k 0 ≠ gi -/ by_cases z : ji = 0 <;> norm_num [i, z, fac, j]
  --> z : ji = 0 ∧ KP jk 0 = KP k 0 ∨ ji ∈ Icc 1 NS;  j : ji = 0 → KP jk 0 = KP k 0
  --> ⊢ (if KP k 0 ≠ KP k 0 then 1 else 5e-3 + 0.995 * if KP k 2 = 0 then 0 else max 0 (N.readout (KP k 0) d ji jk t 1 k f)) ≤ if ji = 0 ∨ KP k 0 = KP k 0 then … else 1
  rw [fac, if_neg (c := ji = 0 ∧ _) (by simp +contextual [j])]; simp only [ne_self_iff_false, or_true, if_true, if_false]; gcongr; split; /-> h✝ : KP k 2 = 0  ⊢ 0 ≤ 0 -/ rfl
  --> h✝ : ¬KP k 2 = 0
  --> ⊢ … ≤ max 0 (1 - (if ji = 0 then U1⁻¹ * s.W else 1) * score ji k … (randint (lane d t) 1000 (nn ji k)))
  simp only [N.readout.eq]; split; /-> h✝ : N.hd d ji jk t 1 k f % 4096 ≤ 2080  ⊢ max 0 0 ≤ … -/ simp
  --> h✝ : ¬N.hd d ji jk t 1 k f % 4096 ≤ 2080
  --> ⊢ max 0 (1 - if ji = 0 then N.whole d ji jk t 1 f 0 / N.whole d ji jk t 1 f 1 / U1 * min 1 (N.estimate (KP k 0) d ji jk t 1 k f 4096) else N.alarm (KP k 0) d ji jk t 1 k f) ≤ …
  have E := enum_drawn l.1 l.2 (by omega) (h.scan g ok l.2 k)
  --> E : (drawn k (sh s.top (back k)) (lane d t)).Enum d ji jk t 1 k f
  have Y (n) : N.estimate (KP k 0) d ji jk t 1 k f n = YY k (drawn k (sh s.top (back k)) (lane d t)) (randint (lane d t) 1000 n) := by
    simp only [N.estimate.eq, YY, (search_spec ..).choose_spec.2 _ _ _ _ _ _ E, add_comm 1000, @randint_lane 1000 (by simp)]
  generalize drawn _ _ _ = σ at *
  --> σ : Th;  E : σ.Enum d ji jk t 1 k f
  --> Y : ∀ (n : ℕ), N.estimate (KP k 0) d ji jk t 1 k f n = YY k σ (randint (lane d t) 1000 n)
  --> ⊢ … ≤ max 0 (1 - (if ji = 0 then U1⁻¹ * s.W else 1) * score ji k σ (randint (lane d t) 1000 (nn ji k)))
  refine max_le_max le_rfl (sub_le_sub_left ?_ _); rw [score, nn]; split <;> rename_i i
  --> i : ji = 0  ⊢ U1⁻¹ * s.W * min 1 (YY k σ (randint (lane d t) 1000 4096)) ≤ …
  · rw [whole_eq, w rfl, Y, inv_mul_eq_div]
  --> i : ¬ji = 0
  --> ⊢ 1 * ind (σ.chi ji = (-1) ^ eps ji k ∧ (KP k 2 = 0 ∨ 1 < YY k σ (randint (lane d t) 1000 (P2 (12 - lv (KP k 0) (par ji)))))) ≤ N.alarm (KP k 0) d ji jk t 1 k f
  simp only [N.alarm.eq, Y, E.climb (z.resolve_left (i ·.1)), E.1, jn_eq, Tb_eq, lv_eq, par_eq, pos_eq, nthPos, eps, ‹¬KP k 2 = 0›, if_false, N.jh.eq, N.z.eq, false_or]
  --> ⊢ 1 * ind (sgn * sg ((σ.u * ∏ j ∈ range (dep ji), N.sign d ji jk t 1 k f (pos (anc j ji))) % 3) = (-1) ^ coef (HD ji) (keyz k) ∧ …) ≤ ↑(if (σ.u * ∏ j ∈ range (dep ji), N.sign d ji jk t 1 k f (pos (anc j ji))) % 3 ≠ 0 ∧ (coef (HD ji) (keyz k) + SIDE + (σ.u * ∏ j ∈ range (dep ji), N.sign d ji jk t 1 k f (pos (anc j ji))) % 3) % 2 = 1 ∧ 1 < YY k σ (randint (lane d t) 1000 (P2 (12 - lv (KP k 0) (par ji)))) then 1 else 0)
  generalize σ.u * _ = m, coef _ _ = c, YY _ _ _ = y
  --> m c : ℕ;  y : ℝ
  --> ⊢ 1 * ind (sgn * sg (m % 3) = (-1) ^ c ∧ 1 < y) ≤ ↑(if m % 3 ≠ 0 ∧ (c + SIDE + m % 3) % 2 = 1 ∧ 1 < y then 1 else 0)
  rw [neg_one_pow_eq_pow_mod_two, Nat.add_assoc, Nat.add_mod, sgn]; have := m.mod_lt three_pos
  --> this : m % 3 < 3
  --> ⊢ 1 * ind ((1 - 2 * ↑SIDE) * sg (m % 3) = (-1) ^ (c % 2) ∧ 1 < y) ≤ ↑(if m % 3 ≠ 0 ∧ (c % 2 + (SIDE + m % 3) % 2) % 2 = 1 ∧ 1 < y then 1 else 0)
  rcases side_eq with s | s <;> rcases c.mod_two_eq_zero_or_one with t | t <;> interval_cases m % 3 <;> norm_num [s, t, sg, ind]

lemma sift_spec {tn} (l : t < N.jm ji tn) : state ji jk (lane d t) 1020 = .killed ∨
    bit (sift d ji jk tn) (t % 32) = 1 ∧ N.wanted (state ji jk (lane d t) 1020).team (sift d ji jk tn) = 1 := by
  simp only [N.sift.eq, N.wanted.eq, mul_eq_one]; split <;> rename_i h
  swap; right; simp only [N.bit.eq]; /-> h : ¬N.jm ji tn ≤ sift.BL jk (N.jm ji tn) (N.block d ji jk) (N.jm ji tn + 4) / 65536  ⊢ 18446744073709551615 / P2 (t % 32) % 2 = 1 ∧ 18446744073709551615 / P2 (32 + (state ji jk (lane d t) 1020).team % 16) % 2 = 1 ∧ 18446744073709551615 / P2 (48 + (state ji jk (lane d t) 1020).team / 16 % 16) % 2 = 1 -/ and_intros <;> exact (by decide : ∀ k < 64, 18446744073709551615 / P2 k % 2 = 1) _ (by omega)
  --> h : N.jm ji tn ≤ sift.BL jk (N.jm ji tn) (N.block d ji jk) (N.jm ji tn + 4) / 65536
  --> ⊢ … ∨ bit (sift.FL jk (N.jm ji tn) (N.block d ji jk) (N.jm ji tn + 4)) (t % 32) = 1 ∧ bit (sift.FL jk (N.jm ji tn) (N.block d ji jk) (N.jm ji tn + 4)) (32 + (state ji jk (lane d t) 1020).team % 16) = 1 ∧ bit (sift.FL jk (N.jm ji tn) (N.block d ji jk) (N.jm ji tn + 4)) (48 + (state ji jk (lane d t) 1020).team / 16 % 16) = 1
  replace h := l.trans_le h; generalize _ + 4 = i at h ⊢
  --> i : ℕ;  h : t < sift.BL jk (N.jm ji tn) (N.block d ji jk) i / 65536
  --> ⊢ … ∨ bit (sift.FL jk (N.jm ji tn) (N.block d ji jk) i) (t % 32) = 1 ∧ bit (sift.FL jk (N.jm ji tn) (N.block d ji jk) i) … = 1 ∧ bit (sift.FL jk (N.jm ji tn) (N.block d ji jk) i) … = 1
  induction i with
  --> h : t < sift.BL jk (N.jm ji tn) (N.block d ji jk) 0 / 65536
  --> ⊢ … ∨ bit (sift.FL jk (N.jm ji tn) (N.block d ji jk) 0) (t % 32) = 1 ∧ bit (sift.FL jk (N.jm ji tn) (N.block d ji jk) 0) … = 1 ∧ bit (sift.FL jk (N.jm ji tn) (N.block d ji jk) 0) … = 1
  | zero => rw [N.BL.eq] at h; /-> h : t < (fun jk jm block i => have t := wr (sift.BL jk jm block) i (i - 1) / 65536; if i = 0 ∨ jm ≤ t then 65536 * t else block t (min (jm - t) 63) (if 1 < i ∧ t = wr (sift.BL jk jm block) i (i - 2) / 65536 then 1020 else min 1020 (KP jk 4 * min (jm - t) (KP jk 3) + KP jk 5))) jk (N.jm ji tn) (N.block d ji jk) 0 / 65536 -/ simp [wr] at h
  | succ i ih =>
    --> ih : t < sift.BL jk (N.jm ji tn) (N.block d ji jk) i / 65536 → state ji jk (lane d t) 1020 = Res.killed ∨ bit (sift.FL jk (N.jm ji tn) (N.block d ji jk) i) (t % 32) = 1 ∧ bit (sift.FL jk (N.jm ji tn) (N.block d ji jk) i) (32 + (state ji jk (lane d t) 1020).team % 16) = 1 ∧ bit (sift.FL jk (N.jm ji tn) (N.block d ji jk) i) (48 + (state ji jk (lane d t) 1020).team / 16 % 16) = 1
    --> h : t < sift.BL jk (N.jm ji tn) (N.block d ji jk) (i + 1) / 65536
    --> ⊢ … ∨ bit (sift.FL jk (N.jm ji tn) (N.block d ji jk) (i + 1)) (t % 32) = 1 ∧ bit (sift.FL jk (N.jm ji tn) (N.block d ji jk) (i + 1)) … = 1 ∧ bit (sift.FL jk (N.jm ji tn) (N.block d ji jk) (i + 1)) … = 1
    have e := congrFun (congrFun₃ N.BL.eq jk (N.jm ji tn) (N.block d ji jk)) (i + 1)
    --> e : sift.BL jk (N.jm ji tn) (N.block d ji jk) (i + 1) = have t := wr (sift.BL jk (N.jm ji tn) (N.block d ji jk)) (i + 1) (i + 1 - 1) / 65536; if i + 1 = 0 ∨ N.jm ji tn ≤ t then 65536 * t else N.block d ji jk t (min (N.jm ji tn - t) 63) (if 1 < i + 1 ∧ t = wr (sift.BL jk (N.jm ji tn) (N.block d ji jk)) (i + 1) (i + 1 - 2) / 65536 then 1020 else min 1020 (KP jk 4 * min (N.jm ji tn - t) (KP jk 3) + KP jk 5))
    rw [N.FL.eq]; simp only [Nat.add_sub_cancel, wr_lt (lt_add_one i)] at e ⊢
    generalize sift.BL _ _ _ (i + 1) = b, sift.BL _ _ _ i / _ = tb at *
    --> b tb : ℕ
    --> ih : t < tb → state ji jk (lane d t) 1020 = Res.killed ∨ bit (sift.FL jk (N.jm ji tn) (N.block d ji jk) i) (t % 32) = 1 ∧ bit (sift.FL jk (N.jm ji tn) (N.block d ji jk) i) (32 + (state ji jk (lane d t) 1020).team % 16) = 1 ∧ bit (sift.FL jk (N.jm ji tn) (N.block d ji jk) i) (48 + (state ji jk (lane d t) 1020).team / 16 % 16) = 1
    --> h : t < b / 65536
    --> e : b = if i + 1 = 0 ∨ N.jm ji tn ≤ tb then 65536 * tb else N.block d ji jk tb (min (N.jm ji tn - tb) 63) (if 1 < i + 1 ∧ tb = … then 1020 else min 1020 (KP jk 4 * min (N.jm ji tn - tb) (KP jk 3) + KP jk 5))
    --> ⊢ (long)
    obtain g | g := lt_or_ge t tb
    --> g : t < tb  ⊢ (long)
    · refine (ih g).imp id fun h => ?_
      --> h : bit (sift.FL jk (N.jm ji tn) (N.block d ji jk) i) (t % 32) = 1 ∧ bit (sift.FL jk (N.jm ji tn) (N.block d ji jk) i) (32 + (state ji jk (lane d t) 1020).team % 16) = 1 ∧ bit (sift.FL jk (N.jm ji tn) (N.block d ji jk) i) (48 + (state ji jk (lane d t) 1020).team / 16 % 16) = 1
      --> ⊢ (long)
      split; exact h; /-> h✝ : ¬b % 65536 = 0  ⊢ (long) -/ and_intros <;> exact bit_set (.inr (bit_set (.inr (bit_set (by simp [h])))))
    --> g : tb ≤ t  ⊢ (long)
    clear ih; split at e; /-> h✝ : i + 1 = 0 ∨ N.jm ji tn ≤ tb;  e : b = 65536 * tb  ⊢ (long) -/ omega
    --> h✝ : ¬(i + 1 = 0 ∨ N.jm ji tn ≤ tb)
    --> e : b = N.block d ji jk tb (min (N.jm ji tn - tb) 63) (if 1 < i + 1 ∧ tb = wr (sift.BL jk (N.jm ji tn) (N.block d ji jk)) (i + 1) (i + 1 - 2) / 65536 then 1020 else min 1020 (KP jk 4 * min (N.jm ji tn - tb) (KP jk 3) + KP jk 5))
    --> ⊢ (long)
    obtain ⟨j, rfl⟩ := Nat.exists_eq_add_of_le g
    --> j : ℕ;  l : tb + j < N.jm ji tn;  h : tb + j < b / 65536;  g : tb ≤ tb + j  ⊢ (long)
    generalize x : @ite ℕ _ (_) 1020 _ = nt at e
    --> nt : ℕ
    --> x : (if 1 < i + 1 ∧ tb = wr (sift.BL jk (N.jm ji tn) (N.block d ji jk)) (i + 1) (i + 1 - 2) / 65536 then 1020 else min 1020 (KP jk 4 * min (N.jm ji tn - tb) (KP jk 3) + KP jk 5)) = nt
    --> e : b = N.block d ji jk tb (min (N.jm ji tn - tb) 63) nt  ⊢ (long)
    obtain ⟨u, v⟩ := @fin_spec d ji jk tb _ _ (min_le_right (N.jm ji tn - tb) _) nt (by split at x <;> omega)
    --> u : ∀ j < N.fin d ji jk tb (min (N.jm ji tn - tb) 63) nt / 1024 % 64, state ji jk (lane d (tb + j)) 1020 = Res.killed
    --> ⊢ (long)
    simp only [N.block.eq] at e; generalize N.fin _ _ _ _ _ _ = f at *; clear x
    --> f : ℕ;  u : ∀ j < f / 1024 % 64, state ji jk (lane d (tb + j)) 1020 = Res.killed
    --> v : 16777216000000065536 ≤ f → ∃ k t s, (f - 16777216000000000000) / 67108864 = k ∧ f / 65536 % 1024 = t ∧ (k < 36864 ∧ t ≤ 1020) ∧ state ji jk (lane d (tb + f / 1024 % 64)) 1020 = Res.done s k ∧ Good (Mem d ji jk tb (min (N.jm ji tn - tb) 63)) t ∧ s.Ok ∧ At d ji jk tb (min (N.jm ji tn - tb) 63) t s ∧ (f / 1024 % 64 = 0 → wgt d ji jk tb (min (N.jm ji tn - tb) 63) t = s.W)
    --> e : b = 65536 * (tb + f / 1024 % 64) + if f < 16777216000000065536 then 0 else 65537 + (f - 16777216000000000000) / 67108864
    --> ⊢ (long)
    refine (lt_or_ge ..).imp (u j) fun g => ?_
    --> g : f / 1024 % 64 ≤ j  ⊢ (long)
    split at e; /-> h✝ : f < 16777216000000065536;  e : b = 65536 * (tb + f / 1024 % 64) + 0  ⊢ (long) -/ omega
    --> h✝ : ¬f < 16777216000000065536
    --> e : b = 65536 * (tb + f / 1024 % 64) + (65537 + (f - 16777216000000000000) / 67108864)  ⊢ (long)
    obtain ⟨k, _, s, x, -, l, y, -⟩ := v (by omega)
    --> k : ℕ;  s : St;  x : (f - 16777216000000000000) / 67108864 = k;  l : k < 36864 ∧ w✝ ≤ 1020
    --> y : state ji jk (lane d (tb + f / 1024 % 64)) 1020 = Res.done s k  ⊢ (long)
    rw [show f / 1024 % 64 = j by omega] at y; rw [x] at e; clear x
    --> e : b = 65536 * (tb + f / 1024 % 64) + (65537 + k)
    --> y : state ji jk (lane d (tb + j)) 1020 = Res.done s k  ⊢ (long)
    simp only [y, Res.team, show b % 65536 ≠ 0 ∧ b % 65536 - 1 = k % 36864 ∧ b / 65536 - 1 = tb + j by generalize f / _ % _ = m at e g; clear * - e l h g; subst e; and_intros <;> omega, if_false]
    exact ⟨bit_set (.inr (bit_set (.inr (bit_set (.inl rfl))))), bit_set (.inr (bit_set (.inl rfl))), bit_set (.inl rfl)⟩

theorem job_le (z : ji = 0 ∧ KP jk 0 = gi ∨ ji ∈ Icc 1 NS) (d tn) (c : Prop) [Decidable c] (h : c → ∀ g, ji = 0 ∨ g = gi → N.wanted g (sift d ji jk tn) = 0) :
    (if c then 1 else N.job gi d ji jk tn (sift d ji jk tn)) ∈ Set.Icc 0 (∏ t ∈ range (N.jm ji tn), slice gi ji jk (lane d t)) := by
  split
  --> h✝ : c  ⊢ 1 ∈ Set.Icc 0 (∏ t ∈ range (N.jm ji tn), slice gi ji jk (lane d t))
  · refine ⟨by simp, (prod_eq_one fun t l => ite_eq_right_iff.2 fun g => trial_killed ?_).ge⟩
    --> t : ℕ;  l : t ∈ range (N.jm ji tn);  g : ji = 0 ∨ (state ji jk (lane d t) 1020).team = gi
    --> ⊢ state ji jk (lane d t) 1020 = Res.killed
    simpa [h ‹_› _ g] using @sift_spec _ d _ jk _ _ (mem_range.1 l)
  --> h✝ : ¬c
  --> ⊢ N.job gi d ji jk tn (sift d ji jk tn) ∈ Set.Icc 0 (∏ t ∈ range (N.jm ji tn), slice gi ji jk (lane d t))
  have p (t) : 0 ≤ if bit (sift d ji jk tn) (t % 32) = 1 then N.retry gi d ji jk t else 1 := by split <;> simp [N.retry.eq]
  rw [N.job.eq]; refine ⟨prod_nonneg fun _ _ => p _, prod_le_prod (fun _ _ => p _) fun t l => ?_⟩
  --> t : ℕ;  l : t ∈ range (N.jm ji tn)
  --> ⊢ (if bit (sift d ji jk tn) (t % 32) = 1 then N.retry gi d ji jk t else 1) ≤ slice gi ji jk (lane d t)
  split <;> rename_i g; exact retry_le z; /-> g : ¬bit (sift d ji jk tn) (t % 32) = 1  ⊢ 1 ≤ slice gi ji jk (lane d t) -/ simp [slice, trial_killed ((sift_spec (mem_range.1 l)).resolve_right (g ·.1))]

end RW

end
end

section -- Key

/-! The factors of all keys form an e-value for the sum of the mean residuals. -/
open Finset Problem Numerics Chance
set_option maxHeartbeats 400000
noncomputable section
namespace RW

variable [Fact Facts] {gi ki : ℕ}

lemma avg_boost {l} (h : l ≤ 12) (f : ℕ → ℝ) : (avg 4096).of (fun u => boost l (JL u) * f u) = (avg (P2 (12 - l))).of f := by
  have e : 2 ^ l * P2 (12 - l) = 4096 := by simp [← pow_add, h]
  have p : 0 < P2 (12 - l) ∧ P2 (12 - l) ≤ 4096 := by rw [← e]; /-> ⊢ 0 < P2 (12 - l) ∧ P2 (12 - l) ≤ 2 ^ l * P2 (12 - l) -/ simp [Nat.one_le_two_pow]
  rw [avg_eq (by simp), avg_eq p.1]
  --> ⊢ (∑ k ∈ range 4096, boost l (JL k) * f k) / ↑4096 = (∑ k ∈ range (P2 (12 - l)), f k) / ↑(P2 (12 - l))
  simp only [boost, ite_mul, zero_mul, ← sum_filter, ← mul_sum]
  --> ⊢ (2 ^ l * ∑ i ∈ range 4096 with l ≤ JL i, f i) / ↑4096 = (∑ i ∈ range (P2 (12 - l)), f i) / ↑(P2 (12 - l))
  rw [show {u ∈ range 4096 | l ≤ JL u} = range (P2 (12 - l)) by
    ext u; have := ((fact% 10) u · l (by omega)); simp only [mem_filter, mem_range]; split at this <;> omega, ← e]
  --> ⊢ (2 ^ l * ∑ i ∈ range (P2 (12 - l)), f i) / ↑(2 ^ l * P2 (12 - l)) = …
  push_cast; /-> ⊢ … / (2 ^ l * ↑(P2 (12 - l))) = … -/ field_simp

lemma abs_chi (σ : Th) (i) : |σ.chi i| ≤ 1 := by grw [Th.chi, abs_mul, abs_mul, abs_sgn, abs_sg, abs_prod_sg]; /-> ⊢ 1 * 1 * 1 ≤ 1 -/ simp

lemma chi_zero {i} {η : Cfg} (m : i ∈ Ico 1 NS) (h : η 0 % 4 = 0 ∨ η (loc ki 2080) % 4 = 0) (ω) : (thinned ki η ω).chi i = 0 := by
  obtain h | h := h
  --> h : η 0 % 4 = 0
  · simp [Th.chi, thinned, tly, thn_zero h]
  --> h : η (loc ki 2080) % 4 = 0
  rw [Th.chi, prod_eq_zero ((shape_ok (Ico_subset_Icc_self m)).1.resolve_left (mem_Ico.1 m).2.ne), mul_zero]
  --> ⊢ sg ((thinned ki η ω).f 2080) = 0
  simp only [thinned, tly]; /-> ⊢ sg (thn (if (2080 = 0 ∨ 2080 < 2080) ∨ 2080 < 64 * LOW ∨ loc ki 2080 = 0 then 0 else η (loc ki 2080)) (ω (2080 + 1))) = 0 -/ split <;> simp [thn_zero, h]

lemma FF_zero {i η} (m : i ∈ Ico 1 NS) (h : ∀ ω, (thinned ki η ω).chi i ≠ (-1) ^ eps i ki) : FF i ki η = 0 :=
  TM_zero fun ω => by unfold score; /-> ⊢ ((avg (nn i ki)).of fun u => if i = 0 then min 1 (YY ki (thinned ki η ω) u) else ind ((thinned ki η ω).chi i = (-1) ^ eps i ki ∧ (KP ki 2 = 0 ∨ 1 < YY ki (thinned ki η ω) u))) = 0 -/ simp [h, Nat.one_le_iff_ne_zero.1 (mem_Ico.1 m).1, Mean.const]
lemma FF_bdd (i k) : Bdd (FF i k) := TM_bdd ..
macro_rules | `(tactic| bdd_atom) => `(tactic| first | apply FF_bdd | apply TM_bdd)

lemma term_le {i σ u} (lk : ki < 36864) (m : i ∈ Ico 1 NS) (h : KP ki 2 = 0 ∨ 1 < YY ki σ u) :
    res (HD i) (keyz ki) * σ.chi i - (if KP ki 2 = 0 then 0 else (HD i % 2048 : ℕ) * (scl (HD i) * 517)) ≤ |res (HD i) (keyz ki)| * score i ki σ u := by
  have s (t) : sg t ^ 3 = sg t := by unfold sg; /-> ⊢ (if t % 4 = 0 then 0 else if t % 4 = 1 then 1 else -1) ^ 3 = if t % 4 = 0 then 0 else if t % 4 = 1 then 1 else -1 -/ split_ifs <;> norm_num
  have x : σ.chi i ^ 3 = σ.chi i := by rcases side_eq with h | h <;> simp only [Th.chi, mul_pow, ← prod_pow, s] <;> norm_num [sgn, h]
  replace x : σ.chi i * (σ.chi i ^ 2 - 1) = 0 := by linarith
  simp [sub_eq_zero] at x
  --> x : σ.chi i = 0 ∨ σ.chi i = 1 ∨ σ.chi i = -1
  have c := abs_le.1 (coef_spec (mem_Ico.1 m).2.le lk)
  --> c : -(↑(HD i % 2048) * (scl (HD i) * 517)) ≤ res (HD i) (keyz ki) - 1024 * scl (HD i) * signed (coef (HD i) (keyz ki)) ∧ res (HD i) (keyz ki) - 1024 * scl (HD i) * signed (coef (HD i) (keyz ki)) ≤ ↑(HD i % 2048) * (scl (HD i) * 517)
  simp only [score, h, Nat.one_le_iff_ne_zero.1 (mem_Ico.1 m).1, eps, signed, if_false] at c ⊢
  --> c : … ≤ res (HD i) (keyz ki) - 1024 * scl (HD i) * (↑(coef (HD i) (keyz ki) / 2) * (1 - 2 * ↑(coef (HD i) (keyz ki) % 2))) ∧ res (HD i) (keyz ki) - 1024 * scl (HD i) * (↑(coef (HD i) (keyz ki) / 2) * (1 - 2 * ↑(coef (HD i) (keyz ki) % 2))) ≤ ↑(HD i % 2048) * (scl (HD i) * 517)
  --> ⊢ … ≤ |res (HD i) (keyz ki)| * ind ((σ.chi i = (-1) ^ if KP ki 2 = 0 then if res (HD i) (keyz ki) < 0 then 1 else 0 else coef (HD i) (keyz ki)) ∧ True)
  generalize res _ _ = r, coef _ _ = n at *
  --> r : ℝ;  n : ℕ
  --> c : … ≤ r - 1024 * scl (HD i) * (↑(n / 2) * (1 - 2 * ↑(n % 2))) ∧ r - 1024 * scl (HD i) * (↑(n / 2) * (1 - 2 * ↑(n % 2))) ≤ ↑(HD i % 2048) * (scl (HD i) * 517)
  --> ⊢ (r * σ.chi i - …) ≤ |r| * ind ((σ.chi i = (-1) ^ if KP ki 2 = 0 then if r < 0 then 1 else 0 else n) ∧ True)
  have := le_abs_self r; have := neg_abs_le r; have := mul_nonneg (scl_pos (HD i)).le (n / 2).cast_nonneg
  --> this✝¹ : r ≤ |r|;  this✝ : -|r| ≤ r;  this : 0 ≤ scl (HD i) * ↑(n / 2)
  split; split; rotate_right; rw [neg_one_pow_eq_pow_mod_two]; rcases n.mod_two_eq_zero_or_one with t | t <;> rw [t] at c ⊢ <;> push_cast at c
  --> h✝ : ¬KP ki 2 = 0;  t : n % 2 = 0
  --> c : … ≤ r - 1024 * scl (HD i) * (↑(n / 2) * (1 - 2 * 0)) ∧ r - 1024 * scl (HD i) * (↑(n / 2) * (1 - 2 * 0)) ≤ ↑(HD i % 2048) * (scl (HD i) * 517)
  --> ⊢ r * σ.chi i - ↑(HD i % 2048) * (scl (HD i) * 517) ≤ |r| * ind (σ.chi i = (-1) ^ 0 ∧ True)
  all_goals rcases x with x | x | x <;> norm_num [x] <;> linarith

lemma RZ_le (lk : ki < 36864) (z : KP ki 2 ≠ 0) (g : 0 ≤ gain ki) (σ) :
    gain ki * (RZ ki σ - ∑ i ∈ Ico 1 NS, |res (HD i) (keyz ki)| * (avg (nn i ki)).of (score i ki σ)) ≤ (avg (nn 0 ki)).of (score 0 ki σ) := by
  let X (i) := res (HD i) (keyz ki) * σ.chi i - (HD i % 2048 : ℕ) * (scl (HD i) * 517)
  have b (l j) : 0 ≤ boost l j := by unfold boost; /-> ⊢ 0 ≤ if l ≤ j then 2 ^ l else 0 -/ split <;> simp
  have n {i} (m : i ∈ Ico 1 NS) := Nat.one_le_iff_ne_zero.1 (mem_Ico.1 m).1
  --> n : ∀ {i : ℕ}, i ∈ Ico 1 NS → i ≠ 0
  rw [show nn 0 ki = 4096 from rfl]
  --> ⊢ … ≤ (avg 4096).of (score 0 ki σ)
  refine le_trans (le_of_eq ?_) (Mean.mono _ (f := fun u => gain ki *
    (∑ i ∈ Ico 1 NS, boost (lv (KP ki 0) (par i)) (JL u) * (X i - |res (HD i) (keyz ki)| * score i ki σ u) + errR)) fun u => ?_)
  --> ⊢ … = (avg 4096).of fun u => gain ki * (∑ i ∈ Ico 1 NS, boost (lv (KP ki 0) (par i)) (JL u) * (X i - |res (HD i) (keyz ki)| * score i ki σ u) + errR)
  · rw [Mean.mul, Mean.add, Mean.const, Mean.sum, ← errR_spec, RZ, ← sum_sub_distrib, ← sum_add_distrib]
    --> ⊢ gain ki * ∑ x ∈ Ico 1 NS, (res (HD x) (keyz ki) * σ.chi x - |res (HD x) (keyz ki)| * (avg (nn x ki)).of (score x ki σ)) = gain ki * ∑ x ∈ Ico 1 NS, (((avg 4096).of fun u => boost (lv (KP ki 0) (par x)) (JL u) * (X x - |res (HD x) (keyz ki)| * score x ki σ u)) + ↑(HD x % 2048) * (scl (HD x) * 517))
    refine congrArg _ (sum_congr rfl fun i m => ?_)
    --> i : ℕ;  m : i ∈ Ico 1 NS
    --> ⊢ res (HD i) (keyz ki) * σ.chi i - |res (HD i) (keyz ki)| * (avg (nn i ki)).of (score i ki σ) = ((avg 4096).of fun u => boost (lv (KP ki 0) (par i)) (JL u) * (X i - |res (HD i) (keyz ki)| * score i ki σ u)) + ↑(HD i % 2048) * (scl (HD i) * 517)
    rw [avg_boost (le_min_iff.1 (lv_par _ m)).2, Mean.sub, Mean.const, Mean.mul, nn, if_neg (n m)]; /-> ⊢ res (HD i) (keyz ki) * σ.chi i - |res (HD i) (keyz ki)| * (avg (P2 (12 - lv (KP ki 0) (par i)))).of (score i ki σ) = X i - |res (HD i) (keyz ki)| * (avg (P2 (12 - lv (KP ki 0) (par i)))).of (score i ki σ) + ↑(HD i % 2048) * (scl (HD i) * 517) -/ ring
  --> u : ℕ
  --> ⊢ gain ki * (∑ i ∈ Ico 1 NS, boost (lv (KP ki 0) (par i)) (JL u) * (X i - |res (HD i) (keyz ki)| * score i ki σ u) + errR) ≤ score 0 ki σ u
  rw [score, if_pos rfl]; obtain h | h := lt_or_ge 1 (YY ki σ u)
  --> h : 1 < YY ki σ u  ⊢ … ≤ min 1 (YY ki σ u)
  · grw [sum_nonpos fun i m => mul_nonpos_of_nonneg_of_nonpos (b ..) (by simpa [z, X] using term_le lk m (.inr h))]
    --> ⊢ gain ki * (0 + errR) ≤ min 1 (YY ki σ u)
    simpa [h.le] using (key_ok lk).2.2.1.resolve_left z
  --> h : YY ki σ u ≤ 1  ⊢ … ≤ min 1 (YY ki σ u)
  have p := unit_pos lk
  --> p : 0 < unit ki
  grw [min_eq_right h, YY, ← (search_spec σ _ _ (JL u)).choose_spec.1 (sum_le_card_nsmul (range 12) _ 1 fun _ _ => by split <;> simp), D_root, mul_sum]
  --> ⊢ … ≤ gain ki * (∑ i ∈ Ico 1 NS, unit ki * (σ.X (KP ki 0) ki i * boost (lv (KP ki 0) (par i)) (JL u)) + errR)
  gcongr 3 with i m
  --> i : ℕ;  m : i ∈ Ico 1 NS
  --> ⊢ boost (lv (KP ki 0) (par i)) (JL u) * (X i - |res (HD i) (keyz ki)| * score i ki σ u) ≤ unit ki * (σ.X (KP ki 0) ki i * boost (lv (KP ki 0) (par i)) (JL u))
  rw [← mul_assoc, mul_comm]; gcongr; /-> ⊢ 0 ≤ boost (lv (KP ki 0) (par i)) (JL u) -/ exact b ..
  --> ⊢ X i - |res (HD i) (keyz ki)| * score i ki σ u ≤ unit ki * σ.X (KP ki 0) ki i
  refine (sub_le_self _ (by simp [score, n m, mul_nonneg, ind_nonneg])).trans ?_
  --> ⊢ X i ≤ unit ki * σ.X (KP ki 0) ki i
  have h := (le_abs_self _).trans ((abs_mul ..).trans_le (mul_le_mul_of_nonneg_left (val_spec m lk rfl) (abs_nonneg (σ.chi i))))
  --> h : σ.chi i * (res (HD i) (keyz ki) - unit ki * signed (Vb (KP ki 0) ki i / 536870912)) ≤ |σ.chi i| * (unit ki + ↑(HD i % 2048) * (scl (HD i) * 517))
  have := scl_pos (HD i)
  --> this : 0 < scl (HD i)
  unfold Th.X X; /-> ⊢ res (HD i) (keyz ki) * σ.chi i - ↑(HD i % 2048) * (scl (HD i) * 517) ≤ unit ki * (σ.chi i * signed (Vb (KP ki 0) ki i / 536870912) + |σ.chi i|) -/ linear_combination h + (HD i % 2048 : ℕ) * (scl (HD i) * 517) * abs_chi σ i

/-- The part of the residual at a key that the safety trials do not account for. -/
def rest (k : ℕ) (η : Cfg) : ℝ := (TM k η).of (RZ k) - ∑ i ∈ Ico 1 NS, |res (HD i) (keyz k)| * FF i k η

theorem key_ue (lk : ki < 36864) : UE (N.key (KP ki 0) · ki) (0.995 * LAM / μ1 * ν (rest ki)) := by
  have := (fact% 16).1; have := μ1_pos; have : 0 < U1 := (fact% 9).2
  have b : Bdd (rest ki) := by unfold rest; /-> ⊢ Bdd fun η => (TM ki η).of (RZ ki) - ∑ i ∈ Ico 1 NS, |res (HD i) (keyz ki)| * FF i ki η -/ bdd
  by_cases z : KP ki 2 = 0
  --> z : KP ki 2 = 0
  · simp [N.key.eq, z]; refine .const zero_le_one (Real.one_le_exp (neg_nonneg.2 (mul_nonpos_of_nonneg_of_nonpos (by positivity) (nu_le b fun η => ?_))))
    --> η : Cfg  ⊢ rest ki η ≤ 0
    simp only [rest, FF, ← Mean.mul, ← (TM ..).sum, sub_nonpos]
    --> ⊢ (TM ki η).of (RZ ki) ≤ (TM ki η).of fun x => ∑ i ∈ Ico 1 NS, (avg (nn i ki)).of fun x_1 => |res (HD i) (keyz ki)| * score i ki x x_1
    exact Mean.mono _ fun σ => sum_le_sum fun i m => Mean.ge _ fun u => by simpa [z] using term_le lk m (.inl z)
  --> z : ¬KP ki 2 = 0
  have e : 8224 + _ < _ ∧ pt (8224 + _) = loc ki 2080 := @key_lt 2080 _ (by simp) lk
  --> e : 8224 + keyz ki < 65536 ∧ pt (8224 + keyz ki) = loc ki 2080
  have u : 0 < US (8224 + keyz ki) := by
    have := ((@UU_ok _ (256 + (8224 + keyz ki)) (by omega)).2.2.resolve_left (by omega)).1; unfold US; /-> this : 0 < UI (256 + (8224 + keyz ki))  ⊢ 0 < 3 * UI (256 + (8224 + keyz ki)) + (2 * UI (257 + (8224 + keyz ki)) + UI (8224 + keyz ki - 256)) -/ omega
  have v (η : Cfg) (h : η 0 % 4 = 0 ∨ η (loc ki 2080) % 4 = 0) : gain ki * rest ki η = 0 := by
    rw [rest, TM_zero fun ω => sum_eq_zero fun i m => by rw [chi_zero m h, mul_zero], sum_eq_zero fun i m => by rw [FF_zero m (by simp [chi_zero m h, eq_comm (a := (0 : ℝ))]), mul_zero]]; /-> ⊢ gain ki * (0 - 0) = 0 -/ simp
  have E : Ends (job 0 ki) ki fun η => gain ki * rest ki η := ends (by bdd) lk (v · <| .inl ·) (fun η => by
    --> η : Cfg  ⊢ gain ki * rest ki η ≤ FF 0 ki η
    simpa only [Mean.sub, Mean.mul, Mean.sum, rest, FF] using (TM ki η).mono (RZ_le lk z (by rw [gain]; delta reach; positivity))) (by simp)
  have t := trial_ue (ji := 0) (jk := ki) (G := fun η => 112589990684262400 / US (8224 + keyz ki) * Rv (wk fun η => gain ki * rest ki η) (loc ki 2080) η)
    (by bdd) (by simp +contextual [Rv_zero]) fun x m => by
      --> x : Ev (job 0 ki);  m : x.m = 0
      --> ⊢ (x.E fun η => 112589990684262400 / ↑(US (8224 + keyz ki)) * Rv (wk fun η => gain ki * rest ki η) (loc ki 2080) η) ≤ (avg (N.jr 0 ki)).of fun v => x.p (if 0 = 0 then reveal (6 + 128 * ki) (8224 + keyz ki) v else N.first 0 v)
      simp only [N.jr.eq, if_true, avg_eq u]
      --> ⊢ … ≤ (∑ v ∈ range (US (8224 + keyz ki)), x.p (reveal (6 + 128 * ki) (8224 + keyz ki) v)) / ↑(US (8224 + keyz ki))
      grw [← E.reveal (by omega) x ⟨e.1, by rw [border_zero, Nat.mod_eq_of_lt e.1]; sites⟩ m, x.mul, e.2, div_mul_eq_mul_div]
  --> t : UE (trial 0 ki) (0.995 * ((ν fun η => 112589990684262400 / ↑(US (8224 + keyz ki)) * Rv (wk fun η => gain ki * rest ki η) (loc ki 2080) η) / U1 / μ1))
  rw [nu_mul, ← renew1 E.1, funext (f := fun η => ind _ * _) (g := fun η => gain ki * rest ki η) fun η => by
    --> t : UE (trial 0 ki) (0.995 * ((… * ν fun η => ind (η (loc ki 2080) % 4 ≠ 0) * (gain ki * rest ki η)) / U1 / μ1))
    --> η : Cfg  ⊢ ind (η (loc ki 2080) % 4 ≠ 0) * (gain ki * rest ki η) = gain ki * rest ki η
    by_cases h : η (loc ki 2080) % 4 = 0 <;> simp [h, v], nu_mul] at t
  --> t : UE (trial 0 ki) (0.995 * (112589990684262400 / ↑(US (8224 + keyz ki)) * (gain ki * ν (rest ki)) / U1 / μ1))
  have j (d n) := @job_le _ _ 0 ki (.inl ⟨rfl, rfl⟩) d n (sift d 0 ki n = 0) _ (by simp +contextual [N.wanted.eq, N.bit.eq])
  --> j : ∀ (d : Draw) (n : ℕ), (if sift d 0 ki n = 0 then 1 else N.job (KP ki 0) d 0 ki n (sift d 0 ki n)) ∈ Set.Icc 0 (∏ t ∈ range (N.jm 0 n), slice (KP ki 0) 0 ki (lane d t))
  simp only [slice, true_or, if_true, N.jm.eq, ← congrFun (congrFun₃ N.batch.eq ..)] at j
  --> j : ∀ (d : Draw) (n : ℕ), N.batch (KP ki 0) d ki n ∈ Set.Icc 0 (∏ t ∈ range n, trial 0 ki (lane d t))
  rw [N.key.eq]; refine (UE.prod fun b _ => (t.lanes (min (KP ki 2 - 32 * b) 32)).mono (j · _ |>.1) (j · _ |>.2) le_rfl).le ?_
  --> ⊢ 0.995 * LAM / μ1 * ν (rest ki) ≤ ∑ k ∈ range ((31 + KP ki 2) / 32), ↑(min (KP ki 2 - 32 * k) 32) * (0.995 * (112589990684262400 / ↑(US (8224 + keyz ki)) * (gain ki * ν (rest ki)) / U1 / μ1))
  have s (a n) : ∑ t ∈ range n, min (a - 32 * t) 32 = min a (32 * n) := by clear * -; induction n <;> simp [sum_range_succ]; /-> a✝ : ∑ t ∈ range n✝, min (a - 32 * t) 32 = min a (32 * n✝)  ⊢ ∑ t ∈ range n✝, min (a - 32 * t) 32 + min (a - 32 * n✝) 32 = min a (32 * (n✝ + 1)) -/ omega
  rw [← sum_mul, ← Nat.cast_sum, s, min_eq_left (by omega), gain]; delta reach; field_simp; /-> ⊢ ν (rest ki) ≤ ν (rest ki) -/ rfl

def mask (d : Draw) (i : ℕ) : ℕ := if HD i % 2048 = 0 then 0 else sift d i 0 0
def watch (g i : ℕ) (d : Draw) : ℝ := if N.wanted g (mask d i) = 0 then 1 else N.job g d i 0 0 (mask d i)

theorem node_ue {i} (l : i < NS) : UE (fun d => ∏ b ∈ range (parts i), ∏ g ∈ range NG, watch g i (part d b))
    (0.995 * LAM / μ1 * ∑ k ∈ range 36864, |res (HD i) (keyz k)| * ν (FF i k)) := by
  by_cases z : HD i % 2048 = 0
  --> z : HD i % 2048 = 0
  · simpa [watch, mask, z, N.wanted.eq, N.bit.eq, res] using UE.const (c := 0) zero_le_one
  --> z : ¬HD i % 2048 = 0
  have i0 : i ≠ 0 := by rintro rfl; /-> l : 0 < NS;  z : ¬HD 0 % 2048 = 0  ⊢ False -/ simp [fact% 3] at z
  have m : i ∈ Ico 1 NS := by simp; /-> ⊢ 1 ≤ i ∧ i < NS -/ omega
  have p (k η) : 0 ≤ FF i k η := Mean.ge _ fun _ => Mean.ge _ (by simp [score, i0, ind_nonneg])
  have s : Src (job i 0) (Sh i) 0 (FF i) := fun k => by
    --> k : ℕ
    --> ⊢ Bdd (FF i k) ∧ (∀ (η : Cfg), 0 ≤ FF i k η) ∧ (k < 36864 → Ends (job i 0) k (FF i k) ∧ ∃ π, (KP k 2 ≠ 0 → π % 2 = (0 + coef (HD (job i 0).ji) (keyz k) + SIDE) % 2) ∧ ∀ (η : Cfg), FF i k η ≠ 0 → -pt (keyz k) ∉ Sh i ∧ sg (η 0) * ∏ x ∈ Sh i, sg (η (x + pt (keyz k))) = (-1) ^ π)
    refine ⟨by bdd, p k, fun lk => ⟨ends (by bdd) lk (fun η h => FF_zero m (by simp [chi_zero m (.inl h), eq_comm (a := (0 : ℝ))])) (by simp) (by simp [i0]),
      eps i k + SIDE, by simp +contextual [eps, job], fun η h => ?_⟩⟩
    --> lk : k < 36864;  η : Cfg;  h : FF i k η ≠ 0
    --> ⊢ -pt (keyz k) ∉ Sh i ∧ sg (η 0) * ∏ x ∈ Sh i, sg (η (x + pt (keyz k))) = (-1) ^ (eps i k + SIDE)
    obtain ⟨ω, h⟩ := not_forall_not.1 (mt (FF_zero m) h)
    --> ω : ℕ → ℕ;  h : (thinned k η ω).chi i = (-1) ^ eps i k
    have n := h.trans_ne (c := 0) (by simp)
    --> n : (thinned k η ω).chi i ≠ 0
    have f {t w} (h : sg (thn t w) ≠ 0) : sg (thn t w) = sg t := by
      simp only [thn] at h ⊢; split_ifs at h ⊢; swap; simp at h; /-> h✝ : min (t % 4) 2 = 0 ∨ t < 4096 ∨ odds t (3 - min (t % 4) 2) = 0 ∨ odds t (3 - min (t % 4) 2) ≤ w;  h : sg (min (t % 4) 2) ≠ 0  ⊢ sg (min (t % 4) 2) = sg t -/ rcases mod4 t with h | h | h | h <;> simp [sg, h]
    simp only [Th.chi, thinned, mul_ne_zero_iff, prod_ne_zero_iff] at h n
    --> h : sgn * sg (thn (tly k η 0) (ω 0)) * ∏ p ∈ Shape i, sg (thn (tly k η (p + 1)) (ω (p + 1))) = (-1) ^ eps i k
    --> n : (sgn ≠ 0 ∧ sg (thn (tly k η 0) (ω 0)) ≠ 0) ∧ ∀ a ∈ Shape i, sg (thn (tly k η (a + 1)) (ω (a + 1))) ≠ 0
    have g (p) (m : p ∈ Shape i) : loc k p ≠ 0 ∧ sg (thn (tly k η (p + 1)) (ω (p + 1))) = sg (η (loc k p)) := by
      have := n.2 p m; rw [f (n.2 p m), tly] at this ⊢; split_ifs at this ⊢ with h; simp at this; /-> h : ¬((p = 0 ∨ 2080 < p) ∨ p < 64 * LOW ∨ loc k p = 0);  this : sg (η (loc k p)) ≠ 0  ⊢ loc k p ≠ 0 ∧ sg (η (loc k p)) = sg (η (loc k p)) -/ exact ⟨(h <| .inr <| .inr ·), rfl⟩
    refine ⟨fun h => let ⟨p, m, e⟩ := mem_image.1 h; (g p m).1 (by simp [loc, e]), ?_⟩
    --> ⊢ sg (η 0) * ∏ x ∈ Sh i, sg (η (x + pt (keyz k))) = (-1) ^ (eps i k + SIDE)
    rw [pow_add, ← h, f n.1.2, Sh, prod_image ps_inj.injOn, prod_congr rfl fun p m => (g p m).2]
    --> ⊢ sg (η 0) * ∏ x ∈ Shape i, sg (η (ps x + pt (keyz k))) = (sgn * sg (tly k η 0) * ∏ p ∈ Shape i, sg (η (loc k p))) * (-1) ^ SIDE
    rcases side_eq with h | h <;> norm_num [h, sgn, tly, loc]
  have := (fact% 16).1; have := μ1_pos; have : 0 < U1 := (fact% 9).2; have u := (ju_pos i).1
  --> u : 0 < N.ju i
  have t := trial_ue (ji := i) (jk := 0) (G := fun η => ∑ u ∈ Sh i, ((max (N.total i) 1 : ℕ) : ℝ)⁻¹ * BB i (FF i) (Sh i) u η)
    (by bdd) (by simp +contextual [BB, Rv_zero]) fun e _ => by
      --> e : Ev (job i 0);  x✝ : e.m = 0
      --> ⊢ (e.E fun η => ∑ u ∈ Sh i, (↑(max (N.total i) 1))⁻¹ * BB i (FF i) (Sh i) u η) ≤ (avg (N.jr i 0)).of fun v => e.p (if i = 0 then reveal (6 + 128 * 0) (8224 + keyz 0) v else N.first i v)
      simp only [N.jr.eq, i0, if_false, avg_def, e.sum]; rw [← mul_sum, inv_mul_eq_div]; gcongr
      --> ⊢ ∑ i_1 ∈ Sh i, e.E (BB i (FF i) (Sh i) i_1) ≤ ∑ v ∈ range (max (N.total i) 1), e.p (N.first i v)
      exact (first_spec (J := job i 0) m (fun _ _ h => by unfold job fac; simp [h, i0, Mean.const]) s e).trans
        (sum_le_sum_of_subset_of_nonneg (range_mono le_sup_left) fun _ _ _ => e.nonneg i0 _)
  --> t : UE (trial i 0) (0.995 * ((ν fun η => ∑ u ∈ Sh i, (↑(max (N.total i) 1))⁻¹ * BB i (FF i) (Sh i) u η) / U1 / μ1))
  have e : ∑ u ∈ Sh i, ν (BB i (FF i) (Sh i) u) = ∑ k ∈ range 36864, cw i k * ν (FF i k) := by
    refine .trans ?_ (sum_congr rfl fun k l => congrArg (cw i k * ·) ((renew (FF_bdd i k) ((Sh i).image (· + pt (keyz k)))).symm.trans (congrArg ν (funext fun η => ?_))))
    --> ⊢ … = ∑ k ∈ range 36864, cw i k * Theta (image (fun x => x + pt (keyz k)) (Sh i)) (wk (FF i k))
    · unfold BB; simp only [Theta, sum_image (add_left_injective _).injOn, Un, forall_mem_image, add_sub_add_right_eq_sub, Rv_WW, mul_sum, nu_sum, mul_left_comm (ind _), nu_mul]
      --> ⊢ (∑ x ∈ Sh i, ∑ x_1 ∈ range 36864, cw i x_1 * ν fun η => ind (∀ x_2 ∈ Sh i, η (x_2 - x) % 4 = 0) * Rv (wk (FF i x_1)) (x + pt (keyz x_1)) η) = ∑ x ∈ range 36864, ∑ i_1 ∈ Sh i, cw i x * ν fun η => ind (∀ ⦃x : Site⦄, x ∈ Sh i → η (x - i_1) % 4 = 0) * Rv (wk (FF i x)) (i_1 + pt (keyz x)) η
      exact sum_comm
    --> k : ℕ;  l : k ∈ range 36864;  η : Cfg
    --> ⊢ (ind ¬Un (image (fun x => x + pt (keyz k)) (Sh i)) 0 η) * FF i k η = FF i k η
    have x := mem_image_of_mem ps ((shape_ok (Ico_subset_Icc_self m)).1.resolve_left (mem_Ico.1 m).2.ne)
    --> x : ps 2080 ∈ image ps (Shape i)
    rw [ind]; split <;> rename_i h; /-> h : ¬Un (image (fun x => x + pt (keyz k)) (Sh i)) 0 η  ⊢ 1 * FF i k η = FF i k η -/ simp
    --> h : ¬¬Un (image (fun x => x + pt (keyz k)) (Sh i)) 0 η  ⊢ 0 * FF i k η = FF i k η
    simp [s.zero x (mem_range.1 l) (by simpa using not_not.1 h _ (mem_image_of_mem _ x))]
  have j (d g) := @job_le _ g i 0 (.inr (Ico_subset_Icc_self m)) d 0 (N.wanted g (sift d i 0 0) = 0) _ (by simp [i0])
  --> j : ∀ (d : Draw) (g : ℕ), (if N.wanted g (sift d i 0 0) = 0 then 1 else N.job g d i 0 0 (sift d i 0 0)) ∈ Set.Icc 0 (∏ t ∈ range (N.jm i 0), slice g i 0 (lane d t))
  simp only [watch, mask, z, if_false]
  --> ⊢ UE (fun d => ∏ x ∈ range (parts i), ∏ g ∈ range NG, if N.wanted g (sift (part d x) i 0 0) = 0 then 1 else N.job g (part d x) i 0 0 (sift (part d x) i 0 0)) …
  refine (UE.prod fun _ _ => (t.lanes (N.jm i 0)).mono (fun d => prod_nonneg fun g _ => (j d g).1)
    (fun d => (prod_le_prod (fun g _ => (j d g).1) fun g _ => (j d g).2).trans ?_) le_rfl).le ?_
  --> x✝ : x✝¹ < parts i;  d : Draw
  --> ⊢ ∏ i_1 ∈ range NG, ∏ t ∈ range (N.jm i 0), slice i_1 i 0 (lane d t) ≤ ∏ t ∈ range (N.jm i 0), trial i 0 (lane d t)
  · have f (r : Res) : r.team < NG := by cases r <;> exact (key_ok (by omega)).1
    rw [prod_comm]; /-> ⊢ ∏ y ∈ range (N.jm i 0), ∏ x ∈ range NG, slice x i 0 (lane d y) ≤ ∏ t ∈ range (N.jm i 0), trial i 0 (lane d t) -/ simp [slice, i0, f]
  --> ⊢ 0.995 * LAM / μ1 * … ≤ ∑ k ∈ range (parts i), ↑(N.jm i 0) * (0.995 * ((ν fun η => ∑ u ∈ Sh i, (↑(max (N.total i) 1))⁻¹ * BB i (FF i) (Sh i) u η) / U1 / μ1))
  simp only [nu_sum, nu_mul]; rw [← mul_sum (Sh i), e]; simp only [cw, mul_assoc _ |_|]; rw [← mul_sum (range 36864), sum_const, card_range, nsmul_eq_mul]
  --> ⊢ … ≤ ↑(parts i) * (↑(N.jm i 0) * (0.995 * ((↑(max (N.total i) 1))⁻¹ * (112589990684262400 * 8192 / ↑(N.ju i) * ∑ i_1 ∈ range 36864, |res (HD i) (keyz i_1)| * ν (FF i i_1)) / U1 / μ1)))
  have r := sum_nonneg (s := range 36864) fun k _ => mul_nonneg (abs_nonneg (res (HD i) (keyz k))) ((nu_const 0).ge.trans (nu_mono (p k)))
  --> r : 0 ≤ ∑ i_1 ∈ range 36864, |res (HD i) (keyz i_1)| * ν (FF i i_1)
  generalize ∑ k ∈ range 36864, |res _ _| * _ = R at r ⊢
  --> R : ℝ;  r : 0 ≤ R
  --> ⊢ 0.995 * LAM / μ1 * R ≤ ↑(parts i) * (↑(N.jm i 0) * (0.995 * ((↑(max (N.total i) 1))⁻¹ * (… * R) / U1 / μ1)))
  obtain ⟨-, a, b⟩ := fact% 12
  --> a : 8192 ≤ EACH;  b : LAM * U1 * ↑EACH ≤ 26214400 * 2 ^ 45
  have c : N.ju i ≤ EACH := by rw [N.ju.eq]; /-> ⊢ (fun ji => P2 (13 - N.jh ji / 2048 % 32)) i ≤ EACH -/ exact (Nat.pow_le_pow_right two_pos (Nat.sub_le ..)).trans a
  replace c : max (N.total i) 1 * N.ju i ≤ parts i * N.jm i 0 * EACH := by
    have := (Nat.div_lt_iff_lt_mul (Nat.div_pos c u)).1 (Nat.lt_mul_div_succ (N.total i / _) (b := parts i) (Nat.succ_pos _))
    --> this : N.total i < parts i * (N.total i / (EACH / N.ju i) / parts i + 1) * (EACH / N.ju i)
    grw [← Nat.div_mul_le_self EACH (N.ju i), ← mul_assoc]; gcongr; simp only [N.jm.eq, i0, if_false]; /-> ⊢ max (N.total i) 1 ≤ parts i * (N.total i / (EACH / N.ju i) / parts i + 1) * (EACH / N.ju i) -/ omega
  have f : 0 < max (N.total i) 1 := by simp
  generalize max (N.total i) 1 = T at c f ⊢; rify at c; push_cast at b; field_simp
  --> T : ℕ;  f : 0 < T;  c : ↑T * ↑(N.ju i) ≤ ↑(parts i) * ↑(N.jm i 0) * ↑EACH
  --> ⊢ LAM * R * ↑T * ↑(N.ju i) * U1 ≤ R * ↑(parts i) * ↑(N.jm i 0) * 112589990684262400 * 8192
  have a : 0 < LAM := ‹_›; clear * - a b c r this; generalize LAM = x, U1 = y, EACH = z, parts i = p, N.jm i 0 = n at *
  --> x y : ℝ;  z p n : ℕ;  this : 0 < y;  b : x * y * ↑z ≤ 26214400 * 2 ^ 45
  --> c : ↑T * ↑(N.ju i) ≤ ↑p * ↑n * ↑z;  a : 0 < x
  --> ⊢ x * R * ↑T * ↑(N.ju i) * y ≤ R * ↑p * ↑n * 112589990684262400 * 8192
  linear_combination R * x * y * c + R * p * n * b

lemma team_eq (ds dh g) : N.team ds dh g = (∏ k ∈ range 36864, if KP k 0 = g then N.key g (part dh k) k else 1) *
    ∏ i ∈ range NS, ∏ b ∈ range (parts i), watch g i (part (part ds i) b) := by
  have f (n) : (∏ j ∈ range n, if ∑ r ∈ range 64, N.flag ds g (64 * j + r) = 0 then 1 else ∏ r ∈ range 64, N.guard ds g (64 * j + r)) =
      ∏ i ∈ range (64 * n), N.guard ds g i := by
    generalize 64 = c; induction n; simp; rw [prod_range_succ, Nat.mul_succ, prod_range_add]
    --> c : ℕ
    --> a✝ : (∏ j ∈ range n✝, if ∑ r ∈ range c, N.flag ds g (c * j + r) = 0 then 1 else ∏ r ∈ range c, N.guard ds g (c * j + r)) = ∏ i ∈ range (c * n✝), N.guard ds g i
    --> ⊢ ((∏ x ∈ range n✝, if ∑ r ∈ range c, N.flag ds g (c * x + r) = 0 then 1 else ∏ r ∈ range c, N.guard ds g (c * x + r)) * if ∑ r ∈ range c, N.flag ds g (c * n✝ + r) = 0 then 1 else ∏ r ∈ range c, N.guard ds g (c * n✝ + r)) = (∏ x ∈ range (c * n✝), N.guard ds g x) * ∏ x ∈ range c, N.guard ds g (c * n✝ + x)
    exact congrArg₂ _ ‹_› (ite_eq_right_iff.2 fun h => (prod_eq_one fun r m => by simp [N.guard.eq, sum_eq_zero_iff.1 h r m]).symm)
  rw [N.team.eq]; beta_reduce; rw [f]; generalize range 36864 = s; refine congrArg _ (prod_subset_one_on_sdiff (range_mono (by omega)) ?_ fun i l => ?_).symm
  --> s : Finset ℕ  ⊢ ∀ x ∈ range (64 * (NS / 64 + 1)) \ range NS, N.guard ds g x = 1
  · simp +contextual [N.guard.eq, N.flag.eq, N.ANY.eq, -not_lt]
  --> s : Finset ℕ;  i : ℕ;  l : i ∈ range NS
  --> ⊢ ∏ b ∈ range (parts i), watch g i (part (part ds i) b) = N.guard ds g i
  rw [mem_range] at l
  --> l : i < NS
  have e (b) (m : b < parts i) : N.SV ds (place i b) = mask (part (part ds i) b) i := by simp only [N.SV.eq, (fact% 15) i l b m, mask]
  simp +contextual only [N.guard.eq, N.flag.eq, N.ANY.eq, l, e, mem_range.1, ← watch.eq_1, if_true]
  --> ⊢ … = if (if ∑ x ∈ range (parts i), min (mask (part (part ds i) x) i) 1 = 0 then 0 else ∑ x ∈ range (parts i), N.wanted g (mask (part (part ds i) x) i)) = 0 then 1 else ∏ x ∈ range (parts i), watch g i (part (part ds i) x)
  refine (ite_eq_right_iff.2 fun h => (prod_eq_one fun b m => if_pos ?_).symm).symm
  --> h : (if ∑ x ∈ range (parts i), min (mask (part (part ds i) x) i) 1 = 0 then 0 else ∑ x ∈ range (parts i), N.wanted g (mask (part (part ds i) x) i)) = 0
  --> b : ℕ;  m : b ∈ range (parts i)  ⊢ N.wanted g (mask (part (part ds i) b) i) = 0
  split at h <;> rename_i x; swap; /-> x : ¬∑ x ∈ range (parts i), min (mask (part (part ds i) x) i) 1 = 0;  h : ∑ x ∈ range (parts i), N.wanted g (mask (part (part ds i) x) i) = 0 -/ exact sum_eq_zero_iff.1 h b m
  --> x : ∑ x ∈ range (parts i), min (mask (part (part ds i) x) i) 1 = 0;  h : 0 = 0
  simp at x; /-> x : ∀ i_1 < parts i, mask (part (part ds i) i_1) i = 0 -/ simp [x b (mem_range.1 m), N.wanted.eq, N.bit.eq]

theorem final : sgn * value ≤ sgn * BOUND := by
  have h := ((UE.prod fun _ => node_ue).two (.prod fun _ => key_ue)).markov (e := 0.995 * LAM * DELTA) (by
    have h : Facts := Fact.out
    iterate 17 replace h := h.2
    --> h : 1 / 10 ^ 9 < law.real {d | Passes d} ∧ True  ⊢ (long)
    simpa +contextual only [Passes, wealth, goal, and_true, N.group.eq, team_eq, prod_mul_distrib, prod_comm (s := range NG), prod_ite_eq, mem_range, mem_range.1, key_ok, if_true] using h)
  --> h : ∑ k ∈ range 36864, 0.995 * LAM / μ1 * ν (rest k) + ∑ k ∈ range NS, 0.995 * LAM / μ1 * ∑ k_1 ∈ range 36864, |res (HD k) (keyz k_1)| * ν (FF k k_1) ≤ 0.995 * LAM * DELTA
  unfold rest at h; simp only [nu_sub, nu_sum, nu_mul] at h
  --> h : ∑ x ∈ range 36864, 0.995 * LAM / μ1 * ((ν fun η => (TM x η).of (RZ x)) - ∑ x_1 ∈ Ico 1 NS, |res (HD x_1) (keyz x)| * ν (FF x_1 x)) + … ≤ 0.995 * LAM * DELTA
  rw [← mul_sum, ← mul_sum, ← mul_add, sum_sub_distrib, sum_range_eq_add_Ico _ (fact% 3).1, sum_comm] at h
  --> h : 0.995 * LAM / μ1 * ((∑ x ∈ range 36864, ν fun η => (TM x η).of (RZ x)) - ∑ y ∈ Ico 1 NS, ∑ x ∈ range 36864, |res (HD y) (keyz x)| * ν (FF y x) + (∑ k ∈ range 36864, |res (HD 0) (keyz k)| * ν (FF 0 k) + ∑ x ∈ Ico 1 NS, ∑ k ∈ range 36864, |res (HD x) (keyz k)| * ν (FF x k))) ≤ 0.995 * LAM * DELTA
  simp only [show ∀ z, res (HD 0) z = 0 by simp [res, fact% 3], abs_zero, zero_mul, sum_const_zero, zero_add, sub_add_cancel] at h
  --> h : (0.995 * LAM / μ1 * ∑ x ∈ range 36864, ν fun η => (TM x η).of (RZ x)) ≤ 0.995 * LAM * DELTA
  have r := resid; simp only [NT] at r
  --> r : sgn * (value - 0.2) * 2.5 ≤ sgn * guess + errA + ∑ k ∈ range 36864, ν fun η => (TM k η).of (RZ k)
  generalize ∑ k ∈ range 36864, ν _ = s at h r
  --> s : ℝ;  h : 0.995 * LAM / μ1 * s ≤ 0.995 * LAM * DELTA
  --> r : sgn * (value - 0.2) * 2.5 ≤ sgn * guess + errA + s
  obtain ⟨a, b, c, d⟩ := fact% 16
  --> a : 0 < LAM;  b : -1 ≤ DELTA;  c : DELTA ≤ 1
  --> d : sgn * guess + errA + DELTA * (0.3 + BOUND / 2) ≤ sgn * (BOUND - 0.2) * 2.5
  have := μ1_pos
  --> this : 0 < μ1
  field_simp at h; rw [μ1_eq] at h
  --> h : s ≤ (3 / 10 + value / 2) * DELTA
  rcases (abs_eq zero_le_one).1 abs_sgn with e | e <;> rw [e] at r d ⊢ <;> norm_num at r d ⊢ <;> nlinarith

end RW

end
end

theorem main : Facts → Lower (0.1918609578345) := fun h => by
  --> ⊢ Lower 0.1918609578345
  have := @RW.final ⟨h⟩
  --> this : Numerics.sgn * value ≤ Numerics.sgn * Numerics.BOUND
  norm_num [Numerics.sgn, show Numerics.SIDE = 1 by with_unfolding_all rfl, Numerics.BOUND] at this
  --> this : 383721915669 / 2000000000000 ≤ value
  unfold Lower; /-> ⊢ 0.1918609578345 ≤ value -/ linarith
```

## Numerical facts for the upper bound

The proof assumes some finite numerical facts, as the proposition `Facts`, with their definitions in the namespace `Numerics`. They were checked in ball arithmetic by a generated program, which isn't shown.

Some assertions are random. `Passes d` says that those hold for a draw `d` of independent uniform numbers, whose law is `Chance.law`. Of them, `Facts` says only that they hold with probability above 10⁻⁹.

## Proof for the upper bound

What is the same as in the lower bound's proof, or nearly so, is left out.

```lean
-- Left out here: 635 repetitive declarations (wr, wr_lt, ww_eq, …, final).

theorem main : Facts → Upper (0.1918609603255) := fun h => by
  --> ⊢ Upper 0.1918609603255
  have := @RW.final ⟨h⟩
  --> this : Numerics.sgn * value ≤ Numerics.sgn * Numerics.BOUND
  norm_num [Numerics.sgn, show Numerics.SIDE = 0 by with_unfolding_all rfl, Numerics.BOUND] at this
  --> this : value ≤ 383721920651 / 2000000000000
  unfold Upper; /-> ⊢ value ≤ 0.1918609603255 -/ linarith
```
